# Growth constant of polyominoes with at most four runs in each column: bounds proved in Lean

## Problem

A polyomino is a finite set of cells of the square grid that is connected through shared sides. It may have holes. Let a(n) be the number of polyominoes of n cells, up to translation, in which each column consists of at most four runs of consecutive cells. The number is the growth constant: the limit of a(n)^(1/n).

## Result

The exact value is between 3.9621762659394201572281450378856170606 and 3.9621762659394201572281450378856197841. The gap is 6.9e-34 of its size. This result is probabilistic: some of the numerical facts use random numbers, and the proof shows that the chance of a false bound passing is at most 10⁻⁹.

## The claim in Lean 4

```lean
import Mathlib

namespace Problem

noncomputable section

abbrev Site := ℤ × ℤ

def Adjacent (x y : Site) : Prop := |x.1 - y.1| + |x.2 - y.2| = 1

def Connected (P : Finset Site) : Prop :=
  ∀ x ∈ P, ∀ y ∈ P, Relation.ReflTransGen (fun a b => b ∈ P ∧ Adjacent a b) x y

/-- The number of runs in column `i`, each counted by its top cell. -/
def runs (P : Finset Site) (i : ℤ) : ℕ := (P.filter fun x => x.1 = i ∧ x + (0, 1) ∉ P).card

/-- The lowest cell of the leftmost column is the origin. This picks one translate of each shape. -/
def Anchored (P : Finset Site) : Prop := (0, 0) ∈ P ∧ ∀ x ∈ P, 0 < x.1 ∨ (x.1 = 0 ∧ 0 ≤ x.2)

def count (n : ℕ) : ℕ :=
  Nat.card {P : Finset Site // P.card = n ∧ Connected P ∧ Anchored P ∧ ∀ i, runs P i ≤ 4}

end

end Problem

noncomputable def value : ℝ :=
  Filter.limsup (fun n : ℕ => (Problem.count n : ℝ) ^ (1 / (n : ℝ))) Filter.atTop

def Lower (b : ℝ) : Prop := b ≤ value

def Upper (b : ℝ) : Prop := value ≤ b
```

## Numerical facts for the lower bound

The proof assumes some finite numerical facts, as the proposition `Facts`, with their definitions in the namespace `Numerics`. They were checked in ball arithmetic by a generated program, which isn't shown.

Some assertions are random. `Passes d` says that those hold for a draw `d` of independent uniform numbers, whose law is `Chance.law`. Of them, `Facts` says only that they hold with probability above 10⁻⁹.

## Proof for the lower bound

Comments that start with `-->` or `/->` are Lean's own output: what is new in the first goal and its hypotheses before the next tactic, apart from very long entries. In them, … is a subterm that hasn't changed since that goal or hypothesis was last shown.

```lean
section -- P.Basic


open Finset
namespace Poly

def Psd (n : ℕ) (m : ℕ → ℕ → ℝ) : Prop := … (left out)

lemma sum_range_mul {α : Type} [AddCommMonoid α] (f : ℕ → α) (b n : ℕ) :
    ∑ x ∈ range (b * n), f x = ∑ y ∈ range n, ∑ a ∈ range b, f (b * y + a) := by
  induction n with
  | zero => simp
  | succ n ih => rw [mul_add_one, sum_range_add, ih, sum_range_succ]

lemma rcongr {α : Type} [AddCommMonoid α] {f g : ℕ → α} {n : ℕ} (h : ∀ i < n, f i = g i) : ∑ i ∈ range n, f i = ∑ i ∈ range n, g i :=
  sum_congr rfl fun i hi => h i (mem_range.1 hi)

lemma rle {f g : ℕ → ℝ} {n : ℕ} (h : ∀ i < n, f i ≤ g i) : ∑ i ∈ range n, f i ≤ ∑ i ∈ range n, g i :=
  sum_le_sum fun i hi => h i (mem_range.1 hi)

lemma rnonneg {f : ℕ → ℝ} {n : ℕ} (h : ∀ i < n, 0 ≤ f i) : 0 ≤ ∑ i ∈ range n, f i := sum_nonneg fun i hi => h i (mem_range.1 hi)

lemma rzero {α : Type} [AddCommMonoid α] {f : ℕ → α} {n : ℕ} (h : ∀ i < n, f i = 0) : ∑ i ∈ range n, f i = 0 :=
  sum_eq_zero fun i hi => h i (mem_range.1 hi)

lemma rsingle {α : Type} [AddCommMonoid α] {f : ℕ → α} {n a : ℕ} (ha : a < n) (h : ∀ i < n, i ≠ a → f i = 0) : ∑ i ∈ range n, f i = f a :=
  sum_eq_single_of_mem a (mem_range.2 ha) fun i hi => h i (mem_range.1 hi)

lemma rterm {f : ℕ → ℝ} {n a : ℕ} (ha : a < n) (h : ∀ i < n, 0 ≤ f i) : f a ≤ ∑ i ∈ range n, f i :=
  single_le_sum (fun i hi => h i (mem_range.1 hi)) (mem_range.2 ha)

lemma rmono {f : ℕ → ℝ} {m n : ℕ} (hm : m ≤ n) (h : ∀ i, 0 ≤ f i) : ∑ i ∈ range m, f i ≤ ∑ i ∈ range n, f i :=
  sum_le_sum_of_subset_of_nonneg (range_mono hm) fun i _ _ => h i

lemma rcut {α : Type} [AddCommMonoid α] (f : ℕ → α) (m n : ℕ) : ∑ i ∈ range n, (if i < m then f i else 0) = ∑ i ∈ range (min n m), f i := by
  rw [← sum_filter]; congr 1; ext; /-> ⊢ a✝ ∈ {a ∈ range n | a < m} ↔ a✝ ∈ range (min n m) -/ simp

/-- The maximum principle. -/
lemma compare_le {ι : Type} (F : Finset ι) {x y : ι → ℝ} {a : ℝ} (hy : ∀ t ∈ F, 0 < y t)
    (h : ∀ l, a < l → (∀ t ∈ F, x t ≤ l * y t) → ∀ t ∈ F, x t < l * y t) : ∀ t ∈ F, x t ≤ a * y t := fun t ht => by
  --> ⊢ x t ≤ a * y t
  obtain ⟨s, hs, hm⟩ := exists_max_image F (fun t => x t / y t) ⟨t, ht⟩
  --> s : ι;  hs : s ∈ F;  hm : ∀ x' ∈ F, x x' / y x' ≤ x s / y s
  refine (div_le_iff₀ (hy t ht)).1 ((hm t ht).trans (le_of_not_gt fun hl => ?_))
  --> hl : a < x s / y s  ⊢ False
  exact (h _ hl (fun t ht => (div_le_iff₀ (hy t ht)).1 (hm t ht)) s hs).ne (div_mul_cancel₀ _ (hy s hs).ne').symm

lemma down_induction {p : ℤ → Prop} (h0 : ∀ᶠ r in Filter.atTop, p r) (h : ∀ r, p (r + 1) → p r) (r : ℤ) : p r := by
  obtain ⟨R, hR⟩ := Filter.eventually_atTop.1 h0
  --> R : ℤ;  hR : ∀ (b : ℤ), R ≤ b → p b
  induction r using Int.inductionOn' (b := R) with
  --> ⊢ p R
  | zero => exact hR _ le_rfl
  --> k : ℤ;  hk : R ≤ k;  a✝ : p k  ⊢ p (k + 1)
  | succ k hk _ => exact hR _ (by omega)
  --> k : ℤ;  a✝ : k ≤ R;  ih : p k  ⊢ p (k - 1)
  | pred k _ ih => exact h _ (by simpa)

lemma up_induction {p : ℤ → Prop} (h0 : ∀ᶠ r in Filter.atBot, p r) (h : ∀ r, p r → p (r + 1)) (r : ℤ) : p r := by
  simpa using down_induction (p := fun r => p (-r)) (Filter.tendsto_neg_atTop_atBot.eventually h0)
    (fun r hr => by simpa using h _ hr) (-r)

end Poly

end

section -- P.SpecWords


-- Written by tools/spec.py.
namespace Poly
set_option genInjectivity false in
set_option genSizeOf false in
class Words where
  «isrun» («c» : ℕ) : ℕ
  «edge» («c» : ℕ) («d» : ℕ) : ℕ
  «mu» («c» : ℕ) («d» : ℕ) : ℝ
  «npat» : ℕ
  «spelling» («p» : ℕ) : ℕ
  «nruns» («p» : ℕ) : ℕ
  «mu2» («p» : ℕ) : ℕ
  «blk» («p» : ℕ) («a» : ℕ) : ℕ
  «joined» … (the rest restates the numerics in Lean)
export Words («isrun» «edge» «mu» «npat» «spelling» «nruns» «mu2» «blk» «joined» «nmask» «contact» «addto» «mirror» «nn» «ca» «cb» «kind» «nx» «start» «growth» «iw» «pat» «pat_eq» «link» «link_eq» «reach» «reach_eq» «alive» «alive_eq» «follows» «follows_eq» «glue» «glue_eq» «leaf» «leaf_eq» «wrong» «wrong_eq» «spec» «spec_eq» «walk» «walk_eq» «arc» «arc_eq» «h_basic» «h_pat_ends» «h_pat_step» «h_pat_run» «h_pat_mu» «h_pat_pair» «h_pat_partner» «h_pat_some» «h_loops» «h_edges» «h_iw_ends» «h_pat_all» «h_reach_closed» «h_masks» «h_walks» «h_starts» «h_nodes» «h_moves»)
end Poly

end

section -- P.Shape


/-! Columns, and their spelling as numbers in base 16. -/
open Finset Filter
open scoped Classical
noncomputable section
namespace Poly

def nrun (A : Finset ℤ) : ℕ := #{y ∈ A | y + 1 ∉ A}
def below (A : Finset ℤ) (r : ℤ) : ℕ := #{y ∈ A | y + 1 ∉ A ∧ y < r}
def idx (A : Finset ℤ) (r : ℤ) : ℕ := 2 * below A r + if r ∈ A then 1 else 0

lemma mem_idx (A : Finset ℤ) (r : ℤ) : r ∈ A ↔ idx A r % 2 = 1 := by unfold idx; /-> ⊢ r ∈ A ↔ (2 * below A r + if r ∈ A then 1 else 0) % 2 = 1 -/ split_ifs <;> simp [*]

lemma idx_step (A : Finset ℤ) (r : ℤ) : idx A (r + 1) = idx A r ∨ idx A (r + 1) = idx A r + 1 := by
  have : below A (r + 1) = below A r + ∑ y ∈ A, if y = r then (if r + 1 ∈ A then 0 else 1) else 0 := by
    simp only [below, card_filter, ← sum_add_distrib]
    --> ⊢ (∑ i ∈ A, if i + 1 ∉ A ∧ i < r + 1 then 1 else 0) = ∑ x ∈ A, ((if x + 1 ∉ A ∧ x < r then 1 else 0) + if x = r then if r + 1 ∈ A then 0 else 1 else 0)
    exact sum_congr rfl fun y _ => by grind
  rw [sum_ite_eq'] at this
  --> this : below A (r + 1) = below A r + if r ∈ A then if r + 1 ∈ A then 0 else 1 else 0
  unfold idx; /-> ⊢ ((2 * below A (r + 1) + if r + 1 ∈ A then 1 else 0) = 2 * below A r + if r ∈ A then 1 else 0) ∨ (2 * below A (r + 1) + if r + 1 ∈ A then 1 else 0) = (2 * below A r + if r ∈ A then 1 else 0) + 1 -/ grind

lemma idx_mono (A : Finset ℤ) : Monotone (idx A) := monotone_int_of_le_succ fun r => by have := idx_step A r; /-> this : idx A (r + 1) = idx A r ∨ idx A (r + 1) = idx A r + 1  ⊢ idx A r ≤ idx A (r + 1) -/ omega

lemma idx_top (A : Finset ℤ) : ∀ᶠ r in atTop, idx A r = 2 * nrun A := by
  filter_upwards [(eventually_all_finset A).2 fun y _ => eventually_gt_atTop y] with r h
  --> r : ℤ;  h : ∀ i ∈ A, i < r
  rw [idx, if_neg fun hr => (h r hr).false, below, nrun, add_zero]
  --> ⊢ 2 * #({y ∈ A | y + 1 ∉ A ∧ y < r}) = 2 * #({y ∈ A | y + 1 ∉ A})
  congr 2; /-> ⊢ {y ∈ A | y + 1 ∉ A ∧ y < r} = {y ∈ A | y + 1 ∉ A} -/ grind

lemma idx_bot (A : Finset ℤ) : ∀ᶠ r in atBot, idx A r = 0 := by
  filter_upwards [(eventually_all_finset A).2 fun y _ => eventually_lt_atBot y] with r h
  --> r : ℤ;  h : ∀ i ∈ A, r < i
  simp [idx, below]; /-> ⊢ (∀ ⦃x : ℤ⦄, x ∈ A → x + 1 ∉ A → r ≤ x) ∧ r ∉ A -/ grind

lemma idx_le (A : Finset ℤ) (r : ℤ) : idx A r ≤ 2 * nrun A :=
  down_induction ((idx_top A).mono fun _ h => h.le) (fun r h => by have := idx_step A r; omega) r

lemma idx_surj (A : Finset ℤ) {i : ℕ} (h : i < 2 * nrun A) : ∃ r, idx A r = i ∧ idx A (r + 1) = i + 1 := by
  by_contra! hn
  --> hn : ∀ (r : ℤ), idx A r = i → idx A (r + 1) ≠ i + 1  ⊢ False
  obtain ⟨r, hr⟩ := (idx_top A).exists
  --> r : ℤ;  hr : idx A r = 2 * nrun A
  have := up_induction (p := fun r => idx A r ≤ i) ((idx_bot A).mono (by omega))
    (fun r h => by have := idx_step A r; have := hn r; omega) r
  --> this : idx A r ≤ i
  omega

lemma exists_shape {f : ℤ → ℕ} {k : ℕ} (hs : ∀ r, f (r + 1) = f r ∨ f (r + 1) = f r + 1) (h0 : ∀ᶠ r in atBot, f r = 0)
    (h1 : ∀ᶠ r in atTop, f r = 2 * k) : ∃ A, nrun A = k ∧ ∀ r, idx A r = f r := by
  obtain ⟨a, ha⟩ := eventually_atBot.1 h0
  --> a : ℤ;  ha : ∀ b ≤ a, f b = 0
  obtain ⟨b, hb⟩ := eventually_atTop.1 h1
  --> b : ℤ;  hb : ∀ (b_1 : ℤ), b ≤ b_1 → f b_1 = 2 * k
  obtain ⟨A, hA⟩ : ∃ A : Finset ℤ, ∀ r, r ∈ A ↔ f r % 2 = 1 :=
    ⟨{r ∈ Icc a b | f r % 2 = 1}, fun r => by have := ha r; have := hb r; simp; /-> r : ℤ;  this✝ : r ≤ a → f r = 0;  this : b ≤ r → f r = 2 * k  ⊢ f r % 2 = 1 → a ≤ r ∧ r ≤ b -/ omega⟩
  simp only [mem_idx] at hA
  --> hA : ∀ (r : ℤ), idx A r % 2 = 1 ↔ f r % 2 = 1
  have := up_induction (p := fun r => idx A r = f r) (((idx_bot A).and h0).mono (by omega)) fun r h => by
    --> r : ℤ;  h : idx A r = f r  ⊢ idx A (r + 1) = f (r + 1)
    have := hA r; have := hA (r + 1); have := hs r; have := idx_step A r; /-> this✝² : idx A r % 2 = 1 ↔ f r % 2 = 1;  this✝¹ : idx A (r + 1) % 2 = 1 ↔ f (r + 1) % 2 = 1;  this✝ : f (r + 1) = f r ∨ f (r + 1) = f r + 1;  this : idx A (r + 1) = idx A r ∨ idx A (r + 1) = idx A r + 1 -/ omega
  --> this : ∀ (r : ℤ), idx A r = f r
  obtain ⟨r, hr⟩ := ((idx_top A).and h1).exists
  --> r : ℤ;  hr : idx A r = 2 * nrun A ∧ f r = 2 * k
  exact ⟨A, by have := this r; omega, this⟩

lemma exists_shift (A : Finset ℤ) (y : ℤ) : ∃ B, nrun B = nrun A ∧ ∀ r, idx B r = idx A (r - y) :=
  exists_shape (fun r => by simpa only [sub_add_eq_add_sub] using idx_step A (r - y))
    ((tendsto_atBot_add_const_right _ (-y) tendsto_id).eventually (idx_bot A))
    ((tendsto_atTop_add_const_right _ (-y) tendsto_id).eventually (idx_top A))

lemma shape_ext {A B : Finset ℤ} (h : ∀ r, idx A r = idx B r) : A = B := by ext; /-> a✝ : ℤ  ⊢ a✝ ∈ A ↔ a✝ ∈ B -/ simp only [mem_idx, h]

def wt (w : ℕ → ℕ → ℝ) (v : ℕ) : ℝ := if v = 0 then 1 else w (v % 16) (v / 16 % 16) * wt w (v / 16)

lemma word_induction {p : ℕ → Prop} (h0 : p 0) (h : ∀ v, v ≠ 0 → p (v / 16) → p v) (v : ℕ) : p v :=
  if hv : v = 0 then hv ▸ h0 else h v hv (word_induction h0 h (v / 16))

@[simp] lemma wt_zero (w : ℕ → ℕ → ℝ) : wt w 0 = 1 := by rw [wt, if_pos rfl]

lemma wt_step {w : ℕ → ℕ → ℝ} (h : w 0 0 = 1) (v : ℕ) : wt w v = w (v % 16) (v / 16 % 16) * wt w (v / 16) := by
  rw [wt]; /-> ⊢ (if v = 0 then 1 else w (v % 16) (v / 16 % 16) * wt w (v / 16)) = w (v % 16) (v / 16 % 16) * wt w (v / 16) -/ split_ifs <;> simp [*]

lemma wt_mul (f g : ℕ → ℕ → ℝ) (v : ℕ) : wt (fun c d => f c d * g c d) v = wt f v * wt g v := by
  induction v using word_induction with
  --> ⊢ wt (fun c d => f c d * g c d) 0 = wt f 0 * wt g 0
  | h0 => simp
  --> hv : v ≠ 0;  ih : wt (fun c d => f c d * g c d) (v / 16) = wt f (v / 16) * wt g (v / 16)
  | h v hv ih => rw [wt, wt.eq_1 f, wt.eq_1 g, ih]; simp only [hv, if_false]; /-> ⊢ f (v % 16) (v / 16 % 16) * g (v % 16) (v / 16 % 16) * (wt f (v / 16) * wt g (v / 16)) = f (v % 16) (v / 16 % 16) * wt f (v / 16) * (g (v % 16) (v / 16 % 16) * wt g (v / 16)) -/ ring

lemma wt_inv (f : ℕ → ℕ → ℝ) (v : ℕ) : wt (fun c d => (f c d)⁻¹) v = (wt f v)⁻¹ := by
  induction v using word_induction with
  --> ⊢ wt (fun c d => (f c d)⁻¹) 0 = (wt f 0)⁻¹
  | h0 => simp
  --> hv : v ≠ 0;  ih : wt (fun c d => (f c d)⁻¹) (v / 16) = (wt f (v / 16))⁻¹
  | h v hv ih => rw [wt, wt.eq_1 f, ih]; simp only [hv, if_false]; /-> ⊢ (f (v % 16) (v / 16 % 16))⁻¹ * (wt f (v / 16))⁻¹ = (f (v % 16) (v / 16 % 16) * wt f (v / 16))⁻¹ -/ ring

lemma wt_closed (p : ℝ → Prop) (h1 : p 1) (hm : ∀ a b, p a → p b → p (a * b)) {w : ℕ → ℕ → ℝ} (hw : ∀ c < 16, ∀ d < 16, p (w c d))
    (v : ℕ) : p (wt w v) := by
  induction v using word_induction with
  --> ⊢ p (wt w 0)
  | h0 => simpa
  --> hv : v ≠ 0;  ih : p (wt w (v / 16))
  | h v hv ih => rw [wt, if_neg hv]; /-> ⊢ p (w (v % 16) (v / 16 % 16) * wt w (v / 16)) -/ exact hm _ _ (hw _ (by omega) _ (by omega)) ih

lemma wt_one (v : ℕ) : wt (fun _ _ => 1) v = 1 := wt_closed (· = 1) rfl (by simp +contextual) (by simp) v

lemma wt_nonneg {w : ℕ → ℕ → ℝ} : (∀ c < 16, ∀ d < 16, 0 ≤ w c d) → ∀ v, 0 ≤ wt w v :=
  wt_closed (0 ≤ ·) zero_le_one fun _ _ => mul_nonneg

variable [Words]

/-- A column with a link pattern. -/
@[ext] structure Col where
  p : ℕ
  A : Finset ℤ
  hp : p < npat
  hA : nrun A = nruns p

lemma pat_add (p i m : ℕ) : pat p (i + m) = spelling p / 16 ^ i / 16 ^ m % 16 := by rw [pat_eq, pow_add, Nat.div_div_eq_div_mul]

lemma pat_lt (p i : ℕ) : pat p i < 16 := by rw [pat_eq]; /-> ⊢ spelling p / 16 ^ i % 16 < 16 -/ omega

lemma pat_zero {p i : ℕ} (hp : p < npat) : pat p i = 0 ↔ 2 * nruns p ≤ i := by
  refine ⟨by have := h_pat_step p hp i; omega, fun h => ?_⟩
  --> h : 2 * nruns p ≤ i  ⊢ pat p i = 0
  obtain ⟨m, rfl⟩ := Nat.exists_eq_add_of_le h
  --> m : ℕ;  h : 2 * nruns p ≤ 2 * nruns p + m  ⊢ pat p (2 * nruns p + m) = 0
  simp [pat_add, (h_pat_ends p hp).2.2.2.1]

lemma pat_start {p i : ℕ} (hp : p < npat) : pat p i = 15 ↔ i = 0 := by
  obtain _ | i := i
  --> ⊢ pat p 0 = 15 ↔ 0 = 0
  · simp [(h_pat_ends p hp).2.2.1]
  --> ⊢ pat p (i + 1) = 15 ↔ i + 1 = 0
  · have := h_pat_step p hp i; have := pat_lt p i; have := pat_zero (i := i + 1) hp; /-> this✝¹ : i < 2 * nruns p → pat p (i + 1) < pat p i ∧ edge (pat p i) (pat p (i + 1)) = 1;  this✝ : pat p i < 16;  this : pat p (i + 1) = 0 ↔ 2 * nruns p ≤ i + 1 -/ omega

namespace Col
variable (σ τ : Col) (r y : ℤ)

def ctl : ℕ := pat σ.p (idx σ.A r)
lemma le : idx σ.A r ≤ 2 * nruns σ.p := σ.hA ▸ idx_le _ _
lemma top : ∀ᶠ r in atTop, idx σ.A r = 2 * nruns σ.p := σ.hA ▸ idx_top _
lemma run : isrun (σ.ctl r) = idx σ.A r % 2 := h_pat_run _ σ.hp _ (Nat.lt_succ_of_le (σ.le r))

lemma exists_enc : ∃ f : ℤ → ℕ, ∀ r, f r = σ.ctl r + 16 * f (r + 1) := by
  obtain ⟨R, hR⟩ := eventually_atTop.1 σ.top
  --> R : ℤ;  hR : ∀ (b : ℤ), R ≤ b → idx σ.A b = 2 * nruns σ.p
  refine ⟨fun r => ∑ i ∈ range (R - r).toNat, σ.ctl (r + i) * 16 ^ i, fun r => ?_⟩
  --> r : ℤ
  --> ⊢ (fun r => ∑ i ∈ range (R - r).toNat, σ.ctl (r + ↑i) * 16 ^ i) r = σ.ctl r + 16 * (fun r => ∑ i ∈ range (R - r).toNat, σ.ctl (r + ↑i) * 16 ^ i) (r + 1)
  by_cases h : R ≤ r
  --> h : R ≤ r
  · simp [show (R - r).toNat = 0 by omega, show (R - (r + 1)).toNat = 0 by omega, ctl, (pat_zero σ.hp).2 (hR r h).ge]
  --> h : ¬R ≤ r
  · simp only [show (R - r).toNat = (R - (r + 1)).toNat + 1 by omega, sum_range_succ', mul_sum]
    --> ⊢ ∑ k ∈ range (R - (r + 1)).toNat, σ.ctl (r + ↑(k + 1)) * 16 ^ (k + 1) + σ.ctl (r + ↑0) * 16 ^ 0 = σ.ctl r + ∑ i ∈ range (R - (r + 1)).toNat, 16 * (σ.ctl (r + 1 + ↑i) * 16 ^ i)
    rw [add_comm]; congr 1
    --> ⊢ σ.ctl (r + ↑0) * 16 ^ 0 = σ.ctl r
    · simp
    --> ⊢ ∑ k ∈ range (R - (r + 1)).toNat, σ.ctl (r + ↑(k + 1)) * 16 ^ (k + 1) = ∑ i ∈ range (R - (r + 1)).toNat, 16 * (σ.ctl (r + 1 + ↑i) * 16 ^ i)
    · exact rcongr fun i _ => by push_cast; /-> i : ℕ;  x✝ : i < (R - (r + 1)).toNat  ⊢ σ.ctl (r + (↑i + 1)) * 16 ^ (i + 1) = 16 * (σ.ctl (r + 1 + ↑i) * 16 ^ i) -/ ring_nf

def enc : ℤ → ℕ := σ.exists_enc.choose
lemma enc_eq : σ.enc r = σ.ctl r + 16 * σ.enc (r + 1) := σ.exists_enc.choose_spec r
lemma ctl_lt : σ.ctl r < 16 := pat_lt _ _
@[simp] lemma enc_mod : σ.enc r % 16 = σ.ctl r := by have := σ.enc_eq r; have := σ.ctl_lt r; /-> this✝ : σ.enc r = σ.ctl r + 16 * σ.enc (r + 1);  this : σ.ctl r < 16 -/ omega
@[simp] lemma enc_div : σ.enc r / 16 = σ.enc (r + 1) := by have := σ.enc_eq r; have := σ.ctl_lt r; omega

lemma enc_zero : σ.enc r = 0 ↔ σ.ctl r = 0 := by
  refine ⟨by have := σ.enc_eq r; omega, ?_⟩
  --> ⊢ σ.ctl r = 0 → σ.enc r = 0
  generalize h : σ.enc r = v
  --> v : ℕ;  h : σ.enc r = v  ⊢ σ.ctl r = 0 → v = 0
  induction v using word_induction generalizing r with
  --> h : σ.enc r = 0  ⊢ σ.ctl r = 0 → 0 = 0
  | h0 => simp
  | h v hv ih =>
    --> hv : v ≠ 0;  ih : ∀ (r : ℤ), σ.enc r = v / 16 → σ.ctl r = 0 → v / 16 = 0
    intro h0
    --> h0 : σ.ctl r = 0
    have := ih (r + 1) (by simp [← h]) (by rw [ctl, pat_zero σ.hp] at h0 ⊢; have := idx_step σ.A r; /-> h0 : 2 * nruns σ.p ≤ idx σ.A r;  this : idx σ.A (r + 1) = idx σ.A r ∨ idx σ.A (r + 1) = idx σ.A r + 1  ⊢ 2 * nruns σ.p ≤ idx σ.A (r + 1) -/ omega)
    --> this : v / 16 = 0
    have := σ.enc_eq r; /-> this : σ.enc r = σ.ctl r + 16 * σ.enc (r + 1) -/ omega

lemma enc_top : ∀ᶠ r in atTop, σ.enc r = 0 := σ.top.mono fun r h => by simp [enc_zero, ctl, pat_zero σ.hp, h]

def sh : Col := ⟨σ.p, (exists_shift σ.A y).choose, σ.hp, (exists_shift σ.A y).choose_spec.1.trans σ.hA⟩
@[simp] lemma sh_p : (σ.sh y).p = σ.p := rfl
@[simp] lemma idx_sh : idx (σ.sh y).A r = idx σ.A (r - y) := (exists_shift σ.A y).choose_spec.2 r
lemma mem_sh : r ∈ (σ.sh y).A ↔ r - y ∈ σ.A := by simp only [mem_idx, idx_sh]
@[simp] lemma sh_sh : (σ.sh r).sh y = σ.sh (r + y) := Col.ext rfl (shape_ext fun _ => by simp; /-> ⊢ idx σ.A (x✝ - y - r) = idx σ.A (x✝ - (r + y)) -/ ring_nf)
@[simp] lemma sh_zero : σ.sh 0 = σ := Col.ext rfl (shape_ext (by simp))
@[simp] lemma card_sh : #(σ.sh y).A = #σ.A := card_equiv (Equiv.subRight y) fun r => σ.mem_sh r y

lemma enc_sh : (σ.sh y).enc r = σ.enc (r - y) := by
  induction r using down_induction with
  --> ⊢ ∀ᶠ (r : ℤ) in atTop, (σ.sh y).enc r = σ.enc (r - y)
  | h0 => exact ((σ.sh y).enc_top.and ((tendsto_atTop_add_const_right _ (-y) tendsto_id).eventually σ.enc_top)).mono fun r h => h.1.trans h.2.symm
  --> ih : (σ.sh y).enc (r + 1) = σ.enc (r + 1 - y)
  | h r ih => rw [enc_eq, σ.enc_eq, ih]; /-> ⊢ (σ.sh y).ctl r + 16 * σ.enc (r + 1 - y) = σ.ctl (r - y) + 16 * σ.enc (r - y + 1) -/ simp [ctl, sub_add_eq_add_sub]

lemma enc_inj (h : σ.enc r = τ.enc r) (h0 : idx σ.A r = 0) (h1 : idx τ.A r = 0) : σ = τ := by
  have up : ∀ y, r ≤ y → σ.enc y = τ.enc y ∧ idx σ.A y = idx τ.A y := Int.le_induction ⟨h, by omega⟩ fun y _ ih => by
    --> y : ℤ;  x✝ : r ≤ y;  ih : σ.enc y = τ.enc y ∧ idx σ.A y = idx τ.A y
    --> ⊢ σ.enc (y + 1) = τ.enc (y + 1) ∧ idx σ.A (y + 1) = idx τ.A (y + 1)
    have e : σ.enc (y + 1) = τ.enc (y + 1) := by simp only [← enc_div, ih]
    have := σ.run (y + 1)
    --> this : isrun (σ.ctl (y + 1)) = idx σ.A (y + 1) % 2
    rw [← enc_mod, e, enc_mod, run] at this
    --> this : idx τ.A (y + 1) % 2 = idx σ.A (y + 1) % 2
    have := idx_step σ.A y; have := idx_step τ.A y; /-> this✝ : idx σ.A (y + 1) = idx σ.A y ∨ idx σ.A (y + 1) = idx σ.A y + 1;  this : idx τ.A (y + 1) = idx τ.A y ∨ idx τ.A (y + 1) = idx τ.A y + 1 -/ omega
  have down (y : ℤ) : r ≤ y → spelling σ.p / 16 ^ idx σ.A y = spelling τ.p / 16 ^ idx τ.A y := by
    induction y using down_induction with
    --> ⊢ ∀ᶠ (r_1 : ℤ) in atTop, r ≤ r_1 → spelling σ.p / 16 ^ idx σ.A r_1 = spelling τ.p / 16 ^ idx τ.A r_1
    | h0 => exact (σ.top.and τ.top).mono fun y h _ => by rw [h.1, h.2, (h_pat_ends _ σ.hp).2.2.2.1, (h_pat_ends _ τ.hp).2.2.2.1]
    | h y ih =>
      --> ih : r ≤ y + 1 → spelling σ.p / 16 ^ idx σ.A (y + 1) = spelling τ.p / 16 ^ idx τ.A (y + 1)
      intro hy
      --> hy : r ≤ y
      specialize ih (by omega)
      --> ih : spelling σ.p / 16 ^ idx σ.A (y + 1) = spelling τ.p / 16 ^ idx τ.A (y + 1)
      have e := congrArg (· % 16) (up y hy).1
      --> e : σ.enc y % 16 = τ.enc y % 16
      simp only [enc_mod, ctl, pat_eq, ← (up y hy).2, ← (up (y + 1) (by omega)).2] at e ih ⊢
      --> e : spelling σ.p / 16 ^ idx σ.A y % 16 = spelling τ.p / 16 ^ idx σ.A y % 16
      --> ih : spelling σ.p / 16 ^ idx σ.A (y + 1) = spelling τ.p / 16 ^ idx σ.A (y + 1)
      --> ⊢ spelling σ.p / 16 ^ idx σ.A y = spelling τ.p / 16 ^ idx σ.A y
      obtain h | h := idx_step σ.A y <;> simp only [h, pow_succ, ← Nat.div_div_eq_div_mul] at ih <;> omega
  refine Col.ext ((h_pat_pair _ σ.hp _ τ.hp).1.resolve_right (by simpa [h0, h1] using down r le_rfl)) (shape_ext fun y => ?_)
  --> y : ℤ  ⊢ idx σ.A y = idx τ.A y
  have := up y; have := @idx_mono σ.A y r; have := @idx_mono τ.A y r; /-> this✝¹ : r ≤ y → σ.enc y = τ.enc y ∧ idx σ.A y = idx τ.A y;  this✝ : y ≤ r → idx σ.A y ≤ idx σ.A r;  this : y ≤ r → idx τ.A y ≤ idx τ.A r -/ omega

lemma wt_mu (h : idx σ.A r = 0) : wt mu (σ.enc r) = mu2 σ.p / 2 := by
  suffices (∏ i ∈ range (idx σ.A r), mu (pat σ.p i) (pat σ.p (i + 1))) * wt mu (σ.enc r) = mu2 σ.p / 2 by simpa [h]
  clear h
  induction r using down_induction with
  --> ⊢ ∀ᶠ (r : ℤ) in atTop, …
  | h0 => exact (σ.top.and σ.enc_top).mono fun r h => by simp [h, h_pat_mu _ σ.hp]
  | h r ih =>
    --> ih : (∏ i ∈ range (idx σ.A (r + 1)), mu (pat σ.p i) (pat σ.p (i + 1))) * wt mu (σ.enc (r + 1)) = ↑(mu2 σ.p) / 2
    rw [← ih, wt_step (h_loops 0 (by omega)).1]
    --> ⊢ … * (mu (σ.enc r % 16) (σ.enc r / 16 % 16) * wt mu (σ.enc r / 16)) = (∏ i ∈ range (idx σ.A (r + 1)), mu (pat σ.p i) (pat σ.p (i + 1))) * wt mu (σ.enc (r + 1))
    obtain h | h := idx_step σ.A r <;> simp [ctl, h, prod_range_succ, mul_assoc, h_loops _ (pat_lt _ _)]

lemma wt_pow (x : ℝ) (h : idx σ.A r = 0) : wt (fun _ d => x ^ isrun d) (σ.enc r) = x ^ #σ.A := by
  rw [← filter_true_of_mem (s := σ.A) (p := (r < ·)) fun y hy => by rw [mem_idx] at hy; have := @idx_mono σ.A y r; /-> y : ℤ;  hy : idx σ.A y % 2 = 1;  this : y ≤ r → idx σ.A y ≤ idx σ.A r  ⊢ r < y -/ omega]
  --> ⊢ wt (fun x_1 d => x ^ isrun d) (σ.enc r) = x ^ #({x ∈ σ.A | r < x})
  clear h
  obtain ⟨R, hR⟩ := σ.top.exists
  --> R : ℤ;  hR : idx σ.A R = 2 * nruns σ.p
  have r0 : isrun 0 = 0 := by have := σ.run R; rw [ctl, (pat_zero σ.hp).2 hR.ge] at this; /-> this : isrun 0 = idx σ.A R % 2 -/ omega
  induction r using down_induction with
  | h0 =>
    --> ⊢ ∀ᶠ (r : ℤ) in atTop, wt (fun x_1 d => x ^ isrun d) (σ.enc r) = x ^ #({x ∈ σ.A | r < x})
    filter_upwards [σ.enc_top, (eventually_all_finset σ.A).2 fun y _ => eventually_ge_atTop y] with r h h'
    --> h : σ.enc r = 0;  h' : ∀ i ∈ σ.A, i ≤ r
    simp [h, filter_false_of_mem fun y hy => (h' y hy).not_gt]
  | h r ih =>
    --> ih : wt (fun x_1 d => x ^ isrun d) (σ.enc (r + 1)) = x ^ #({x ∈ σ.A | r + 1 < x})
    have : idx σ.A (r + 1) % 2 = ∑ y ∈ σ.A, if y = r + 1 then 1 else 0 := by simp only [sum_ite_eq', mem_idx]; /-> ⊢ idx σ.A (r + 1) % 2 = if idx σ.A (r + 1) % 2 = 1 then 1 else 0 -/ grind
    rw [wt_step (by simp [r0]), enc_div, ih, enc_mod, run, ← pow_add, this, card_filter, card_filter, ← sum_add_distrib]
    --> ⊢ x ^ ∑ x ∈ σ.A, ((if x = r + 1 then 1 else 0) + if r + 1 < x then 1 else 0) = x ^ ∑ i ∈ σ.A, if r < i then 1 else 0
    exact congrArg _ (sum_congr rfl (by grind))

end Col

lemma exists_enc_zero (r : ℤ) : ∃ σ : Col, σ.p = 0 ∧ ∀ y, idx σ.A y = 2 - (r - y).toNat := by
  obtain ⟨A, hA, h⟩ := exists_shape (f := fun y => 2 - (r - y).toNat) (k := 1) (by omega)
    ((eventually_le_atBot (r - 2)).mono (by omega)) ((eventually_ge_atTop r).mono (by omega))
  --> A : Finset ℤ;  hA : nrun A = 1;  h : ∀ (r_1 : ℤ), idx A r_1 = 2 - (r - r_1).toNat
  exact ⟨⟨0, A, h_basic.1, hA.trans h_basic.2.1.symm⟩, rfl, h⟩

def Path (u : ℕ) : Prop := ∃ (σ : Col) (r : ℤ), σ.enc r = u

lemma Path.zero : Path 0 := by
  obtain ⟨σ, hp, h⟩ := exists_enc_zero 0
  --> σ : Col;  hp : σ.p = 0;  h : ∀ (y : ℤ), idx σ.A y = 2 - (0 - y).toNat
  exact ⟨σ, 0, by rw [Col.enc_zero, Col.ctl, pat_zero σ.hp]; /-> ⊢ 2 * nruns σ.p ≤ idx σ.A 0 -/ simp [h, hp, h_basic.2.1]⟩

lemma Path.step {u : ℕ} (h : Path (u / 16)) (he : edge (u % 16) (u / 16 % 16) = 1) : Path u := by
  obtain ⟨σ, r, h⟩ := h
  --> σ : Col;  r : ℤ;  h : σ.enc r = u / 16
  rw [← h, σ.enc_mod] at he
  --> he : edge (u % 16) (σ.ctl r) = 1
  have hi := σ.le r
  --> hi : idx σ.A r ≤ 2 * nruns σ.p
  obtain ⟨q, hq, j, k, hjk, hk, hj, same⟩ : ∃ q < npat, ∃ j k, (k = j ∨ k = j + 1) ∧ k ≤ 2 * nruns q ∧ pat q j = u % 16 ∧
      ∀ m, pat q (k + m) = pat σ.p (idx σ.A r + m) := by
    obtain e | e := (h_pat_all _ σ.hp (idx σ.A r) (by omega) (u % 16) (by omega)).resolve_left (not_not.2 he)
    --> e : u % 16 = pat σ.p (idx σ.A r)
    · exact ⟨_, σ.hp, _, _, .inl rfl, hi, e.symm, fun _ => rfl⟩
    --> e : (∑ q ∈ range npat, ∑ j ∈ range (2 * nruns q), if spelling q / 16 ^ j = u % 16 + 16 * (spelling σ.p / 16 ^ idx σ.A r) then 1 else 0) ≠ 0
    simp only [ne_eq, sum_eq_zero_iff, mem_range, ite_eq_right_iff, not_forall] at e
    --> e : ∃ x, ∃ (_ : x < npat), ∃ x_1, ∃ (_ : x_1 < 2 * nruns x) (_ : spelling x / 16 ^ x_1 = …), ¬1 = 0
    obtain ⟨q, hq, j, hj, e, -⟩ := e
    --> q : ℕ;  hq : q < npat;  j : ℕ;  hj : j < 2 * nruns q
    --> e : spelling q / 16 ^ j = u % 16 + 16 * (spelling σ.p / 16 ^ idx σ.A r)
    refine ⟨q, hq, j, _, .inr rfl, hj, by rw [pat_eq]; omega, fun m => ?_⟩
    --> m : ℕ  ⊢ pat q (j + 1 + m) = pat σ.p (idx σ.A r + m)
    rw [pat_add, pat_add, pow_succ, ← Nat.div_div_eq_div_mul]; congr 2; /-> ⊢ spelling q / 16 ^ j / 16 = spelling σ.p / 16 ^ idx σ.A r -/ omega
  have z (m : ℕ) := (pat_zero hq).symm.trans (same m ▸ pat_zero σ.hp)
  --> z : ∀ (m : ℕ), 2 * nruns q ≤ k + m ↔ 2 * nruns σ.p ≤ idx σ.A r + m
  obtain ⟨A, hA, hf⟩ := exists_shape (f := fun y => if r ≤ y then k + (idx σ.A y - idx σ.A r) else j - (r - 1 - y).toNat) (k := nruns q)
    (fun y => by have := idx_step σ.A y; have := @idx_mono σ.A r y; have := @idx_mono σ.A (y + 1) r; split_ifs <;> omega)
    ((eventually_le_atBot (r - 1 - j)).mono fun y _ => by split_ifs <;> omega)
    (((eventually_ge_atTop r).and σ.top).mono fun y h => by
      --> y : ℤ;  h : r ≤ y ∧ idx σ.A y = 2 * nruns σ.p
      --> ⊢ (if r ≤ y then k + (idx σ.A y - idx σ.A r) else j - (r - 1 - y).toNat) = 2 * nruns q
      have := z (2 * nruns q - k); have := z (2 * nruns σ.p - idx σ.A r); /-> this✝ : 2 * nruns q ≤ k + (2 * nruns q - k) ↔ 2 * nruns σ.p ≤ idx σ.A r + (2 * nruns q - k);  this : 2 * nruns q ≤ k + (2 * nruns σ.p - idx σ.A r) ↔ 2 * nruns σ.p ≤ idx σ.A r + (2 * nruns σ.p - idx σ.A r) -/ split_ifs <;> omega)
  --> A : Finset ℤ;  hA : nrun A = nruns q
  --> hf : ∀ (r_1 : ℤ), idx A r_1 = if r ≤ r_1 then k + (idx σ.A r_1 - idx σ.A r) else j - (r - 1 - r_1).toNat
  let τ : Col := ⟨q, A, hq, hA⟩
  have (y : ℤ) : r ≤ y → τ.enc y = σ.enc y := by
    induction y using down_induction with
    --> ⊢ ∀ᶠ (r_1 : ℤ) in atTop, r ≤ r_1 → τ.enc r_1 = σ.enc r_1
    | h0 => exact (σ.enc_top.and τ.enc_top).mono (by omega)
    --> ih : r ≤ y + 1 → τ.enc (y + 1) = σ.enc (y + 1)
    | h y ih => intro hy; rw [τ.enc_eq, σ.enc_eq, ih (by omega)]; /-> hy : r ≤ y  ⊢ τ.ctl y + 16 * σ.enc (y + 1) = σ.ctl y + 16 * σ.enc (y + 1) -/ simp [Col.ctl, τ, hf, hy, same, idx_mono σ.A hy]
  refine ⟨τ, r - 1, ?_⟩
  --> ⊢ τ.enc (r - 1) = u
  rw [τ.enc_eq, this _ (by omega)]
  --> ⊢ τ.ctl (r - 1) + 16 * σ.enc (r - 1 + 1) = u
  simp [h, Col.ctl, τ, hf, hj, Nat.mod_add_div]

/-- A column whose lowest cell is 0. -/
def State : Type := {σ : Col // idx σ.A (-1) = 0 ∧ idx σ.A 0 = 1}

lemma State.idx_zero (s : State) (r : ℤ) : idx s.1.A r = 0 ↔ r < 0 := by
  have := s.2; have := @idx_mono s.1.A r (-1); have := @idx_mono s.1.A 0 r; /-> this✝¹ : idx (↑s).A (-1) = 0 ∧ idx (↑s).A 0 = 1;  this✝ : r ≤ -1 → idx (↑s).A r ≤ idx (↑s).A (-1);  this : 0 ≤ r → idx (↑s).A 0 ≤ idx (↑s).A r -/ omega

lemma place_bij : Function.Bijective fun p : State × ℤ => p.1.1.sh p.2 := by
  refine ⟨fun ⟨s, y⟩ ⟨t, z⟩ h => ?_, fun σ => ?_⟩
  --> x✝¹ x✝ : State × ℤ;  s : State;  y : ℤ;  t : State;  z : ℤ
  --> h : (fun p => (↑p.1).sh p.2) (s, y) = (fun p => (↑p.1).sh p.2) (t, z)  ⊢ (s, y) = (t, z)
  · have e (r : ℤ) := congrArg (fun σ => idx σ.A r = 0) h
    --> e : ∀ (r : ℤ), (idx ((fun p => (↑p.1).sh p.2) (s, y)).A r = 0) = (idx ((fun p => (↑p.1).sh p.2) (t, z)).A r = 0)
    simp only [Col.idx_sh, State.idx_zero, eq_iff_iff] at e
    --> e : ∀ (r : ℤ), r - y < 0 ↔ r - z < 0
    obtain rfl : y = z := by have := e y; have := e z; /-> this✝ : y - y < 0 ↔ y - z < 0;  this : z - y < 0 ↔ z - z < 0 -/ omega
    --> ⊢ (s, y) = (t, y)
    exact Prod.ext (Subtype.ext (by simpa using congrArg (·.sh (-y)) h)) rfl
  --> σ : Col  ⊢ ∃ a, (fun p => (↑p.1).sh p.2) a = σ
  · obtain ⟨r, h⟩ := idx_surj σ.A (i := 0) (by have := h_pat_ends _ σ.hp; have := σ.hA; /-> this✝ : 0 < nruns σ.p ∧ nruns σ.p ≤ 4 ∧ pat σ.p 0 = 15 ∧ spelling σ.p / 16 ^ (2 * nruns σ.p) = 0 ∧ (σ.p = 0 ∨ nruns σ.p ≠ 1);  this : nrun σ.A = nruns σ.p  ⊢ 0 < 2 * nrun σ.A -/ omega)
    --> r : ℤ;  h : idx σ.A r = 0 ∧ idx σ.A (r + 1) = 0 + 1
    exact ⟨(⟨σ.sh (-(r + 1)), by simp only [Col.idx_sh]; convert h using 3 <;> ring⟩, r + 1), by
      --> ⊢ (fun p => (↑p.1).sh p.2) (⟨σ.sh (-(r + 1)), ⋯⟩, r + 1) = σ
      simp only [Col.sh_sh, neg_add_cancel, Col.sh_zero]⟩

def State.word (s : State) (d : ℕ) : ℕ := s.1.enc (-1 - d)

@[simp] lemma State.word_mod (s : State) (d : ℕ) : s.word d % 16 = 15 := by
  rw [word, Col.enc_mod, Col.ctl, pat_start s.1.hp, idx_zero]; /-> ⊢ -1 - ↑d < 0 -/ omega

@[simp] lemma State.word_div (s : State) (d : ℕ) : s.word (d + 1) / 16 = s.word d := by
  rw [word, word, Col.enc_div]; congr 1; /-> ⊢ -1 - ↑(d + 1) + 1 = -1 - ↑d -/ omega

lemma State.word_ne (s : State) (d : ℕ) : s.word d ≠ 0 := by have := s.word_mod d; /-> this : s.word d % 16 = 15 -/ omega

lemma State.wt_word (s : State) {w : ℕ → ℕ → ℝ} (h : w 15 15 = 1) (d : ℕ) : wt w (s.word d) = wt w (s.word 0) := by
  induction d with
  --> ⊢ wt w (s.word 0) = wt w (s.word 0)
  | zero => rfl
  --> ih : wt w (s.word d) = wt w (s.word 0)  ⊢ wt w (s.word (d + 1)) = wt w (s.word 0)
  | succ d ih => rw [wt]; /-> ⊢ (if s.word (d + 1) = 0 then 1 else w (s.word (d + 1) % 16) (s.word (d + 1) / 16 % 16) * wt w (s.word (d + 1) / 16)) = wt w (s.word 0) -/ simp [word_ne, h, ih]

lemma word_inj : Function.Injective fun p : State × ℕ => p.1.word p.2 := fun ⟨s, d⟩ ⟨t, e⟩ h => by
  --> ⊢ (s, d) = (t, e)
  simpa using @place_bij.1 (s, d) (t, e) (Col.enc_inj _ _ (-1) (by simp only [Col.enc_sh]; /-> ⊢ (↑s).enc (-1 - ↑d) = (↑t).enc (-1 - ↑e) -/ exact h)
    (by simp only [Col.idx_sh, State.idx_zero]; omega) (by simp only [Col.idx_sh, State.idx_zero]; /-> ⊢ -1 - ↑e < 0 -/ omega))

lemma Path.word {u : ℕ} (h : Path u) (hu : u % 16 = 15) : ∃ p : State × ℕ, p.1.word p.2 = u := by
  obtain ⟨σ, r, rfl⟩ := h
  --> σ : Col;  r : ℤ;  hu : σ.enc r % 16 = 15  ⊢ ∃ p, p.1.word p.2 = σ.enc r
  obtain ⟨⟨s, y⟩, rfl⟩ := place_bij.2 σ
  --> s : State;  y : ℤ;  hu : ((fun p => (↑p.1).sh p.2) (s, y)).enc r % 16 = 15
  --> ⊢ ∃ p, p.1.word p.2 = ((fun p => (↑p.1).sh p.2) (s, y)).enc r
  simp only [Col.enc_sh, Col.enc_mod, Col.ctl, pat_start s.1.hp, State.idx_zero] at hu ⊢
  --> hu : r - y < 0  ⊢ ∃ p, p.1.word p.2 = (↑s).enc (r - y)
  exact ⟨(s, (y - r - 1).toNat), congrArg s.1.enc (by omega)⟩

end Poly

end
end

section -- P.Walk


/-! The transducers accept the right pairs of columns. -/
open Finset Filter
open scoped Classical
noncomputable section
namespace Poly
variable [Words]

def Touch (A B : Finset ℤ) (a b : ℕ) : Prop := ∃ y, idx A y = 2 * a + 1 ∧ idx B y = 2 * b + 1
def Link (p : ℕ) (E : ℕ → ℕ → Prop) (a b : ℕ) : Prop := ∃ i j, blk p i = blk p j ∧ E i a ∧ E j b
def Alive (p : ℕ) (E : ℕ → ℕ → Prop) : Prop := ∀ i < nruns p, ∃ j a, blk p i = blk p j ∧ E j a
def Follows (p q : ℕ) (E : ℕ → ℕ → Prop) : Prop :=
  Alive p E ∧ ∀ a < nruns q, ∀ b < nruns q, (blk q a = blk q b ↔ Relation.ReflTransGen (Link p E) a b)
def Glue (p q : ℕ) (E : ℕ → ℕ → Prop) : ℕ := ∑ r ∈ range npat, mu2 r * (if Follows p r E then 1 else 0) * joined r q
def IsMask (E : ℕ → ℕ → Prop) (m : ℕ) : Prop := m < nmask ∧ ∀ a b, E a b ↔ a < 4 ∧ b < 4 ∧ contact m a b = 1

section
variable {E : ℕ → ℕ → Prop} {m p q a b : ℕ} (h : IsMask E m) (hp : p < npat)
include h

lemma IsMask.link (ha : a < 4) (hb : b < 4) : link p m a b ≠ 0 ↔ a = b ∨ Link p E a b := by
  by_cases e : a = b <;> simp [link_eq, e, Link, h.2, ha, hb]
  --> e : ¬a = b
  --> ⊢ (∃ x < 4, ∃ x_1 < 4, blk p x = blk p x_1 ∧ contact m x a = 1 ∧ contact m x_1 b = 1) ↔ ∃ i j, blk p i = blk p j ∧ (i < 4 ∧ contact m i a = 1) ∧ j < 4 ∧ contact m j b = 1
  grind

include hp
lemma IsMask.reach (ha : a < 4) (hb : b < 4) : reach p m a b ≠ 0 ↔ Relation.ReflTransGen (Link p E) a b := by
  refine ⟨fun hr => ?_, fun hr => ?_⟩
  --> hr : Poly.reach p m a b ≠ 0  ⊢ Relation.ReflTransGen (Link p E) a b
  · simp only [reach_eq, ne_eq, sum_eq_zero_iff, mem_range, not_forall, mul_eq_zero, not_or] at hr
    --> hr : ∃ x, ∃ (_ : x < 4), ∃ x_1, ∃ (_ : x_1 < 4), (¬Poly.link p m a x = 0 ∧ ¬Poly.link p m x x_1 = 0) ∧ ¬Poly.link p m x_1 b = 0
    obtain ⟨i, hi, j, hj, ⟨h1, h2⟩, h3⟩ := hr
    --> i : ℕ;  hi : i < 4;  j : ℕ;  hj : j < 4;  h3 : ¬Poly.link p m j b = 0;  h1 : ¬Poly.link p m a i = 0
    --> h2 : ¬Poly.link p m i j = 0
    have {a b : ℕ} (ha : a < 4) (hb : b < 4) (hl : Poly.link p m a b ≠ 0) : Relation.ReflTransGen (Link p E) a b :=
      ((h.link ha hb).1 hl).elim (· ▸ .refl) .single
    exact (this ha hi h1).trans ((this hi hj h2).trans (this hj hb h3))
  --> hr : Relation.ReflTransGen (Link p E) a b  ⊢ Poly.reach p m a b ≠ 0
  · induction hr with
    | refl =>
      --> hb : a < 4  ⊢ Poly.reach p m a a ≠ 0
      simp only [reach_eq, ne_eq, sum_eq_zero_iff, mem_range, not_forall]
      --> ⊢ ∃ x, ∃ (_ : x < 4), ∃ x_1, ∃ (_ : x_1 < 4), ¬Poly.link p m a x * Poly.link p m x x_1 * Poly.link p m x_1 a = 0
      exact ⟨a, ha, a, ha, by simp [link_eq]⟩
    | @tail c b _ hl ih =>
      --> c : ℕ;  a✝ : Relation.ReflTransGen (Link p E) a c;  hl : Link p E c b
      --> ih : c < 4 → Poly.reach p m a c ≠ 0
      have hc : c < 4 := by obtain ⟨i, j, -, e, -⟩ := hl; /-> i j : ℕ;  e : E i c -/ exact ((h.2 _ _).1 e).2.1
      exact ((h_reach_closed p hp m h.1 a ha c hc b hb).resolve_left (ih hc)).resolve_left ((h.link hc hb).2 (.inr hl))

lemma IsMask.alive : alive p m ≠ 0 ↔ Alive p E := by
  simp only [alive_eq, prod_ne_zero_iff, Alive, mem_range]
  --> ⊢ (∀ a < nruns p, (∑ j ∈ range 4, ∑ a_2 ∈ range 4, if blk p a = blk p j ∧ contact m j a_2 = 1 then 1 else 0) ≠ 0) ↔ ∀ i < nruns p, ∃ j a, blk p i = blk p j ∧ E j a
  refine forall₂_congr fun i _ => ?_
  --> i : ℕ;  x✝ : i < nruns p
  --> ⊢ (∑ j ∈ range 4, ∑ a ∈ range 4, if blk p i = blk p j ∧ contact m j a = 1 then 1 else 0) ≠ 0 ↔ ∃ j a, blk p i = blk p j ∧ E j a
  simp [h.2]; /-> ⊢ (∃ x < 4, ∃ x_1 < 4, blk p i = blk p x ∧ contact m x x_1 = 1) ↔ ∃ j, blk p i = blk p j ∧ j < 4 ∧ ∃ x < 4, contact m j x = 1 -/ grind

lemma IsMask.follows (hq : q < npat) : follows p m q = if Follows p q E then 1 else 0 := by
  refine (follows_eq ..).trans (if_congr (and_congr (h.alive hp) ?_) rfl rfl)
  --> ⊢ (∑ a ∈ range (nruns q), ∑ b ∈ range (nruns q), if blk q a = blk q b then 1 - Poly.reach p m a b else Poly.reach p m a b) = 0 ↔ ∀ a < nruns q, ∀ b < nruns q, blk q a = blk q b ↔ Relation.ReflTransGen (Link p E) a b
  simp only [sum_eq_zero_iff, mem_range]
  --> ⊢ (∀ i < nruns q, ∀ i_1 < nruns q, (if blk q i = blk q i_1 then 1 - Poly.reach p m i i_1 else Poly.reach p m i i_1) = 0) ↔ …
  have := (h_pat_ends q hq).2.1
  --> this : nruns q ≤ 4
  refine forall₂_congr fun a ha => forall₂_congr fun b hb => ?_
  --> a : ℕ;  ha : a < nruns q;  b : ℕ;  hb : b < nruns q
  --> ⊢ (if blk q a = blk q b then 1 - Poly.reach p m a b else Poly.reach p m a b) = 0 ↔ (blk q a = blk q b ↔ …)
  rw [← h.reach hp (by omega) (by omega)]
  --> ⊢ … ↔ (blk q a = blk q b ↔ Poly.reach p m a b ≠ 0)
  split_ifs <;> omega

lemma IsMask.glue : glue p m q = Glue p q E := (glue_eq ..).trans (rcongr fun r hr => by rw [h.follows hp hr])
end

def Accepts (t u v : ℕ) : Prop :=
  t < nn ∧ ca t = u % 16 ∧ cb t = v % 16 ∧ (u + v ≠ 0 → Accepts (nx t (u / 16 % 16) (v / 16 % 16)) (u / 16) (v / 16))
termination_by u + v

lemma walk_sound (σ τ : Col) (k : ℕ) (r : ℤ) : ∀ n m same t, walk n k σ.p τ.p (idx σ.A r) (idx τ.A r) m same t = 0 → m < nmask →
    (∀ a < 4, ∀ b < 4, (contact m a b = 1 ↔ ∃ y ≤ r, idx σ.A y = 2 * a + 1 ∧ idx τ.A y = 2 * b + 1)) →
    same = (if ∃ y ≤ r, idx σ.A y ≠ idx τ.A y then 0 else 1) → (t = nn ∨ t < nn ∧ ca t = σ.ctl r ∧ cb t = τ.ctl r) →
    idx σ.A (r + 1) + idx τ.A (r + 1) ≠ 0 → ∃ m, IsMask (Touch σ.A τ.A) m ∧ leaf σ.p τ.p m = 0 ∧
      spec k σ.p τ.p m (if σ.A = τ.A then 1 else 0) = if Accepts t (σ.enc r) (τ.enc r) then 2 else 0 := by
  have p4 := (h_pat_ends _ σ.hp).2.1
  --> p4 : nruns σ.p ≤ 4
  have q4 := (h_pat_ends _ τ.hp).2.1
  --> q4 : nruns τ.p ≤ 4
  have ind {p : ℤ → Prop} (h : ∀ r, (¬(idx σ.A r = 2 * nruns σ.p ∧ idx τ.A r = 2 * nruns τ.p) → p (r + 1)) → p r) (r) : p r :=
    down_induction ((σ.top.and τ.top).mono fun r hr => h r (absurd hr)) (fun r ih => h r fun _ => ih) r
  induction r using ind with | h r ih => ?_
  clear ind
  intro n m same t hw hm hc hs ht h0
  --> n m same t : ℕ;  hw : walk n k σ.p τ.p (idx σ.A r) (idx τ.A r) m same t = 0;  hm : m < nmask
  --> hc : ∀ a < 4, ∀ b < 4, contact m a b = 1 ↔ ∃ y ≤ r, idx σ.A y = 2 * a + 1 ∧ idx τ.A y = 2 * b + 1
  --> hs : same = if ∃ y ≤ r, idx σ.A y ≠ idx τ.A y then 0 else 1
  --> ht : t = nn ∨ t < nn ∧ ca t = σ.ctl r ∧ cb t = τ.ctl r;  h0 : idx σ.A (r + 1) + idx τ.A (r + 1) ≠ 0
  rw [walk_eq] at hw
  by_cases hn : n = 0
  --> hn : n = 0
  · simp [hn] at hw
  --> hn : ¬n = 0
  rw [if_neg hn] at hw
  have z1 : σ.ctl r = 0 ↔ _ := pat_zero σ.hp
  --> z1 : σ.ctl r = 0 ↔ 2 * nruns σ.p ≤ idx σ.A r
  have z2 : τ.ctl r = 0 ↔ _ := pat_zero τ.hp
  --> z2 : τ.ctl r = 0 ↔ 2 * nruns τ.p ≤ idx τ.A r
  by_cases he : idx σ.A r = 2 * nruns σ.p ∧ idx τ.A r = 2 * nruns τ.p
  --> he : idx σ.A r = 2 * nruns σ.p ∧ idx τ.A r = 2 * nruns τ.p
  · clear ih
    have past (y : ℤ) : ∃ z ≤ r, idx σ.A z = idx σ.A y ∧ idx τ.A z = idx τ.A y := (le_total y r).elim (⟨y, ·, rfl, rfl⟩)
      fun h => ⟨r, le_rfl, le_antisymm (idx_mono _ h) (he.1 ▸ σ.le y), le_antisymm (idx_mono _ h) (he.2 ▸ τ.le y)⟩
    rw [if_pos he] at hw
    --> hw : (if spec k σ.p τ.p m same = if t < nn then 2 else 0 then leaf σ.p τ.p m else 1) = 0
    obtain ⟨e, hl⟩ := (ite_eq_iff.1 hw).resolve_right (by simp)
    --> e : spec k σ.p τ.p m same = if t < nn then 2 else 0;  hl : leaf σ.p τ.p m = 0
    refine ⟨m, ⟨hm, fun a b => ⟨fun ⟨y, hy⟩ => ?_, fun h => ((hc a h.1 b h.2.1).1 h.2.2).imp fun _ h => h.2⟩⟩, hl, ?_⟩
    --> a b : ℕ;  x✝ : Touch σ.A τ.A a b;  y : ℤ;  hy : idx σ.A y = 2 * a + 1 ∧ idx τ.A y = 2 * b + 1
    --> ⊢ a < 4 ∧ b < 4 ∧ contact m a b = 1
    · have ha : a < 4 := by have := σ.le y; /-> this : idx σ.A y ≤ 2 * nruns σ.p -/ omega
      have hb : b < 4 := by have := τ.le y; /-> this : idx τ.A y ≤ 2 * nruns τ.p -/ omega
      exact ⟨ha, hb, (hc a ha b hb).2 (hy.1 ▸ hy.2 ▸ past y)⟩
    --> ⊢ spec k σ.p τ.p m (if σ.A = τ.A then 1 else 0) = if Accepts t (σ.enc r) (τ.enc r) then 2 else 0
    convert e using 2
    --> ⊢ (if σ.A = τ.A then 1 else 0) = same
    · rw [hs, ← ite_not]
      --> ⊢ (if ¬σ.A = τ.A then 0 else 1) = if ∃ y ≤ r, idx σ.A y ≠ idx τ.A y then 0 else 1
      refine if_congr ⟨fun h => by_contra fun hn => h (shape_ext fun y => ?_), fun ⟨y, _, h⟩ e => h (by rw [e])⟩ rfl rfl
      --> h : ¬σ.A = τ.A;  hn : ¬∃ y ≤ r, idx σ.A y ≠ idx τ.A y;  y : ℤ  ⊢ idx σ.A y = idx τ.A y
      obtain ⟨z, hz, h⟩ := past y
      --> z : ℤ;  hz : z ≤ r;  h : idx σ.A z = idx σ.A y ∧ idx τ.A z = idx τ.A y
      exact by_contra fun e => hn ⟨z, hz, by rwa [h.1, h.2]⟩
    --> ⊢ Accepts t (σ.enc r) (τ.enc r) ↔ t < nn
    · rw [Accepts, σ.enc_mod, τ.enc_mod, (σ.enc_zero r).2 (by omega), (τ.enc_zero r).2 (by omega)]
      --> ⊢ t < nn ∧ ca t = σ.ctl r ∧ cb t = τ.ctl r ∧ (0 + 0 ≠ 0 → Accepts (nx t (0 / 16 % 16) (0 / 16 % 16)) (0 / 16) (0 / 16)) ↔ t < nn
      simp; /-> ⊢ t < nn → ca t = σ.ctl r ∧ cb t = τ.ctl r -/ omega
  --> he : ¬(idx σ.A r = 2 * nruns σ.p ∧ idx τ.A r = 2 * nruns τ.p)
  rw [if_neg he] at hw
  have s1 := idx_step σ.A r; have s2 := idx_step τ.A r
  --> s1 : idx σ.A (r + 1) = idx σ.A r ∨ idx σ.A (r + 1) = idx σ.A r + 1
  --> s2 : idx τ.A (r + 1) = idx τ.A r ∨ idx τ.A (r + 1) = idx τ.A r + 1
  have l1 := σ.le (r + 1); have l2 := τ.le (r + 1)
  --> l1 : idx σ.A (r + 1) ≤ 2 * nruns σ.p;  l2 : idx τ.A (r + 1) ≤ 2 * nruns τ.p
  have mv := h_moves t (by omega) _ (σ.ctl_lt (r + 1)) _ (τ.ctl_lt (r + 1))
  --> mv : nx t (σ.ctl (r + 1)) (τ.ctl (r + 1)) = nn ∨ t < nn ∧ nx t (σ.ctl (r + 1)) (τ.ctl (r + 1)) < nn ∧ ca (nx t (σ.ctl (r + 1)) (τ.ctl (r + 1))) = σ.ctl (r + 1) ∧ cb (nx t (σ.ctl (r + 1)) (τ.ctl (r + 1))) = τ.ctl (r + 1) ∧ kind (nx t (σ.ctl (r + 1)) (τ.ctl (r + 1))) = kind t ∧ edge (ca t) (σ.ctl (r + 1)) = 1 ∧ edge (cb t) (τ.ctl (r + 1)) = 1 ∧ ca t + cb t ≠ 0
  have : Accepts t (σ.enc r) (τ.enc r) ↔ Accepts (nx t (σ.ctl (r + 1)) (τ.ctl (r + 1))) (σ.enc (r + 1)) (τ.enc (r + 1)) := by
    rw [Accepts]
    --> ⊢ t < nn ∧ ca t = σ.enc r % 16 ∧ cb t = τ.enc r % 16 ∧ (σ.enc r + τ.enc r ≠ 0 → Accepts (nx t (σ.enc r / 16 % 16) (τ.enc r / 16 % 16)) (σ.enc r / 16) (τ.enc r / 16)) ↔ …
    simp only [Col.enc_mod, Col.enc_div, ne_eq, Nat.add_eq_zero_iff, Col.enc_zero]
    --> ⊢ t < nn ∧ ca t = σ.ctl r ∧ cb t = τ.ctl r ∧ (¬(σ.ctl r = 0 ∧ τ.ctl r = 0) → …) ↔ Accepts (nx t (σ.ctl (r + 1)) (τ.ctl (r + 1))) (σ.enc (r + 1)) (τ.enc (r + 1))
    refine ⟨fun h => h.2.2.2 (by omega), fun h => ?_⟩
    --> h : Accepts (nx t (σ.ctl (r + 1)) (τ.ctl (r + 1))) (σ.enc (r + 1)) (τ.enc (r + 1))
    --> ⊢ t < nn ∧ ca t = σ.ctl r ∧ cb t = τ.ctl r ∧ (¬(σ.ctl r = 0 ∧ τ.ctl r = 0) → Accepts (nx t (σ.ctl (r + 1)) (τ.ctl (r + 1))) (σ.enc (r + 1)) (τ.enc (r + 1)))
    have := (Accepts.eq_1 .. ▸ h).1
    --> this : nx t (σ.ctl (r + 1)) (τ.ctl (r + 1)) < nn
    simp only [h, implies_true, and_true]; /-> ⊢ t < nn ∧ ca t = σ.ctl r ∧ cb t = τ.ctl r -/ omega
  simp only [this]
  --> ⊢ ∃ m, IsMask (Touch σ.A τ.A) m ∧ leaf σ.p τ.p m = 0 ∧ … = if Accepts (nx t (σ.ctl (r + 1)) (τ.ctl (r + 1))) (σ.enc (r + 1)) (τ.enc (r + 1)) then 2 else 0
  replace ih (n m same h1 h2 h3 h4) := ih he n m same (nx t (σ.ctl (r + 1)) (τ.ctl (r + 1))) h1 h2 h3 h4 (by clear * - mv; /-> ⊢ nx t (σ.ctl (r + 1)) (τ.ctl (r + 1)) = nn ∨ nx t (σ.ctl (r + 1)) (τ.ctl (r + 1)) < nn ∧ ca … = σ.ctl (r + 1) ∧ cb (nx t (σ.ctl (r + 1)) (τ.ctl (r + 1))) = τ.ctl (r + 1) -/ omega)
    (by have := idx_step σ.A (r + 1); have h := idx_step τ.A (r + 1); clear * - this h h0; /-> this : idx σ.A (r + 1 + 1) = idx σ.A (r + 1) ∨ idx σ.A (r + 1 + 1) = idx σ.A (r + 1) + 1;  h : idx τ.A (r + 1 + 1) = idx τ.A (r + 1) ∨ idx τ.A (r + 1 + 1) = idx τ.A (r + 1) + 1  ⊢ idx σ.A (r + 1 + 1) + idx τ.A (r + 1 + 1) ≠ 0 -/ omega)
  have ex (p : ℤ → Prop) : (∃ y ≤ r + 1, p y) ↔ (∃ y ≤ r, p y) ∨ p (r + 1) := by
    simp [Int.le_add_one_iff, or_and_right, exists_or]
  by_cases hl : idx σ.A (r + 1) = idx σ.A r ∧ idx τ.A (r + 1) = idx τ.A r
  --> hl : idx σ.A (r + 1) = idx σ.A r ∧ idx τ.A (r + 1) = idx τ.A r
  · have e : nx t (σ.ctl (r + 1)) (τ.ctl (r + 1)) = t := by
      obtain ht | ⟨ht, e1, e2⟩ := ht
      --> ht : t = nn
      · omega
      --> ht : t < nn;  e1 : ca t = σ.ctl r;  e2 : cb t = τ.ctl r
      have y1 : σ.ctl r = 15 ↔ _ := pat_start σ.hp
      --> y1 : σ.ctl r = 15 ↔ idx σ.A r = 0
      have y2 : τ.ctl r = 15 ↔ _ := pat_start τ.hp
      --> y2 : τ.ctl r = 15 ↔ idx τ.A r = 0
      have := (h_nodes t ht).2.2.2.2.2
      --> this : nx t (ca t) (cb t) = if (ca t + cb t) % 30 = 0 then nn else t
      rw [e1, e2, if_neg (by have := σ.ctl_lt r; have := τ.ctl_lt r; clear mv hw hs; omega)] at this
      --> this : nx t (σ.ctl r) (τ.ctl r) = t
      simpa only [Col.ctl, hl] using this
    refine ih n m same (by rw [e, hl.1, hl.2, walk_eq, if_neg hn, if_neg he, hw]) hm (fun a ha b hb => ?_) (hs.trans (if_congr ?_ rfl rfl))
    --> a : ℕ;  ha : a < 4;  b : ℕ;  hb : b < 4
    --> ⊢ contact m a b = 1 ↔ ∃ y ≤ r + 1, idx σ.A y = 2 * a + 1 ∧ idx τ.A y = 2 * b + 1
    · rw [hc a ha b hb, ex, hl.1, hl.2, iff_self_or]; /-> ⊢ idx σ.A r = 2 * a + 1 ∧ idx τ.A r = 2 * b + 1 → ∃ y ≤ r, idx σ.A y = 2 * a + 1 ∧ idx τ.A y = 2 * b + 1 -/ exact fun h => ⟨r, le_rfl, h⟩
    --> ⊢ (∃ y ≤ r, idx σ.A y ≠ idx τ.A y) ↔ ∃ y ≤ r + 1, idx σ.A y ≠ idx τ.A y
    · rw [ex, hl.1, hl.2, iff_self_or]; /-> ⊢ idx σ.A r ≠ idx τ.A r → ∃ y ≤ r, idx σ.A y ≠ idx τ.A y -/ exact fun h => ⟨r, le_rfl, h⟩
  --> hl : ¬(idx σ.A (r + 1) = idx σ.A r ∧ idx τ.A (r + 1) = idx τ.A r)
  have hs' : idx σ.A r ≠ idx τ.A r → same = 0 := fun h => hs.trans (if_pos ⟨r, le_rfl, h⟩)
  simp only [Nat.add_eq_zero_iff, ite_eq_right_iff] at hw
  obtain ⟨w1, w2⟩ : wrong m (idx σ.A (r + 1)) (idx τ.A (r + 1)) = 0 ∧ walk (n - 1) k σ.p τ.p (idx σ.A (r + 1)) (idx τ.A (r + 1))
      (addto m (idx σ.A (r + 1)) (idx τ.A (r + 1))) (if idx σ.A (r + 1) = idx τ.A (r + 1) then same else 0)
      (nx t (σ.ctl (r + 1)) (τ.ctl (r + 1))) = 0 := by
    clear * - hw hs' hl s1 s2 l1 l2
    unfold Col.ctl
    --> ⊢ … ∧ walk (n - 1) k σ.p τ.p (idx σ.A (r + 1)) (idx τ.A (r + 1)) … … (nx t (pat σ.p (idx σ.A (r + 1))) (pat τ.p (idx τ.A (r + 1)))) = 0
    obtain s1 | s1 := s1 <;> obtain s2 | s2 := s2 <;> rw [s1, s2]
    --> s1 : idx σ.A (r + 1) = idx σ.A r;  s2 : idx τ.A (r + 1) = idx τ.A r
    --> ⊢ wrong m (idx σ.A r) (idx τ.A r) = 0 ∧ walk (n - 1) k σ.p τ.p (idx σ.A r) (idx τ.A r) (addto m (idx σ.A r) (idx τ.A r)) (if idx σ.A r = idx τ.A r then same else 0) (nx t (pat σ.p (idx σ.A r)) (pat τ.p (idx τ.A r))) = 0
    · omega
    --> s1 : idx σ.A (r + 1) = idx σ.A r;  s2 : idx τ.A (r + 1) = idx τ.A r + 1
    --> ⊢ wrong m (idx σ.A r) (idx τ.A r + 1) = 0 ∧ walk (n - 1) k σ.p τ.p (idx σ.A r) (idx τ.A r + 1) (addto m (idx σ.A r) (idx τ.A r + 1)) (if idx σ.A r = idx τ.A r + 1 then same else 0) (nx t (pat σ.p (idx σ.A r)) (pat τ.p (idx τ.A r + 1))) = 0
    · rw [ite_eq_right_iff.2 (by omega)]; /-> ⊢ … ∧ walk (n - 1) k σ.p τ.p (idx σ.A r) (idx τ.A r + 1) … 0 … = 0 -/ exact hw.1.2 (by omega)
    --> s1 : idx σ.A (r + 1) = idx σ.A r + 1;  s2 : idx τ.A (r + 1) = idx τ.A r
    --> ⊢ wrong m (idx σ.A r + 1) (idx τ.A r) = 0 ∧ walk (n - 1) k σ.p τ.p (idx σ.A r + 1) (idx τ.A r) (addto m (idx σ.A r + 1) (idx τ.A r)) (if idx σ.A r + 1 = idx τ.A r then same else 0) (nx t (pat σ.p (idx σ.A r + 1)) (pat τ.p (idx τ.A r))) = 0
    · rw [ite_eq_right_iff.2 (by omega)]; /-> ⊢ … ∧ walk (n - 1) k σ.p τ.p (idx σ.A r + 1) (idx τ.A r) … 0 … = 0 -/ exact hw.1.1 (by omega)
    --> s1 : idx σ.A (r + 1) = idx σ.A r + 1;  s2 : idx τ.A (r + 1) = idx τ.A r + 1
    --> ⊢ wrong m (idx σ.A r + 1) (idx τ.A r + 1) = 0 ∧ walk (n - 1) k σ.p τ.p (idx σ.A r + 1) (idx τ.A r + 1) (addto m (idx σ.A r + 1) (idx τ.A r + 1)) (if idx σ.A r + 1 = idx τ.A r + 1 then same else 0) (nx t (pat σ.p (idx σ.A r + 1)) (pat τ.p (idx τ.A r + 1))) = 0
    · rw [ite_eq_left_iff.2 (by omega)]; /-> ⊢ … ∧ walk (n - 1) k σ.p τ.p (idx σ.A r + 1) (idx τ.A r + 1) … same … = 0 -/ exact hw.2 (by omega)
  simp only [wrong_eq, sum_eq_zero_iff, mem_range, ite_eq_left_iff, one_ne_zero, imp_false, not_not] at w1
  --> w1 : ∀ i < 4, ∀ i_1 < 4, addto m (idx σ.A (r + 1)) (idx τ.A (r + 1)) < nmask ∧ contact (addto m (idx σ.A (r + 1)) (idx τ.A (r + 1))) i i_1 = if idx σ.A (r + 1) = 2 * i + 1 ∧ idx τ.A (r + 1) = 2 * i_1 + 1 then 1 else contact m i i_1
  refine ih _ _ _ w2 (w1 0 (by simp) 0 (by simp)).1 (fun a ha b hb => ?_) ?_
  --> a : ℕ;  ha : a < 4;  b : ℕ;  hb : b < 4
  --> ⊢ contact (addto m (idx σ.A (r + 1)) (idx τ.A (r + 1))) a b = 1 ↔ ∃ y ≤ r + 1, idx σ.A y = 2 * a + 1 ∧ idx τ.A y = 2 * b + 1
  · rw [(w1 a ha b hb).2, ex, ← hc a ha b hb]; clear * -; /-> ⊢ (if idx σ.A (r + 1) = 2 * a + 1 ∧ idx τ.A (r + 1) = 2 * b + 1 then 1 else contact m a b) = 1 ↔ contact m a b = 1 ∨ idx σ.A (r + 1) = 2 * a + 1 ∧ idx τ.A (r + 1) = 2 * b + 1 -/ grind
  --> ⊢ (if idx σ.A (r + 1) = idx τ.A (r + 1) then same else 0) = if ∃ y ≤ r + 1, idx σ.A y ≠ idx τ.A y then 0 else 1
  · simp only [ex, hs]; clear * -; /-> ⊢ (if idx σ.A (r + 1) = idx τ.A (r + 1) then if ∃ y ≤ r, idx σ.A y ≠ idx τ.A y then 0 else 1 else 0) = if (∃ y ≤ r, idx σ.A y ≠ idx τ.A y) ∨ idx σ.A (r + 1) ≠ idx τ.A (r + 1) then 0 else 1 -/ grind

def acc (k : ℕ) (σ τ : Col) : ℝ :=
  if k = 0 then (if Follows σ.p τ.p (Touch σ.A τ.A) then 1 else 0) else if k = 1 then (if σ = τ then 1 else 0)
  else if k = 2 then (if σ.A = τ.A then joined σ.p τ.p else 0) else Glue σ.p τ.p (Touch σ.A τ.A) / 2

lemma start_lt {k : ℕ} (hk : k < 4) : start k < nn := by
  have h (k hk) := (h_starts k hk).1
  --> h : ∀ k < 4, start k < start (k + 1)
  have := h 0; have := h 1; have := h 2; have := h 3; have := (h_starts k hk).2.1
  --> this✝³ : 0 < 4 → start 0 < start (0 + 1);  this✝² : 1 < 4 → start 1 < start (1 + 1)
  --> this✝¹ : 2 < 4 → start 2 < start (2 + 1);  this✝ : 3 < 4 → start 3 < start (3 + 1)
  --> this : start 4 = nn
  clear h; interval_cases k <;> grind

lemma walk_start (σ τ : Col) {k : ℕ} (hk : k < 4) {r : ℤ} (h0 : idx σ.A r = 0) (h1 : idx τ.A r = 0) :
    idx σ.A (r + 1) + idx τ.A (r + 1) ≠ 0 → ∃ m, IsMask (Touch σ.A τ.A) m ∧ leaf σ.p τ.p m = 0 ∧
      spec k σ.p τ.p m (if σ.A = τ.A then 1 else 0) = if Accepts (start k) (σ.enc r) (τ.enc r) then 2 else 0 := by
  have z (y : ℤ) (h : y ≤ r) : idx σ.A y = 0 ∧ idx τ.A y = 0 := by have := idx_mono σ.A h; have := idx_mono τ.A h; /-> this✝ : idx σ.A y ≤ idx σ.A r;  this : idx τ.A y ≤ idx τ.A r -/ omega
  have m0 := h_basic.2.2.2.2.1
  --> m0 : 0 < nmask
  refine walk_sound σ τ k r 17 0 1 _ (by rw [h0, h1, h_walks _ σ.hp _ τ.hp k hk]) m0 (fun a ha b hb => ?_) (by grind) (.inr ⟨start_lt hk, ?_⟩)
  --> a : ℕ;  ha : a < 4;  b : ℕ;  hb : b < 4
  --> ⊢ contact 0 a b = 1 ↔ ∃ y ≤ r, idx σ.A y = 2 * a + 1 ∧ idx τ.A y = 2 * b + 1
  · rw [(h_masks 0 m0 a ha b hb).2.2]; /-> ⊢ 0 = 1 ↔ ∃ y ≤ r, idx σ.A y = 2 * a + 1 ∧ idx τ.A y = 2 * b + 1 -/ grind
  --> ⊢ ca (start k) = σ.ctl r ∧ cb (start k) = τ.ctl r
  · simp [Col.ctl, h0, h1, h_starts k hk, (pat_start σ.hp).2, (pat_start τ.hp).2]

lemma leaf_facts (σ τ : Col) : acc 3 σ τ = acc 3 τ σ ∧ (Alive σ.p (Touch σ.A τ.A) →
    ∑ q ∈ range npat, (if nruns q = nrun τ.A ∧ Follows σ.p q (Touch σ.A τ.A) then mu2 q else 0) = 2) := by
  obtain ⟨r, h0, h1, h2⟩ : ∃ r, idx σ.A r = 0 ∧ idx τ.A r = 0 ∧ idx σ.A (r + 1) + idx τ.A (r + 1) ≠ 0 := by
    obtain ⟨⟨s, y⟩, rfl⟩ := place_bij.2 σ
    --> s : State;  y : ℤ
    --> ⊢ ∃ r, idx ((fun p => (↑p.1).sh p.2) (s, y)).A r = 0 ∧ idx τ.A r = 0 ∧ idx ((fun p => (↑p.1).sh p.2) (s, y)).A (r + 1) + idx τ.A (r + 1) ≠ 0
    obtain ⟨⟨t, z⟩, rfl⟩ := place_bij.2 τ
    --> t : State;  z : ℤ
    --> ⊢ ∃ r, … ∧ idx ((fun p => (↑p.1).sh p.2) (t, z)).A r = 0 ∧ … + idx ((fun p => (↑p.1).sh p.2) (t, z)).A (r + 1) ≠ 0
    use min y z - 1
    --> ⊢ idx ((fun p => (↑p.1).sh p.2) (s, y)).A (min y z - 1) = 0 ∧ idx ((fun p => (↑p.1).sh p.2) (t, z)).A (min y z - 1) = 0 ∧ idx ((fun p => (↑p.1).sh p.2) (s, y)).A (min y z - 1 + 1) + idx ((fun p => (↑p.1).sh p.2) (t, z)).A (min y z - 1 + 1) ≠ 0
    simp only [Col.idx_sh, ne_eq, Nat.add_eq_zero_iff, State.idx_zero]; /-> ⊢ min y z - 1 - y < 0 ∧ min y z - 1 - z < 0 ∧ ¬(min y z - 1 + 1 - y < 0 ∧ min y z - 1 + 1 - z < 0) -/ omega
  obtain ⟨m, h, hl, -⟩ := walk_start σ τ (k := 0) (by simp) h0 h1 h2
  --> m : ℕ;  h : IsMask (Touch σ.A τ.A) m;  hl : leaf σ.p τ.p m = 0
  have h' : IsMask (Touch τ.A σ.A) (mirror m) := ⟨(h_masks m h.1 0 (by simp) 0 (by simp)).1, fun a b => by
    --> a b : ℕ  ⊢ Touch τ.A σ.A a b ↔ a < 4 ∧ b < 4 ∧ contact (mirror m) a b = 1
    have e := h.2 b a
    --> e : Touch σ.A τ.A b a ↔ b < 4 ∧ a < 4 ∧ contact m b a = 1
    have := h_masks m h.1 a
    --> this : a < 4 → ∀ b < 4, mirror m < nmask ∧ contact (mirror m) a b = contact m b a ∧ contact 0 a b = 0
    rw [show Touch τ.A σ.A a b ↔ Touch σ.A τ.A b a from exists_congr fun _ => and_comm]; /-> ⊢ Touch σ.A τ.A b a ↔ a < 4 ∧ b < 4 ∧ contact (mirror m) a b = 1 -/ grind⟩
  simp only [leaf_eq, ite_eq_left_iff, one_ne_zero, imp_false, not_not, h.glue σ.hp, h'.glue τ.hp] at hl
  --> hl : Glue σ.p τ.p (Touch σ.A τ.A) = Glue τ.p σ.p (Touch τ.A σ.A) ∧ (alive σ.p m = 0 ∨ (∑ r ∈ range npat, if nruns r = nruns τ.p then mu2 r * follows σ.p m r else 0) = 2)
  refine ⟨by simp [acc, hl.1], fun ha => Eq.trans (rcongr fun q hq => ?_) (hl.2.resolve_left ((h.alive σ.hp).2 ha))⟩
  --> ha : Alive σ.p (Touch σ.A τ.A);  q : ℕ;  hq : q < npat
  --> ⊢ (if … then mu2 q else 0) = if nruns q = nruns τ.p then mu2 q * follows σ.p m q else 0
  simp [h.follows σ.hp hq, τ.hA, ite_and]

def yes (t u v : ℕ) : ℝ := if Accepts t u v then 1 else 0

lemma yes_start (σ τ : Col) {k : ℕ} (hk : k < 4) {r : ℤ} (h0 : idx σ.A r = 0) (h1 : idx τ.A r = 0)
    (h2 : idx σ.A (r + 1) + idx τ.A (r + 1) ≠ 0) : yes (start k) (σ.enc r) (τ.enc r) = acc k σ τ := by
  obtain ⟨m, h, -, e⟩ := walk_start σ τ hk h0 h1 h2
  --> m : ℕ;  h : IsMask (Touch σ.A τ.A) m
  --> e : spec k σ.p τ.p m (if σ.A = τ.A then 1 else 0) = if Accepts (start k) (σ.enc r) (τ.enc r) then 2 else 0
  rw [spec_eq, h.follows σ.hp τ.hp, h.glue σ.hp] at e
  --> e : (if k = 0 then 2 * if Follows σ.p τ.p (Touch σ.A τ.A) then 1 else 0 else if k = 1 then if σ.p = τ.p then 2 * if σ.A = τ.A then 1 else 0 else 0 else if k = 2 then (2 * if σ.A = τ.A then 1 else 0) * joined σ.p τ.p else Glue σ.p τ.p (Touch σ.A τ.A)) = …
  convert (congrArg (fun n : ℕ => (n : ℝ) / 2) e).symm
  --> ⊢ yes (start k) (σ.enc r) (τ.enc r) = ↑(if Accepts (start k) (σ.enc r) (τ.enc r) then 2 else 0) / 2
  · unfold yes; /-> ⊢ (if … then 1 else 0) = ↑(if Accepts (start k) (σ.enc r) (τ.enc r) then 2 else 0) / 2 -/ split_ifs <;> simp
  --> ⊢ acc k σ τ = ↑(if k = 0 then 2 * if Follows σ.p τ.p (Touch σ.A τ.A) then 1 else 0 else if k = 1 then if σ.p = τ.p then 2 * if σ.A = τ.A then 1 else 0 else 0 else if k = 2 then (2 * if σ.A = τ.A then 1 else 0) * joined σ.p τ.p else Glue σ.p τ.p (Touch σ.A τ.A)) / 2
  · simp only [acc, Col.ext_iff, ite_and]; /-> ⊢ (if k = 0 then … else if k = 1 then if σ.p = τ.p then if σ.A = τ.A then 1 else 0 else 0 else if k = 2 then if σ.A = τ.A then ↑(joined σ.p τ.p) else 0 else ↑(Glue σ.p τ.p (Touch σ.A τ.A)) / 2) = ↑(if k = 0 then 2 * if Follows σ.p τ.p (Touch σ.A τ.A) then 1 else 0 else …) / 2 -/ split_ifs <;> simp

lemma Accepts.path {t u v : ℕ} (h : Accepts t u v) : Path u ∧ Path v := by
  rw [Accepts] at h
  --> h : t < nn ∧ ca t = u % 16 ∧ cb t = v % 16 ∧ (u + v ≠ 0 → Accepts (nx t (u / 16 % 16) (v / 16 % 16)) (u / 16) (v / 16))
  by_cases h0 : u + v = 0
  --> h0 : u + v = 0
  · simp_all [Path.zero]
  --> h0 : ¬u + v = 0
  have h1 := h.2.2.2 h0
  --> h1 : Accepts (nx t (u / 16 % 16) (v / 16 % 16)) (u / 16) (v / 16)
  have := (Accepts.eq_1 .. ▸ h1).1
  --> this : nx t (u / 16 % 16) (v / 16 % 16) < nn
  have := h_moves t (by omega) (u / 16 % 16) (by omega) (v / 16 % 16) (by omega)
  --> this : nx t (u / 16 % 16) (v / 16 % 16) = nn ∨ t < nn ∧ … ∧ ca (nx t (u / 16 % 16) (v / 16 % 16)) = u / 16 % 16 ∧ cb (nx t (u / 16 % 16) (v / 16 % 16)) = v / 16 % 16 ∧ kind (nx t (u / 16 % 16) (v / 16 % 16)) = kind t ∧ edge (ca t) (u / 16 % 16) = 1 ∧ edge (cb t) (v / 16 % 16) = 1 ∧ ca t + cb t ≠ 0
  rw [h.2.1, h.2.2.1] at this
  --> this : … ∨ t < nn ∧ … ∧ … ∧ … ∧ … ∧ edge (u % 16) (u / 16 % 16) = 1 ∧ edge (v % 16) (v / 16 % 16) = 1 ∧ u % 16 + v % 16 ≠ 0
  have ih := h1.path
  --> ih : Path (u / 16) ∧ Path (v / 16)
  exact ⟨ih.1.step (by omega), ih.2.step (by omega)⟩
termination_by u + v

lemma yes_words {k u v : ℕ} (hk : k < 4) (h : yes (start k) u v ≠ 0) :
    (∃ p : State × ℕ, p.1.word p.2 = u) ∧ ∃ p : State × ℕ, p.1.word p.2 = v := by
  replace h : Accepts (start k) u v := by simpa [yes] using h
  obtain ⟨-, hu, hv, -⟩ := (Accepts.eq_1 ..).mp h
  --> hu : ca (start k) = u % 16;  hv : cb (start k) = v % 16
  simp only [h_starts k hk] at hu hv
  --> hu : 15 = u % 16;  hv : 15 = v % 16
  exact ⟨h.path.1.word hu.symm, h.path.2.word hv.symm⟩

lemma acc_nonneg (k : ℕ) (σ τ : Col) : 0 ≤ acc k σ τ := by unfold acc; /-> ⊢ 0 ≤ if k = 0 then if Follows σ.p τ.p (Touch σ.A τ.A) then 1 else 0 else if k = 1 then if σ = τ then 1 else 0 else if k = 2 then if σ.A = τ.A then ↑(joined σ.p τ.p) else 0 else ↑(Glue σ.p τ.p (Touch σ.A τ.A)) / 2 -/ positivity

lemma acc_sh (k : ℕ) (σ τ : Col) (y : ℤ) : acc k (σ.sh y) (τ.sh y) = acc k σ τ := by
  have h1 : Touch (σ.sh y).A (τ.sh y).A = Touch σ.A τ.A := by
    ext a b; simp only [Touch, Col.idx_sh]; /-> a b : ℕ  ⊢ (∃ y_1, idx σ.A (y_1 - y) = 2 * a + 1 ∧ idx τ.A (y_1 - y) = 2 * b + 1) ↔ ∃ y, idx σ.A y = 2 * a + 1 ∧ idx τ.A y = 2 * b + 1 -/ exact ⟨fun ⟨_, h⟩ => ⟨_, h⟩, fun ⟨z, h⟩ => ⟨z + y, by simpa⟩⟩
  have h2 : (σ.sh y).A = (τ.sh y).A ↔ σ.A = τ.A :=
    ⟨fun h => shape_ext fun r => by simpa using congrArg (idx · (r + y)) h, fun h => shape_ext (by simp [h])⟩
  simp only [acc, Col.ext_iff, h1, h2, Col.sh_p]

lemma acc_meet {k : ℕ} {σ τ : Col} (h : ∀ y ∈ σ.A, y ∉ τ.A) : acc k σ τ = 0 := by
  simp only [mem_idx] at h
  --> h : ∀ (y : ℤ), idx σ.A y % 2 = 1 → ¬idx τ.A y % 2 = 1
  have pos := (h_pat_ends _ σ.hp).1
  --> pos : 0 < nruns σ.p
  have h1 : ¬Alive σ.p (Touch σ.A τ.A) := fun ha => by
    --> ha : Alive σ.p (Touch σ.A τ.A)  ⊢ False
    obtain ⟨j, a, -, y, hy⟩ := ha 0 pos
    --> j a : ℕ;  y : ℤ;  hy : idx σ.A y = 2 * j + 1 ∧ idx τ.A y = 2 * a + 1
    have := h y; /-> this : idx σ.A y % 2 = 1 → ¬idx τ.A y % 2 = 1 -/ omega
  have h2 : σ.A ≠ τ.A := fun e => by
    --> e : σ.A = τ.A  ⊢ False
    obtain ⟨r, hr⟩ := idx_surj σ.A (i := 0) (by rw [σ.hA]; /-> ⊢ 0 < 2 * nruns σ.p -/ omega)
    --> r : ℤ;  hr : idx σ.A r = 0 ∧ idx σ.A (r + 1) = 0 + 1
    have := h (r + 1); rw [← e] at this; /-> this : idx σ.A (r + 1) % 2 = 1 → ¬idx σ.A (r + 1) % 2 = 1 -/ omega
  simp [acc, Glue, Follows, h1, h2, Col.ext_iff]

def ker (k : ℕ) (s t : State) : ℝ := ∑' y, acc k s.1 (t.1.sh y)

lemma ker_nonneg (k : ℕ) (s t : State) : 0 ≤ ker k s t := tsum_nonneg fun _ => acc_nonneg ..

lemma hasSum_ker (k : ℕ) (s t : State) : HasSum (fun y => acc k s.1 (t.1.sh y)) (ker k s t) :=
  (summable_of_ne_finset_zero (s := image₂ (· - ·) s.1.A t.1.A) fun y hy => acc_meet fun z h1 h2 =>
    hy (mem_image₂.2 ⟨z, h1, _, (Col.mem_sh ..).1 h2, by ring⟩)).hasSum

lemma hasSum_yes {k : ℕ} (hk : k < 4) (s t : State) :
    HasSum (fun d : ℕ × ℕ => yes (start k) (s.word d.1) (t.word d.2)) (ker k s t) := by
  rw [← Function.Injective.hasSum_iff (g := fun y : ℤ => ((-y).toNat, y.toNat)) (fun a b h => by simp at h; /-> a b : ℤ;  h : (-a).toNat = (-b).toNat ∧ a.toNat = b.toNat  ⊢ a = b -/ omega)]
  --> ⊢ HasSum ((fun d => yes (start k) (s.word d.1) (t.word d.2)) ∘ fun y => ((-y).toNat, y.toNat)) (ker k s t)
  · refine (hasSum_ker k s t).congr_fun fun y => ?_
    --> y : ℤ  ⊢ … y = acc k (↑s) ((↑t).sh y)
    rw [← yes_start s.1 (t.1.sh y) hk (r := -1 - (-y).toNat), Col.enc_sh, show -1 - (-y).toNat - y = -1 - y.toNat by omega]
    --> ⊢ … = yes (start k) ((↑s).enc (-1 - ↑(-y).toNat)) ((↑t).enc (-1 - ↑y.toNat))
    · rfl
    --> ⊢ idx (↑s).A (-1 - ↑(-y).toNat) = 0
    all_goals simp only [Col.idx_sh, ne_eq, Nat.add_eq_zero_iff, State.idx_zero]; omega
  --> ⊢ ∀ x ∉ Set.range fun y => ((-y).toNat, y.toNat), yes (start k) (s.word x.1) (t.word x.2) = 0
  · rintro ⟨d, e⟩ h
    --> d e : ℕ;  h : (d, e) ∉ Set.range fun y => ((-y).toNat, y.toNat)
    --> ⊢ yes (start k) (s.word (d, e).1) (t.word (d, e).2) = 0
    obtain ⟨⟨d, rfl⟩, e, rfl⟩ : (∃ n, d = n + 1) ∧ ∃ n, e = n + 1 := by
      have := not_exists.1 h (e - d)
      --> this : ¬(fun y => ((-y).toNat, y.toNat)) (↑e - ↑d) = (d, e)
      simp only [Nat.exists_eq_add_one, Prod.mk.injEq] at this ⊢; /-> this : ¬((-(↑e - ↑d)).toNat = d ∧ (↑e - ↑d).toNat = e)  ⊢ 0 < d ∧ 0 < e -/ omega
    --> ⊢ yes (start k) (s.word (d + 1, e + 1).1) (t.word (d + 1, e + 1).2) = 0
    have := (h_nodes _ (start_lt hk)).2.2.2.2.2
    --> this : nx (start k) (ca (start k)) (cb (start k)) = if (ca (start k) + cb (start k)) % 30 = 0 then nn else start k
    simp [h_starts k hk] at this
    --> this : nx (start k) 15 15 = nn
    rw [yes, Accepts, Accepts]
    simp [State.word_ne, this]

def Padded (f : ℕ → ℝ) : Prop := ∀ (s : State) d, f (s.word d) = f (s.word 0)

lemma hasSum_both {k : ℕ} (hk : k < 4) {f g : ℕ → ℝ} (hf : Padded f) (hg : Padded g) {J : ℝ}
    (h : HasSum (fun p : ℕ × ℕ => f p.1 * yes (start k) p.1 p.2 * g p.2) J) :
    HasSum (fun p : State × State => f (p.1.word 0) * ker k p.1 p.2 * g (p.2.word 0)) J := by
  rw [← (word_inj.prodMap word_inj).hasSum_iff, ← (Equiv.prodProdProdComm ..).hasSum_iff] at h
  --> h : HasSum ((… ∘ Prod.map (fun p => p.1.word p.2) fun p => p.1.word p.2) ∘ ⇑(Equiv.prodProdProdComm State State ℕ ℕ)) J
  · exact h.prod_fiberwise fun p => (((hasSum_yes hk p.1 p.2).mul_left _).mul_right _).congr_fun fun d => by
      --> p : State × State;  d : ℕ × ℕ
      --> ⊢ (((fun p => f p.1 * yes (start k) p.1 p.2 * g p.2) ∘ Prod.map (fun p => p.1.word p.2) fun p => p.1.word p.2) ∘ ⇑(Equiv.prodProdProdComm State State ℕ ℕ)) (p, d) = f (p.1.word 0) * yes (start k) (p.1.word d.1) (p.2.word d.2) * g (p.2.word 0)
      rw [← hf _ d.1, ← hg _ d.2]; /-> ⊢ … = f (p.1.word d.1) * … * g (p.2.word d.2) -/ rfl
  --> ⊢ ∀ x ∉ Set.range (Prod.map (fun p => p.1.word p.2) fun p => p.1.word p.2), f x.1 * yes (start k) x.1 x.2 * g x.2 = 0
  · intro p hp
    --> p : ℕ × ℕ;  hp : p ∉ Set.range (Prod.map (fun p => p.1.word p.2) fun p => p.1.word p.2)
    --> ⊢ f p.1 * yes (start k) p.1 p.2 * g p.2 = 0
    by_contra! h0
    --> h0 : f p.1 * yes (start k) p.1 p.2 * g p.2 ≠ 0  ⊢ False
    exact hp (by rw [Set.range_prodMap]; /-> ⊢ p ∈ (Set.range fun p => p.1.word p.2) ×ˢ Set.range fun p => p.1.word p.2 -/ exact yes_words hk fun h => by simp [h] at h0)

lemma hasSum_left {k : ℕ} (hk : k < 4) {f : ℕ → ℝ} (hf : Padded f) (t : State) {J : ℝ}
    (h : HasSum (fun p : ℕ × ℕ => f p.1 * yes (start k) p.1 (t.word p.2)) J) :
    HasSum (fun s : State => f (s.word 0) * ker k s t) J := by
  rw [← (word_inj.prodMap Function.injective_id).hasSum_iff, ← (Equiv.prodAssoc ..).symm.hasSum_iff] at h
  --> h : HasSum ((… ∘ Prod.map (fun p => p.1.word p.2) id) ∘ ⇑(Equiv.prodAssoc State ℕ ℕ).symm) J
  · exact h.prod_fiberwise fun s => ((hasSum_yes hk s t).mul_left _).congr_fun fun d => by rw [← hf _ d.1]; /-> s : State;  d : ℕ × ℕ  ⊢ (((fun p => f p.1 * yes (start k) p.1 (t.word p.2)) ∘ Prod.map (fun p => p.1.word p.2) id) ∘ ⇑(Equiv.prodAssoc State ℕ ℕ).symm) (s, d) = f (s.word d.1) * yes (start k) (s.word d.1) (t.word d.2) -/ rfl
  --> ⊢ ∀ x ∉ Set.range (Prod.map (fun p => p.1.word p.2) id), f x.1 * yes (start k) x.1 (t.word x.2) = 0
  · intro p hp
    --> p : ℕ × ℕ;  hp : p ∉ Set.range (Prod.map (fun p => p.1.word p.2) id)
    --> ⊢ f p.1 * yes (start k) p.1 (t.word p.2) = 0
    by_contra! h0
    --> h0 : f p.1 * yes (start k) p.1 (t.word p.2) ≠ 0  ⊢ False
    exact hp (by rw [Set.range_prodMap]; /-> ⊢ p ∈ (Set.range fun p => p.1.word p.2) ×ˢ Set.range id -/ exact ⟨(yes_words hk (right_ne_zero_of_mul h0)).1, by simp⟩)

lemma sh_eq {s t : State} {y : ℤ} (h : s.1.A = (t.1.sh y).A) : y = 0 := by
  have e (r : ℤ) := congrArg (idx · r = 0) h
  --> e : ∀ (r : ℤ), (idx (↑s).A r = 0) = (idx ((↑t).sh y).A r = 0)
  simp only [Col.idx_sh, State.idx_zero, eq_iff_iff] at e
  --> e : ∀ (r : ℤ), r < 0 ↔ r - y < 0
  have := e 0; have := e y; /-> this✝ : 0 < 0 ↔ 0 - y < 0;  this : y < 0 ↔ y - y < 0 -/ omega

lemma ker_one (s t : State) : ker 1 s t = if s = t then 1 else 0 := by
  rw [ker, tsum_eq_single 0 fun y hy => by simp [acc, Col.ext_iff, mt sh_eq hy], Col.sh_zero]
  --> ⊢ acc 1 ↑s ↑t = if s = t then 1 else 0
  rw [acc, if_neg one_ne_zero, if_pos rfl]
  --> ⊢ (if ↑s = ↑t then 1 else 0) = if s = t then 1 else 0
  exact if_congr Subtype.ext_iff.symm rfl rfl

lemma ker_two (s t : State) : ker 2 s t = if s.1.A = t.1.A then (joined s.1.p t.1.p : ℝ) else 0 := by
  rw [ker, tsum_eq_single 0 fun y hy => by simp [acc, mt sh_eq hy]]; /-> ⊢ acc 2 (↑s) ((↑t).sh 0) = if (↑s).A = (↑t).A then ↑(joined (↑s).p (↑t).p) else 0 -/ simp [acc]

lemma ker_symm (s t : State) : ker 3 s t = ker 3 t s := by
  rw [ker, ← (Equiv.neg ℤ).tsum_eq]
  --> ⊢ ∑' (c : ℤ), acc 3 (↑s) ((↑t).sh ((Equiv.neg ℤ) c)) = ker 3 t s
  exact tsum_congr fun y => by rw [(leaf_facts ..).1, ← acc_sh _ _ _ y]; /-> y : ℤ  ⊢ acc 3 (((↑t).sh ((Equiv.neg ℤ) y)).sh y) ((↑s).sh y) = acc 3 (↑t) ((↑s).sh y) -/ simp

def Col.mass (σ : Col) : ℝ := mu2 σ.p / 2 / growth ^ #σ.A
def TT (s t : State) : ℝ := ker 0 s t * t.1.mass
def NN (s t : State) : ℝ := ker 2 s t * growth ^ #t.1.A

lemma growth_pos : 0 < growth := one_pos.trans_le h_basic.2.2.2.2.2

lemma hasSum_TN (s v : State) : HasSum (fun u => TT s u * NN u v) (ker 3 s v) := by
  let e (r : ({r ∈ range npat | nruns r = nruns v.1.p} : Finset ℕ)) : State :=
    ⟨⟨r, v.1.A, mem_range.1 (mem_filter.1 r.2).1, v.1.hA.trans (mem_filter.1 r.2).2.symm⟩, v.2⟩
  rw [← Function.Injective.hasSum_iff (g := e) fun a b h => Subtype.ext (congrArg (·.1.p) h)]
  --> ⊢ HasSum ((fun u => TT s u * NN u v) ∘ e) (ker 3 s v)
  · convert hasSum_fintype (L := .unconditional _) ((fun u => TT s u * NN u v) ∘ e)
    --> ⊢ ker 3 s v = ∑ b, ((fun u => TT s u * NN u v) ∘ e) b
    refine (hasSum_ker 3 s v).unique ((hasSum_sum fun r _ => ((hasSum_ker 0 s (e r)).mul_right _).mul_right _).congr_fun fun y => ?_)
    --> y : ℤ  ⊢ acc 3 (↑s) ((↑v).sh y) = ∑ i, acc 0 (↑s) ((↑(e i)).sh y) * (↑(e i)).mass * NN (e i) v
    change ((Glue _ v.1.p _ : ℕ) : ℝ) / 2 = _
    --> ⊢ ↑(Glue (↑s).p (↑v).p (Touch (↑s).A ((↑v).sh y).A)) / 2 = …
    rw [Glue, ← sum_filter_of_ne (p := fun r => nruns r = nruns v.1.p), ← sum_coe_sort, Nat.cast_sum, sum_div]
    --> ⊢ ∑ i, ↑((mu2 ↑i * if Follows (↑s).p (↑i) (Touch (↑s).A ((↑v).sh y).A) then 1 else 0) * joined (↑i) (↑v).p) / 2 = …
    · refine sum_congr rfl fun r _ => ?_
      --> r : ↥({x ∈ range npat | nruns x = nruns (↑v).p});  x✝ : r ∈ univ
      --> ⊢ ↑((mu2 ↑r * if Follows (↑s).p (↑r) (Touch (↑s).A ((↑v).sh y).A) then 1 else 0) * joined (↑r) (↑v).p) / 2 = acc 0 (↑s) ((↑(e r)).sh y) * (↑(e r)).mass * NN (e r) v
      have : ((e r).1.sh y).A = (v.1.sh y).A := shape_ext (by simp [e])
      have := growth_pos
      --> this : 0 < growth
      simp only [acc, if_true, NN, ker_two, Col.mass, *]
      --> ⊢ … = (if Follows (↑s).p ((↑(e r)).sh y).p (Touch (↑s).A ((↑v).sh y).A) then 1 else 0) * (↑(mu2 (↑(e r)).p) / 2 / growth ^ #(↑(e r)).A) * ((if (↑(e r)).A = (↑v).A then ↑(joined (↑(e r)).p (↑v).p) else 0) * growth ^ #(↑v).A)
      simp only [e, Col.sh_p, if_true]
      --> ⊢ … = (if Follows (↑s).p (↑r) (Touch (↑s).A ((↑v).sh y).A) then 1 else 0) * (↑(mu2 ↑r) / 2 / growth ^ #(↑v).A) * (↑(joined (↑r) (↑v).p) * growth ^ #(↑v).A)
      split_ifs with h <;> simp [h]; /-> h : Follows (↑s).p (↑r) (Touch (↑s).A ((↑v).sh y).A)  ⊢ ↑(mu2 ↑r) * ↑(joined (↑r) (↑v).p) / 2 = ↑(mu2 ↑r) / 2 / growth ^ #(↑v).A * … -/ field_simp
    --> ⊢ ∀ x ∈ range npat, (mu2 x * if Follows (↑s).p x (Touch (↑s).A ((↑v).sh y).A) then 1 else 0) * joined x (↑v).p ≠ 0 → nruns x = nruns (↑v).p
    · exact fun r hr h => (h_pat_pair r (mem_range.1 hr) _ v.1.hp).2.2.resolve_left (right_ne_zero_of_mul h)
  --> ⊢ ∀ x ∉ Set.range e, TT s x * NN x v = 0
  · intro u hu
    --> u : State;  hu : u ∉ Set.range e  ⊢ TT s u * NN u v = 0
    rw [NN, ker_two, if_neg fun h => hu ⟨⟨u.1.p, by simp [u.1.hp, ← Col.hA, h]⟩, Subtype.ext (Col.ext rfl h.symm)⟩]
    --> ⊢ TT s u * (0 * growth ^ #(↑v).A) = 0
    simp

end Poly

end
end

section -- P.Renewal


/-! The weight `φ` of first returns to `o`, from an approximate eigenvector, with an error of second order. -/
open scoped ENNReal Classical
open ENNReal (ofReal)
noncomputable section
namespace Renewal
variable {S : Type}

def app (A : S → S → ℝ≥0∞) (f : S → ℝ≥0∞) (s : S) : ℝ≥0∞ := ∑' u, A s u * f u

lemma tsum_mul_app (a : S → ℝ≥0∞) (B : S → S → ℝ≥0∞) (f : S → ℝ≥0∞) :
    ∑' u, a u * app B f u = ∑' v, (∑' u, a u * B u v) * f v := by
  simp only [app, ← ENNReal.tsum_mul_left, ← ENNReal.tsum_mul_right, mul_assoc]
  --> ⊢ ∑' (u : S) (i : S), a u * (B u i * f i) = ∑' (v : S) (i : S), a i * (B i v * f v)
  exact ENNReal.tsum_comm

def ret (T : S → S → ℝ≥0∞) (o : S) (m : ℕ) : S → ℝ≥0∞ := (app T)^[m] fun s => if s = o then 1 else 0

lemma ret_succ (T : S → S → ℝ≥0∞) (o : S) (m : ℕ) : ret T o (m + 1) = app T (ret T o m) :=
  Function.iterate_succ_apply' ..

structure Chain (S : Type) where
  T : S → S → ℝ≥0∞
  N : S → S → ℝ≥0∞
  o : S
  N_symm : ∀ s u, N s u = N u s
  N_o : ∀ s, s ≠ o → N o s = 0
  G_symm : ∀ s v, ∑' u, T s u * N u v = ∑' u, T v u * N u s

namespace Chain
variable (c : Chain S)

def χ (s : S) : ℝ≥0∞ := if s = c.o then 0 else 1

def Km : ℕ → S → S → ℝ≥0∞
  | 0, s, v => c.χ s * c.N s v
  | m + 1, s, v => ∑' u, c.χ s * c.T s u * Km m u v

def K (s v : S) : ℝ≥0∞ := ∑' m, c.Km m s v

lemma χ_N (s v : S) : c.χ s * c.N s v = c.χ v * c.N s v := by
  by_cases h : s = c.o <;> by_cases h' : v = c.o <;> simp [χ, h, h', c.N_o, c.N_symm s]

lemma Km_succ' (m : ℕ) (s v : S) : c.Km (m + 1) s v = ∑' u, c.χ v * c.T v u * c.Km m s u := by
  induction m generalizing s v with
  | zero =>
    --> ⊢ c.Km (0 + 1) s v = ∑' (u : S), c.χ v * c.T v u * c.Km 0 s u
    have (s v : S) : ∑' u, c.χ s * c.T s u * (c.χ v * c.N u v) = c.χ s * c.χ v * ∑' u, c.T s u * c.N u v := by
      rw [← ENNReal.tsum_mul_left]; /-> ⊢ ∑' (u : S), c.χ s * c.T s u * (c.χ v * c.N u v) = ∑' (i : S), c.χ s * c.χ v * (c.T s i * c.N i v) -/ exact tsum_congr fun _ => by ring
    simp only [Km, c.χ_N _ v, c.N_symm s, this, c.G_symm s v, mul_comm (c.χ s) (c.χ v)]
  | succ m ih =>
    --> ih : ∀ (s v : S), c.Km (m + 1) s v = ∑' (u : S), c.χ v * c.T v u * c.Km m s u
    --> ⊢ c.Km (m + 1 + 1) s v = ∑' (u : S), c.χ v * c.T v u * c.Km (m + 1) s u
    conv_lhs => rw [Km]; simp only [ih]
    --> ⊢ ∑' (u : S), c.χ s * c.T s u * ∑' (u_1 : S), c.χ v * c.T v u_1 * c.Km m u u_1 = …
    simp only [Km, ← ENNReal.tsum_mul_left]
    --> ⊢ ∑' (u : S) (i : S), c.χ s * c.T s u * (c.χ v * c.T v i * c.Km m u i) = ∑' (u : S) (i : S), c.χ v * c.T v u * (c.χ s * c.T s i * c.Km m i u)
    rw [ENNReal.tsum_comm]
    --> ⊢ ∑' (b : S) (a : S), c.χ s * c.T s a * (c.χ v * c.T v b * c.Km m a b) = …
    exact tsum_congr fun _ => tsum_congr fun _ => by ring

lemma K_symm (s v : S) : c.K s v = c.K v s := by
  refine tsum_congr fun m => ?_
  --> m : ℕ  ⊢ c.Km m s v = c.Km m v s
  induction m generalizing s v with
  --> ⊢ c.Km 0 s v = c.Km 0 v s
  | zero => rw [Km, Km, χ_N, c.N_symm]
  --> ih : ∀ (s v : S), c.Km m s v = c.Km m v s  ⊢ c.Km (m + 1) s v = c.Km (m + 1) v s
  | succ m ih => rw [Km_succ', Km]; /-> ⊢ ∑' (u : S), c.χ v * c.T v u * c.Km m s u = ∑' (u : S), c.χ v * c.T v u * c.Km m u s -/ simp only [ih s]

lemma K_eq (s v : S) : c.K s v = c.χ s * (c.N s v + ∑' u, c.T s u * c.K u v) := by
  rw [K, tsum_eq_zero_add' ENNReal.summable]
  --> ⊢ c.Km 0 s v + ∑' (b : ℕ), c.Km (b + 1) s v = c.χ s * (c.N s v + ∑' (u : S), c.T s u * c.K u v)
  simp only [Km, K, mul_add, ← ENNReal.tsum_mul_left, mul_assoc]
  --> ⊢ c.χ s * c.N s v + ∑' (b : ℕ) (u : S), c.χ s * (c.T s u * c.Km b u v) = c.χ s * c.N s v + ∑' (i : S) (i_1 : ℕ), c.χ s * (c.T s i * c.Km i_1 i v)
  rw [ENNReal.tsum_comm]

lemma K_o (v : S) : c.K c.o v = 0 := by rw [K_eq]; /-> ⊢ c.χ c.o * (c.N c.o v + ∑' (u : S), c.T c.o u * c.K u v) = 0 -/ simp [χ]

lemma K_le {f y : S → ℝ≥0∞} (h : ∀ s, s ≠ c.o → app c.N f s + app c.T y s ≤ y s) (s : S) : app c.K f s ≤ y s := by
  simp only [app, K, ← ENNReal.tsum_mul_right]
  --> ⊢ ∑' (u : S) (i : ℕ), c.Km i s u * f u ≤ y s
  rw [ENNReal.tsum_comm]
  --> ⊢ ∑' (b : ℕ) (a : S), c.Km b s a * f a ≤ y s
  refine ENNReal.tsum_le_of_sum_range_le fun n => ?_
  --> n : ℕ  ⊢ ∑ i ∈ Finset.range n, ∑' (a : S), c.Km i s a * f a ≤ y s
  induction n generalizing s with
  --> ⊢ ∑ i ∈ Finset.range 0, ∑' (a : S), c.Km i s a * f a ≤ y s
  | zero => simp
  | succ n ih =>
    --> ih : ∀ (s : S), ∑ i ∈ Finset.range n, ∑' (a : S), c.Km i s a * f a ≤ y s
    --> ⊢ ∑ i ∈ Finset.range (n + 1), ∑' (a : S), c.Km i s a * f a ≤ y s
    by_cases hs : s = c.o
    --> hs : s = c.o
    · simp [Finset.sum_range_succ', Km, χ, hs]
    --> hs : ¬s = c.o
    refine le_trans ?_ (h s hs)
    --> ⊢ ∑ i ∈ Finset.range (n + 1), ∑' (a : S), c.Km i s a * f a ≤ app c.N f s + app c.T y s
    simp only [Finset.sum_range_succ', Km, χ, hs, if_false, one_mul, ← tsum_mul_app]
    --> ⊢ ∑ x ∈ Finset.range n, ∑' (u : S), c.T s u * app (c.Km x) f u + ∑' (a : S), c.N s a * f a ≤ app c.N f s + app c.T y s
    rw [add_comm, ← Summable.tsum_finsetSum fun _ _ => ENNReal.summable]
    --> ⊢ ∑' (a : S), c.N s a * f a + ∑' (b : S), ∑ i ∈ Finset.range n, c.T s b * app (c.Km i) f b ≤ app c.N f s + app c.T y s
    simp only [← Finset.mul_sum, app]
    --> ⊢ ∑' (a : S), c.N s a * f a + ∑' (b : S), c.T s b * ∑ i ∈ Finset.range n, ∑' (u : S), c.Km i b u * f u ≤ ∑' (a : S), c.N s a * f a + ∑' (u : S), c.T s u * y u
    gcongr with u
    --> u : S  ⊢ ∑ i ∈ Finset.range n, ∑' (u_1 : S), c.Km i u u_1 * f u_1 ≤ y u
    exact ih u

lemma K_super {U σ : S → ℝ≥0∞} (h : ∀ s, s ≠ c.o → ∑' u, U u * c.T u s + σ s ≤ U s) (s : S) :
    app c.K σ s ≤ app c.N U s := by
  have hχ (u : S) : c.χ u * U u ≤ U u := by unfold χ; /-> ⊢ (if u = c.o then 0 else 1) * U u ≤ U u -/ split_ifs <;> simp
  refine (c.K_le (y := app c.N fun u => c.χ u * U u) (fun s hs => ?_) s).trans
    (ENNReal.tsum_le_tsum fun u => by gcongr; /-> u : S  ⊢ (fun u => c.χ u * U u) u ≤ U u -/ exact hχ u)
  --> hs : s ≠ c.o
  --> ⊢ app c.N σ s + app c.T (app c.N fun u => c.χ u * U u) s ≤ app c.N (fun u => c.χ u * U u) s
  have : app c.T (app c.N fun u => c.χ u * U u) s = ∑' v, c.N s v * ∑' u, c.χ u * U u * c.T u v := by
    rw [app, tsum_mul_app]
    --> ⊢ ∑' (v : S), (∑' (u : S), c.T s u * c.N u v) * (c.χ v * U v) = …
    simp only [c.G_symm s, ← ENNReal.tsum_mul_left, ← ENNReal.tsum_mul_right, c.N_symm s]
    --> ⊢ ∑' (v : S) (i : S), c.T v i * c.N i s * (c.χ v * U v) = ∑' (v : S) (i : S), c.N v s * (c.χ i * U i * c.T i v)
    rw [ENNReal.tsum_comm]
    --> ⊢ ∑' (b : S) (a : S), c.T a b * c.N b s * (c.χ a * U a) = ∑' (v : S) (i : S), c.N v s * (c.χ i * U i * c.T i v)
    exact tsum_congr fun _ => tsum_congr fun _ => by ring
  rw [this, app, ← ENNReal.tsum_add]
  --> ⊢ ∑' (a : S), (c.N s a * σ a + c.N s a * ∑' (u : S), c.χ u * U u * c.T u a) ≤ app c.N (fun u => c.χ u * U u) s
  refine ENNReal.tsum_le_tsum fun v => ?_
  --> v : S
  --> ⊢ c.N s v * σ v + c.N s v * ∑' (u : S), c.χ u * U u * c.T u v ≤ c.N s v * (fun u => c.χ u * U u) v
  by_cases hv : v = c.o
  --> hv : v = c.o
  · simp [hv, c.N_symm s, c.N_o s hs]
  --> hv : ¬v = c.o
  beta_reduce
  --> ⊢ c.N s v * σ v + c.N s v * ∑' (u : S), c.χ u * U u * c.T u v ≤ c.N s v * (c.χ v * U v)
  rw [← mul_add, χ, if_neg hv, one_mul, add_comm]
  --> ⊢ c.N s v * (∑' (u : S), c.χ u * U u * c.T u v + σ v) ≤ c.N s v * U v
  gcongr
  --> ⊢ ∑' (u : S), c.χ u * U u * c.T u v + σ v ≤ U v
  refine le_trans ?_ (h v hv)
  --> ⊢ ∑' (u : S), c.χ u * U u * c.T u v + σ v ≤ ∑' (u : S), U u * c.T u v + σ v
  gcongr with u
  --> u : S  ⊢ c.χ u * U u ≤ U u
  exact hχ u

/-- First passages to `o`, times `N o o`. -/
def hit (s : S) : ℝ≥0∞ := (if s = c.o then c.N c.o c.o else 0) + app c.K (c.T c.o) s

lemma N_T (s : S) : app c.N (c.T c.o) s = c.T s c.o * c.N c.o c.o := by
  simp only [app, mul_comm (c.N s _)]
  --> ⊢ ∑' (u : S), c.T c.o u * c.N s u = c.T s c.o * c.N c.o c.o
  simp only [c.N_symm s, c.G_symm c.o s]
  --> ⊢ ∑' (u : S), c.T s u * c.N u c.o = c.T s c.o * c.N c.o c.o
  exact tsum_eq_single _ fun u hu => by simp [c.N_symm u, c.N_o u hu]

lemma T_hit' (s : S) : app c.T c.hit s = c.T s c.o * c.N c.o c.o + app c.T (app c.K (c.T c.o)) s := by
  rw [app, app]; /-> ⊢ ∑' (u : S), c.T s u * c.hit u = c.T s c.o * c.N c.o c.o + ∑' (u : S), c.T s u * app c.K (c.T c.o) u -/ simp [hit, mul_add, ENNReal.tsum_add]

lemma T_hit {s : S} (hs : s ≠ c.o) : app c.T c.hit s = c.hit s := by
  rw [T_hit', ← N_T, app, app, tsum_mul_app]
  --> ⊢ ∑' (u : S), c.N s u * c.T c.o u + ∑' (v : S), (∑' (u : S), c.T s u * c.K u v) * c.T c.o v = c.hit s
  simp [hit, hs, app, c.K_eq s, χ, add_mul, ENNReal.tsum_add]

lemma ret_le {φ : ℝ≥0∞} (h : app c.T c.hit c.o = φ * c.N c.o c.o) (m : ℕ) :
    ret c.T c.o m c.o * c.N c.o c.o ≤ max 1 φ ^ m * c.N c.o c.o := by
  have ho : c.hit c.o = c.N c.o c.o := by simp [hit, app, K_o]
  suffices ∀ s, ret c.T c.o m s * c.N c.o c.o ≤ max 1 φ ^ m * c.hit s by simpa [ho] using this c.o
  induction m with
  --> ⊢ ∀ (s : S), ret c.T c.o 0 s * c.N c.o c.o ≤ max 1 φ ^ 0 * c.hit s
  | zero => intro s; /-> s : S -/ by_cases hs : s = c.o <;> simp [ret, hs, ho]
  | succ m ih =>
    --> ih : ∀ (s : S), ret c.T c.o m s * c.N c.o c.o ≤ max 1 φ ^ m * c.hit s
    --> ⊢ ∀ (s : S), ret c.T c.o (m + 1) s * c.N c.o c.o ≤ max 1 φ ^ (m + 1) * c.hit s
    intro s
    --> s : S
    calc _ ≤ max 1 φ ^ m * app c.T c.hit s := by
          simp only [ret_succ, app, ← ENNReal.tsum_mul_left, ← ENNReal.tsum_mul_right, mul_assoc, mul_left_comm (_ ^ m)]
          --> ⊢ ∑' (i : S), c.T s i * (ret c.T c.o m i * c.N c.o c.o) ≤ ∑' (i : S), c.T s i * (max 1 φ ^ m * c.hit i)
          gcongr 2 with u
          --> u : S  ⊢ ret c.T c.o m u * c.N c.o c.o ≤ max 1 φ ^ m * c.hit u
          exact ih u
      _ ≤ _ := by
          rw [pow_succ, mul_assoc]
          --> ⊢ max 1 φ ^ m * app c.T c.hit s ≤ max 1 φ ^ m * (max 1 φ * c.hit s)
          gcongr
          --> ⊢ app c.T c.hit s ≤ max 1 φ * c.hit s
          by_cases hs : s = c.o
          --> hs : s = c.o
          · rw [hs, h, ho]; gcongr; /-> ⊢ φ ≤ max 1 φ -/ simp
          --> hs : ¬s = c.o
          · rw [c.T_hit hs]; /-> ⊢ c.hit s ≤ max 1 φ * c.hit s -/ exact le_mul_of_one_le_left' (by simp)

lemma lt_one {φ : ℝ≥0∞} (h : app c.T c.hit c.o = φ * c.N c.o c.o) (h0 : c.N c.o c.o ≠ 0) (h1 : c.N c.o c.o ≠ ⊤)
    (hf : ∑' m, ret c.T c.o m c.o ≠ ⊤) : φ < 1 := by
  set g := fun s => ∑' m, ret c.T c.o m s with hg
  have eq (s : S) : g s = (if s = c.o then 1 else 0) + app c.T g s := by
    simp only [hg]
    --> ⊢ ∑' (m : ℕ), ret c.T c.o m s = (if s = c.o then 1 else 0) + app c.T (fun s => ∑' (m : ℕ), ret c.T c.o m s) s
    rw [tsum_eq_zero_add' ENNReal.summable]
    --> ⊢ ret c.T c.o 0 s + ∑' (b : ℕ), ret c.T c.o (b + 1) s = …
    simp only [ret_succ, app, ← ENNReal.tsum_mul_left]
    --> ⊢ ret c.T c.o 0 s + ∑' (b : ℕ) (u : S), c.T s u * ret c.T c.o b u = (if s = c.o then 1 else 0) + ∑' (u : S) (i : ℕ), c.T s u * ret c.T c.o i u
    rw [ENNReal.tsum_comm]; /-> ⊢ ret c.T c.o 0 s + ∑' (b : S) (a : ℕ), c.T s b * ret c.T c.o a b = … -/ rfl
  have g0 : g c.o ≠ 0 := by rw [eq]; /-> ⊢ (if c.o = c.o then 1 else 0) + app c.T g c.o ≠ 0 -/ simp
  set k := c.N c.o c.o / g c.o
  have hk : k * g c.o = c.N c.o c.o := ENNReal.div_mul_cancel g0 hf
  have split (s : S) : c.T s c.o * c.N c.o c.o + app c.T (fun u => c.χ u * (k * g u)) s = k * app c.T g s := by
    rw [app, app, ← ENNReal.tsum_mul_left, ENNReal.tsum_eq_add_tsum_ite (f := fun u => k * _) c.o, ← hk]
    --> ⊢ c.T s c.o * (k * g c.o) + ∑' (u : S), c.T s u * (c.χ u * (k * g u)) = k * (c.T s c.o * g c.o) + ∑' (x : S), if x = c.o then 0 else k * (c.T s x * g x)
    congr 1
    --> ⊢ c.T s c.o * (k * g c.o) = k * (c.T s c.o * g c.o)
    · ring
    --> ⊢ ∑' (u : S), c.T s u * (c.χ u * (k * g u)) = ∑' (x : S), if x = c.o then 0 else k * (c.T s x * g x)
    · exact tsum_congr fun u => by unfold χ; /-> u : S  ⊢ c.T s u * ((if u = c.o then 0 else 1) * (k * g u)) = if u = c.o then 0 else k * (c.T s u * g u) -/ split_ifs <;> ring
  have le := c.K_le (f := c.T c.o) (y := fun u => c.χ u * (k * g u)) fun s hs => by
    --> s : S;  hs : s ≠ c.o
    --> ⊢ app c.N (c.T c.o) s + app c.T (fun u => c.χ u * (k * g u)) s ≤ c.χ s * (k * g s)
    rw [N_T, split, eq s]; /-> ⊢ k * app c.T g s ≤ c.χ s * (k * ((if s = c.o then 1 else 0) + app c.T g s)) -/ simp [χ, hs]
  --> le : ∀ (s : S), app c.K (c.T c.o) s ≤ c.χ s * (k * g s)
  have : φ * c.N c.o c.o ≤ k * app c.T g c.o := by
    rw [← h, T_hit', ← split, app, app]; gcongr with u; /-> u : S  ⊢ app c.K (c.T c.o) u ≤ c.χ u * (k * g u) -/ exact le u
  by_contra! hφ
  --> hφ : 1 ≤ φ  ⊢ False
  have : c.N c.o c.o + k ≤ c.N c.o c.o := by
    conv_rhs => rw [← hk, eq, if_pos rfl, mul_add, mul_one, add_comm]
    --> ⊢ c.N c.o c.o + k ≤ k * app c.T g c.o + k
    gcongr
    --> ⊢ c.N c.o c.o ≤ k * app c.T g c.o
    exact (le_mul_of_one_le_left' hφ).trans this
  exact this.not_gt (ENNReal.lt_add_right h1 (ENNReal.div_ne_zero.2 ⟨h0, hf⟩))

end Chain

lemma esum {ι : Type} {f : ι → ℝ} {a : ℝ} (h0 : ∀ i, 0 ≤ f i) (h : HasSum f a) : ∑' i, ofReal (f i) = ofReal a := by
  rw [← h.tsum_eq, ENNReal.ofReal_tsum_of_nonneg h0 h.summable]

lemma esum_mul {ι : Type} {f g : ι → ℝ} {a : ℝ} (h0 : ∀ i, 0 ≤ f i) (h1 : ∀ i, 0 ≤ g i) (h : HasSum (fun i => f i * g i) a) :
    ∑' i, ofReal (f i) * ofReal (g i) = ofReal a := by
  simpa only [ENNReal.ofReal_mul (h0 _)] using esum (fun i => mul_nonneg (h0 i) (h1 i)) h

lemma rsum {ι : Type} {f : ι → ℝ≥0∞} (h : ∑' i, f i ≠ ⊤) : HasSum (fun i => (f i).toReal) (∑' i, f i).toReal := by
  rw [ENNReal.tsum_toReal_eq (ENNReal.ne_top_of_tsum_ne_top h)]; /-> ⊢ HasSum (fun i => (f i).toReal) (∑' (a : ι), (f a).toReal) -/ exact ENNReal.hasSum_toReal h

def form (K : S → S → ℝ) (f g : S → ℝ) : ℝ := ∑' p : S × S, f p.1 * K p.1 p.2 * g p.2

lemma schur {K : S → S → ℝ} {V ω f g : S → ℝ} (K0 : ∀ s u, 0 ≤ K s u) (Ks : ∀ s u, K s u = K u s) (V0 : ∀ s, 0 < V s)
    (ω0 : ∀ s, 0 < ω s) (h : ∀ s, ∃ a ≤ V s, HasSum (fun u => K s u * (ω u * V u)) a)
    (hf : Summable fun s => f s ^ 2 / ω s) (hg : Summable fun s => g s ^ 2 / ω s) :
    HasSum (fun p : S × S => f p.1 * K p.1 p.2 * g p.2) (form K f g) ∧
      |form K f g| ≤ (∑' s, f s ^ 2 / ω s + ∑' s, g s ^ 2 / ω s) / 2 := by
  choose a ha h using h
  --> a : S → ℝ;  ha : ∀ (s : S), a s ≤ V s;  h : ∀ (s : S), HasSum (fun u => K s u * (ω u * V u)) (a s)
  have σ0 (s : S) := mul_pos (ω0 s) (V0 s)
  --> σ0 : ∀ (s : S), 0 < ω s * V s
  have half {f : S → ℝ} (hf : Summable fun s => f s ^ 2 / ω s) : ∃ b ≤ ∑' s, f s ^ 2 / ω s,
      HasSum (fun p : S × S => f p.1 ^ 2 / (ω p.1 * V p.1) * (K p.1 p.2 * (ω p.2 * V p.2))) b := by
    have h1 (s : S) := (h s).mul_left (f s ^ 2 / (ω s * V s))
    --> h1 : ∀ (s : S), HasSum (fun i => f s ^ 2 / (ω s * V s) * (K s i * (ω i * V i))) (f s ^ 2 / (ω s * V s) * a s)
    have h0 (s u : S) : 0 ≤ f s ^ 2 / (ω s * V s) * (K s u * (ω u * V u)) :=
      mul_nonneg (div_nonneg (sq_nonneg _) (σ0 s).le) (mul_nonneg (K0 s u) (σ0 u).le)
    have h2 (s : S) : f s ^ 2 / (ω s * V s) * a s ≤ f s ^ 2 / ω s := by
      have := V0 s; have := ω0 s
      --> this✝ : 0 < V s;  this : 0 < ω s
      grw [ha s]; apply le_of_eq; /-> ⊢ f s ^ 2 / (ω s * V s) * V s = f s ^ 2 / ω s -/ field_simp
    have : Summable fun p : S × S => f p.1 ^ 2 / (ω p.1 * V p.1) * (K p.1 p.2 * (ω p.2 * V p.2)) :=
      (summable_prod_of_nonneg fun p => h0 p.1 p.2).2 ⟨fun s => (h1 s).summable,
        hf.of_nonneg_of_le (fun s => tsum_nonneg (h0 s)) fun s => (h1 s).tsum_eq.trans_le (h2 s)⟩
    exact ⟨_, hasSum_le h2 (this.hasSum.prod_fiberwise h1) hf.hasSum, this.hasSum⟩
  obtain ⟨b, hb, h1⟩ := half hf
  --> b : ℝ;  hb : b ≤ ∑' (s : S), f s ^ 2 / ω s
  --> h1 : HasSum (fun p => f p.1 ^ 2 / (ω p.1 * V p.1) * (K p.1 p.2 * (ω p.2 * V p.2))) b
  obtain ⟨d, hd, h2⟩ := half hg
  --> d : ℝ;  hd : d ≤ ∑' (s : S), g s ^ 2 / ω s
  --> h2 : HasSum (fun p => g p.1 ^ 2 / (ω p.1 * V p.1) * (K p.1 p.2 * (ω p.2 * V p.2))) d
  have h3 := (h1.add ((Equiv.prodComm S S).hasSum_iff.2 h2)).div_const 2
  --> h3 : HasSum (fun i => (f i.1 ^ 2 / (ω i.1 * V i.1) * (K i.1 i.2 * (ω i.2 * V i.2)) + ((fun p => g p.1 ^ 2 / (ω p.1 * V p.1) * (K p.1 p.2 * (ω p.2 * V p.2))) ∘ ⇑(Equiv.prodComm S S)) i) / 2) ((b + d) / 2)
  have key (x y k p q : ℝ) (hk : 0 ≤ k) (hp : 0 < p) (hq : 0 < q) :
      ‖x * k * y‖ ≤ (x ^ 2 / p * (k * q) + y ^ 2 / q * (k * p)) / 2 := by
    have : (x ^ 2 / p * (k * q) + y ^ 2 / q * (k * p)) / 2 = |x| * k * |y| + k * (|x| * q - |y| * p) ^ 2 / (2 * p * q) := by
      rw [← sq_abs x, ← sq_abs y]; field_simp; /-> ⊢ k * (|x| ^ 2 * q ^ 2 + p ^ 2 * |y| ^ 2) = k * (|x| * p * q * |y| * 2 + (|x| * q - p * |y|) ^ 2) -/ ring
    simp only [this, Real.norm_eq_abs, abs_mul, abs_of_nonneg hk, le_add_iff_nonneg_right]
    --> ⊢ 0 ≤ k * (|x| * q - |y| * p) ^ 2 / (2 * p * q)
    positivity
  have le (p : S × S) := (key (f p.1) (g p.2) _ _ _ (K0 p.1 p.2) (σ0 p.1) (σ0 p.2)).trans_eq
    (congrArg (fun k => (f p.1 ^ 2 / (ω p.1 * V p.1) * (K p.1 p.2 * (ω p.2 * V p.2)) +
      g p.2 ^ 2 / (ω p.2 * V p.2) * (k * (ω p.1 * V p.1))) / 2) (Ks p.1 p.2))
  --> le : ∀ (p : S × S), ‖f p.1 * K p.1 p.2 * g p.2‖ ≤ (f p.1 ^ 2 / (ω p.1 * V p.1) * (K p.1 p.2 * (ω p.2 * V p.2)) + g p.2 ^ 2 / (ω p.2 * V p.2) * (K p.2 p.1 * (ω p.1 * V p.1))) / 2
  exact ⟨(h3.summable.of_norm_bounded le).hasSum, (tsum_of_norm_bounded h3 le).trans (by gcongr)⟩

lemma fiber_left {A : S → S → ℝ} {f g a : S → ℝ} {J : ℝ} (h : HasSum (fun p : S × S => f p.1 * A p.1 p.2 * g p.2) J)
    (ha : ∀ v, HasSum (fun s => f s * A s v) (a v)) : HasSum (fun v => a v * g v) J :=
  ((Equiv.prodComm S S).hasSum_iff.2 h).prod_fiberwise fun v => (ha v).mul_right (g v)

lemma assoc {T : S → S → ℝ} {P E PT ET g Tg : S → ℝ} (T0 : ∀ s u, 0 ≤ T s u) (hP : ∀ s, |P s| ≤ E s)
    (hPT : ∀ v, HasSum (fun s => P s * T s v) (PT v)) (hET : ∀ v, HasSum (fun s => E s * T s v) (ET v))
    (hTg : ∀ s, HasSum (fun v => T s v * g v) (Tg s)) (h : Summable fun v => ET v * |g v|) :
    HasSum (fun s => P s * Tg s) (∑' v, PT v * g v) := by
  have h1 : Summable fun p : S × S => E p.2 * T p.2 p.1 * |g p.1| :=
    (summable_prod_of_nonneg fun p => mul_nonneg (mul_nonneg ((abs_nonneg _).trans (hP _)) (T0 _ _)) (abs_nonneg _)).2
      ⟨fun v => ((hET v).mul_right |g v|).summable, h.congr fun v => ((hET v).mul_right |g v|).tsum_eq.symm⟩
  have h2 : Summable fun p : S × S => P p.1 * T p.1 p.2 * g p.2 := h1.prod_symm.of_norm_bounded fun p => by
    --> p : S × S  ⊢ ‖P p.1 * T p.1 p.2 * g p.2‖ ≤ E p.swap.2 * T p.swap.2 p.swap.1 * |g p.swap.1|
    have := T0 p.1 p.2
    --> this : 0 ≤ T p.1 p.2
    simp only [Real.norm_eq_abs, abs_mul, abs_of_nonneg this, Prod.swap]
    --> ⊢ |P p.1| * T p.1 p.2 * |g p.2| ≤ E p.1 * T p.1 p.2 * |g p.2|
    grw [hP]
  rw [(fiber_left h2.hasSum hPT).tsum_eq]
  --> ⊢ HasSum (fun s => P s * Tg s) (∑' (b : S × S), P b.1 * T b.1 b.2 * g b.2)
  exact h2.hasSum.prod_fiberwise fun s => by simpa only [mul_assoc] using (hTg s).mul_left (P s)

theorem first_return (T N G : S → S → ℝ) (o : S) (U V ω P E PT ET : S → ℝ) (JG JN ε : ℝ)
    (T0 : ∀ s u, 0 ≤ T s u) (N0 : ∀ s u, 0 ≤ N s u) (Ns : ∀ s u, N s u = N u s) (Gs : ∀ s u, G s u = G u s)
    (No : ∀ s, s ≠ o → N o s = 0) (Noo : 0 < N o o) (hG : ∀ s v, HasSum (fun u => T s u * N u v) (G s v))
    (U0 : ∀ s, 0 ≤ U s) (V0 : ∀ s, 0 < V s) (ω0 : ∀ s, 0 < ω s)
    (hV : ∀ v, HasSum (fun s => U s * N s v) (V v))
    (super : ∀ s, s ≠ o → ∃ a, HasSum (fun u => U u * T u s) a ∧ a + ω s * V s ≤ U s) (hP : ∀ s, |P s| ≤ E s) (Eo : 0 < E o)
    (hPT : ∀ v, HasSum (fun s => P s * T s v) (PT v)) (hET : ∀ v, HasSum (fun s => E s * T s v) (ET v))
    (cE : Summable fun s => E s ^ 2 / ω s) (cET : Summable fun s => ET s ^ 2 / ω s)
    (small : ∀ F : Finset S, ∑ s ∈ F, (PT s - P s) ^ 2 / ω s ≤ ε)
    (hJG : HasSum (fun p : S × S => P p.1 * G p.1 p.2 * P p.2) JG)
    (hJN : HasSum (fun p : S × S => P p.1 * N p.1 p.2 * P p.2) JN) :
    ∃ φ : ℝ, |N o o * P o ^ 2 * (φ - 1) - (JG - JN)| ≤ ε ∧
      (∀ m, ret (fun s u => ofReal (T s u)) o m o ≤ ofReal (max 1 φ ^ m)) ∧
      (∑' m, ret (fun s u => ofReal (T s u)) o m o ≠ ⊤ → φ < 1) := by
  let c : Chain S := ⟨fun s u => ofReal (T s u), fun s u => ofReal (N s u), o, fun s u => by rw [Ns],
    fun s h => by simp [No s h], fun s v => by
      --> s v : S  ⊢ ∑' (u : S), ofReal (T s u) * ofReal (N u v) = ∑' (u : S), ofReal (T v u) * ofReal (N u s)
      rw [esum_mul (T0 s) (N0 · v) (hG s v), esum_mul (T0 v) (N0 · s) (hG v s), Gs]⟩
  have σ0 (s : S) := mul_pos (ω0 s) (V0 s)
  --> σ0 : ∀ (s : S), 0 < ω s * V s
  have sup (s : S) : ∑' u, c.K s u * ofReal (ω u * V u) ≤ ofReal (V s) := by
    refine (c.K_super (U := fun s => ofReal (U s)) (fun s hs => ?_) s).trans_eq
      (esum_mul (N0 s) U0 (by simpa only [mul_comm, Ns s] using hV s))
    --> hs : s ≠ c.o  ⊢ ∑' (u : S), ofReal (U u) * c.T u s + ofReal (ω s * V s) ≤ ofReal (U s)
    obtain ⟨a, hUT, ha⟩ := super s hs
    --> a : ℝ;  hUT : HasSum (fun u => U u * T u s) a;  ha : a + ω s * V s ≤ U s
    rw [esum_mul U0 (T0 · s) hUT, ← ENNReal.ofReal_add (hUT.nonneg fun u => mul_nonneg (U0 u) (T0 u s)) (σ0 s).le]
    --> ⊢ ofReal (a + ω s * V s) ≤ ofReal (U s)
    exact ENNReal.ofReal_le_ofReal ha
  have fin (s : S) := ne_top_of_le_ne_top ENNReal.ofReal_ne_top (sup s)
  --> fin : ∀ (s : S), ∑' (u : S), c.K s u * ofReal (ω u * V u) ≠ ∞
  obtain ⟨K, K0, hK⟩ : ∃ K : S → S → ℝ, (∀ s u, 0 ≤ K s u) ∧ ∀ s u, c.K s u = ofReal (K s u) :=
    ⟨fun s u => (c.K s u).toReal, by simp, fun s u => (ENNReal.ofReal_toReal fun h =>
      ENNReal.ne_top_of_tsum_ne_top (fin s) u (by simp [h, σ0 u])).symm⟩
  have Ks (s u : S) : K s u = K u s := by simpa [hK, K0] using c.K_symm s u
  have Ko (u : S) : K o u = 0 := le_antisymm (by simpa [hK] using c.K_o u) (K0 _ _)
  have sch {f g : S → ℝ} := schur (f := f) (g := g) K0 Ks V0 ω0 fun s =>
    ⟨_, ENNReal.toReal_le_of_le_ofReal (V0 s).le (sup s), by simpa [hK, K0, (σ0 _).le] using rsum (fin s)⟩
  --> sch : ∀ {f g : S → ℝ}, (Summable fun s => f s ^ 2 / ω s) → (Summable fun s => g s ^ 2 / ω s) → HasSum (fun p => f p.1 * K p.1 p.2 * g p.2) (form K f g) ∧ |form K f g| ≤ (∑' (s : S), f s ^ 2 / ω s + ∑' (s : S), g s ^ 2 / ω s) / 2
  have mono {f g : S → ℝ} (k : ℝ) (hg : Summable fun s => g s ^ 2 / ω s) (h : ∀ s, |f s| ≤ k * g s) :
      Summable fun s => f s ^ 2 / ω s := (hg.mul_left (k ^ 2)).of_nonneg_of_le
    (fun s => div_nonneg (sq_nonneg _) (ω0 s).le) fun s => by
      --> f g : S → ℝ;  k : ℝ;  hg : Summable fun s => g s ^ 2 / ω s;  h : ∀ (s : S), |f s| ≤ k * g s;  s : S
      --> ⊢ f s ^ 2 / ω s ≤ k ^ 2 * (g s ^ 2 / ω s)
      have := ω0 s
      --> this : 0 < ω s
      rw [← sq_abs, ← mul_div_assoc, ← mul_pow]; /-> ⊢ |f s| ^ 2 / ω s ≤ (k * g s) ^ 2 / ω s -/ grw [h]
  have cP := mono (f := P) 1 cE (by simpa)
  --> cP : Summable fun s => P s ^ 2 / ω s
  have cPT := mono (f := PT) 1 cET fun v => by
    --> v : S  ⊢ |PT v| ≤ 1 * ET v
    simpa using (hPT v).norm_le_of_bounded (hET v) fun s => by
      --> s : S  ⊢ ‖P s * T s v‖ ≤ E s * T s v
      simpa [abs_of_nonneg (T0 s v)] using mul_le_mul_of_nonneg_right (hP s) (T0 s v)
  --> cPT : Summable fun s => PT s ^ 2 / ω s
  have ca := mono (f := T o) (E o)⁻¹ cET fun v => by
    --> v : S  ⊢ |T o v| ≤ (E o)⁻¹ * ET v
    rw [abs_of_nonneg (T0 o v), le_inv_mul_iff₀ Eo]
    --> ⊢ E o * T o v ≤ ET v
    exact le_hasSum (hET v) o fun s _ => mul_nonneg ((abs_nonneg _).trans (hP s)) (T0 s v)
  --> ca : Summable fun s => T o s ^ 2 / ω s
  have p0 (s : S) : 0 ≤ (PT s - P s) ^ 2 / ω s := div_nonneg (sq_nonneg _) (ω0 s).le
  have cp := summable_of_sum_le p0 small
  --> cp : Summable fun i => (PT i - P i) ^ 2 / ω i
  let mulK (f : S → ℝ) (v : S) := ∑' s, f s * K s v
  have row {f : S → ℝ} (hf : Summable fun s => f s ^ 2 / ω s) (v : S) : HasSum (fun s => f s * K s v) (mulK f v) := by
    refine Summable.hasSum ?_
    --> ⊢ Summable fun s => f s * K s v
    simpa using (sch (g := fun s => if s = v then 1 else 0) hf
      (hasSum_single v (by simp +contextual)).summable).1.summable.prod_symm.prod_factor v
  have NK (s v : S) (hs : s ≠ o) : ofReal (K s v) = ofReal (N s v) + ∑' u, ofReal (T s u) * ofReal (K u v) := by
    have := c.K_eq s v
    --> this : c.K s v = c.χ s * (c.N s v + ∑' (u : S), c.T s u * c.K u v)
    simp only [hK] at this
    --> this : ofReal (K s v) = c.χ s * (c.N s v + ∑' (u : S), c.T s u * ofReal (K u v))
    rwa [Chain.χ, if_neg hs, one_mul] at this
  have TK (s v : S) : HasSum (fun u => T s u * K u v) (K s v - N s v + if s = o then mulK (T o) v + N o v else 0) := by
    by_cases hs : s = o
    --> hs : s = o
    · simpa [hs, Ko] using row ca v
    --> hs : ¬s = o
    have h := NK s v hs
    --> h : ofReal (K s v) = ofReal (N s v) + ∑' (u : S), ofReal (T s u) * ofReal (K u v)
    have f := (ENNReal.add_ne_top.1 (h ▸ ENNReal.ofReal_ne_top)).2
    --> f : ∑' (u : S), ofReal (T s u) * ofReal (K u v) ≠ ∞
    replace h := congrArg ENNReal.toReal h
    --> h : (ofReal (K s v)).toReal = (ofReal (N s v) + ∑' (u : S), ofReal (T s u) * ofReal (K u v)).toReal
    rw [ENNReal.toReal_add (by simp) f] at h
    --> h : (ofReal (K s v)).toReal = (ofReal (N s v)).toReal + (∑' (u : S), ofReal (T s u) * ofReal (K u v)).toReal
    simp only [ENNReal.toReal_ofReal, K0, N0] at h
    --> h : K s v = N s v + (∑' (u : S), ofReal (T s u) * ofReal (K u v)).toReal
    simpa [hs, h, T0, K0] using rsum f
  let mulN (f : S → ℝ) (v : S) := ∑' s, f s * N s v
  have rowNo (f : S → ℝ) : HasSum (fun s => f s * N s o) (f o * N o o) :=
    hasSum_single (f := fun s => f s * N s o) o fun s hs => by simp [Ns s, No s hs]
  have rowN {f : S → ℝ} (hf : Summable fun s => f s ^ 2 / ω s) (v : S) : HasSum (fun s => f s * N s v) (mulN f v) := by
    refine Summable.hasSum ?_
    --> ⊢ Summable fun s => f s * N s v
    by_cases hv : v = o
    --> hv : v = o
    · exact hv ▸ (rowNo f).summable
    --> hv : ¬v = o
    refine (row hf v).summable.abs.of_norm_bounded fun s => ?_
    --> s : S  ⊢ ‖f s * N s v‖ ≤ |f s * K s v|
    simp only [Real.norm_eq_abs, abs_mul, abs_of_nonneg, K0, N0, Ns s, Ks s]
    --> ⊢ |f s| * N v s ≤ |f s| * K v s
    gcongr
    --> ⊢ N v s ≤ K v s
    exact (ENNReal.ofReal_le_ofReal_iff (K0 _ _)).1 (by simp [NK v s hv])
  have main (v : S) : mulK PT v = mulK P v - mulN P v + P o * (mulK (T o) v + N v o) := by
    refine (assoc T0 hP hPT hET (TK · v) (by simpa only [abs_of_nonneg, K0] using (row cET v).summable)).unique ?_
    --> ⊢ HasSum (fun s => P s * (K s v - N s v + if s = o then mulK (T o) v + N o v else 0)) (mulK P v - mulN P v + P o * (mulK (T o) v + N v o))
    refine (((row cP v).sub (rowN cP v)).add (hasSum_ite_eq o _)).congr_fun fun s => ?_
    --> s : S  ⊢ … = P s * K s v - P s * N s v + if s = o then P o * (mulK (T o) v + N v o) else 0
    split_ifs with h <;> [rw [h, Ns v]; skip] <;> ring
  have PG (v : S) : HasSum (fun s => P s * G s v) (mulN PT v) :=
    assoc T0 hP hPT hET (hG · v) (by simpa only [abs_of_nonneg, N0] using (rowN cET v).summable)
  have formN {f g : S → ℝ} (hf : Summable fun s => f s ^ 2 / ω s) (hg : Summable fun s => g s ^ 2 / ω s) :
      HasSum (fun p : S × S => f p.1 * N p.1 p.2 * g p.2) (form N f g) := by
    refine ((sch hf hg).1.summable.abs.of_norm_bounded_eventually ?_).hasSum
    --> ⊢ ∀ᶠ (i : S × S) in Filter.cofinite, ‖f i.1 * N i.1 i.2 * g i.2‖ ≤ |f i.1 * K i.1 i.2 * g i.2|
    filter_upwards [Filter.eventually_cofinite_ne (o, o)] with ⟨s, v⟩ h
    --> s v : S;  h : (s, v) ≠ (o, o)
    --> ⊢ ‖f (s, v).1 * N (s, v).1 (s, v).2 * g (s, v).2‖ ≤ |f (s, v).1 * K (s, v).1 (s, v).2 * g (s, v).2|
    simp only [Real.norm_eq_abs, abs_mul, abs_of_nonneg, K0, N0]
    --> ⊢ |f s| * N s v * |g v| ≤ |f s| * K s v * |g v|
    gcongr
    --> ⊢ N s v ≤ K s v
    by_cases hs : s = o
    --> hs : s = o
    · rw [hs, No v (by simpa [hs] using h), Ko]
    --> hs : ¬s = o
    exact (ENNReal.ofReal_le_ofReal_iff (K0 _ _)).1 (by simp [NK s v hs])
  have symm {A : S → S → ℝ} (h : ∀ s u, A s u = A u s) (f g : S → ℝ) : form A f g = form A g f := by
    rw [form, ← (Equiv.prodComm S S).tsum_eq]
    --> ⊢ ∑' (c : S × S), f ((Equiv.prodComm S S) c).1 * A ((Equiv.prodComm S S) c).1 ((Equiv.prodComm S S) c).2 * g ((Equiv.prodComm S S) c).2 = form A g f
    exact tsum_congr fun p => by simp [h p.1]; /-> p : S × S  ⊢ f p.2 * A p.2 p.1 * g p.1 = g p.1 * A p.2 p.1 * f p.2 -/ ring
  have key {g : S → ℝ} (hg : Summable fun s => g s ^ 2 / ω s) :
      form K (fun s => PT s - P s) g = P o * (form K (T o) g + g o * N o o) - form N P g := by
    refine (fiber_left (f := fun s => PT s - P s) (sch cp hg).1 fun v =>
      ((row cPT v).sub (row cP v)).congr_fun fun s => sub_mul ..).unique ?_
    --> ⊢ HasSum (fun v => (mulK PT v - mulK P v) * g v) (P o * (form K (T o) g + g o * N o o) - form N P g)
    refine ((((fiber_left (sch ca hg).1 (row ca)).add (rowNo g)).mul_left (P o)).sub
      (fiber_left (formN cP hg) (rowN cP))).congr_fun fun v => ?_
    --> v : S  ⊢ (mulK PT v - mulK P v) * g v = P o * (mulK (T o) v * g v + g v * N v o) - mulN P v * g v
    rw [main]; /-> ⊢ (mulK P v - mulN P v + P o * (mulK (T o) v + N v o) - mulK P v) * g v = … -/ ring
  have e1 : form N (fun s => PT s - P s) P = JG - JN :=
    (fiber_left (f := fun s => PT s - P s) (formN cp cP) fun v =>
      ((rowN cPT v).sub (rowN cP v)).congr_fun fun s => sub_mul ..).unique
      (((fiber_left hJG PG).sub (fiber_left hJN (rowN cP))).congr_fun fun s => sub_mul ..)
  have e2 : form N (T o) P = PT o * N o o :=
    (fiber_left (formN ca cP) (hG o)).unique (((hPT o).mul_right _).congr_fun fun v => by
      --> v : S  ⊢ G o v * P v = P v * T v o * N o o
      rw [Gs, (hG v o).unique (rowNo _)]; /-> ⊢ T v o * N o o * P v = P v * T v o * N o o -/ ring)
  set φ := T o o + form K (T o) (T o) / N o o with hφ
  have aK0 (v : S) := (row ca v).nonneg fun s => mul_nonneg (T0 o s) (K0 s v)
  --> aK0 : ∀ (v : S), 0 ≤ mulK (T o) v
  have aKa := fiber_left (sch ca ca).1 (row ca)
  --> aKa : HasSum (fun v => mulK (T o) v * T o v) (form K (T o) (T o))
  have aKa0 := aKa.nonneg fun v => mul_nonneg (aK0 v) (T0 o v)
  --> aKa0 : 0 ≤ form K (T o) (T o)
  have Too := T0 o o
  --> Too : 0 ≤ T o o
  have hit : app c.T c.hit c.o = ofReal φ * c.N c.o c.o := by
    have (v : S) : app c.K (c.T c.o) v = ofReal (mulK (T o) v) := by
      rw [← esum_mul (T0 o) (K0 · v) (row ca v)]
      --> ⊢ app c.K (c.T c.o) v = ∑' (i : S), ofReal (T o i) * ofReal (K i v)
      exact tsum_congr fun u => by rw [hK, Ks, mul_comm]
    rw [c.T_hit', app]
    --> ⊢ c.T c.o c.o * c.N c.o c.o + ∑' (u : S), c.T c.o u * app c.K (c.T c.o) u = ofReal φ * c.N c.o c.o
    simp only [this, mul_comm _ (ofReal (mulK _ _))]
    --> ⊢ c.T c.o c.o * c.N c.o c.o + ∑' (u : S), ofReal (mulK (T o) u) * c.T c.o u = ofReal φ * c.N c.o c.o
    rw [esum_mul aK0 (T0 o) aKa, ← ENNReal.ofReal_mul Too, ← ENNReal.ofReal_mul (by positivity),
      ← ENNReal.ofReal_add (mul_nonneg Too Noo.le) aKa0, hφ, add_mul, div_mul_cancel₀ _ Noo.ne']
  have n0 : c.N c.o c.o ≠ 0 := by simpa [c]
  refine ⟨φ, ?_, fun m => ?_, fun h => by simpa using c.lt_one hit n0 (by simp [c]) h⟩
  --> ⊢ |N o o * P o ^ 2 * (φ - 1) - (JG - JN)| ≤ ε
  · have h := (sch cp cp).2
    --> h : |form K (fun s => PT s - P s) fun s => PT s - P s| ≤ (∑' (s : S), (PT s - P s) ^ 2 / ω s + ∑' (s : S), (PT s - P s) ^ 2 / ω s) / 2
    rw [key cp, symm Ks (T o), key ca, symm Ns P, symm Ns P, e1, e2, add_self_div_two] at h
    --> h : |P o * (P o * (form K (T o) (T o) + T o o * N o o) - PT o * N o o + (PT o - P o) * N o o) - (JG - JN)| ≤ ∑' (s : S), (PT s - P s) ^ 2 / ω s
    refine le_trans (le_of_eq ?_) (h.trans (cp.tsum_le_of_sum_le small))
    --> ⊢ … = |P o * (P o * (form K (T o) (T o) + T o o * N o o) - PT o * N o o + (PT o - P o) * N o o) - (JG - JN)|
    rw [hφ]; congr 1; field_simp; /-> ⊢ P o ^ 2 * (N o o * T o o + form K (T o) (T o) - N o o) - (JG - JN) = P o * (P o * (form K (T o) (T o) + N o o * T o o) - N o o * PT o + N o o * (PT o - P o)) - (JG - JN) -/ ring
  --> m : ℕ  ⊢ ret (fun s u => ofReal (T s u)) o m o ≤ ofReal (max 1 φ ^ m)
  · simpa using (ENNReal.mul_le_mul_iff_left n0 (by simp [c])).1 (c.ret_le hit m)

end Renewal

end
end

section -- P.Count




/-! Returns of the transfer matrix to the single cell count polyominoes. -/
open Finset Filter Problem Relation
open scoped Classical ENNReal
open ENNReal (ofReal)
noncomputable section
namespace Poly

def column (P : Finset Site) (i : ℤ) : Finset ℤ := {z ∈ P | z.1 = i}.image (·.2)
@[simp, grind =] lemma mem_column {P : Finset Site} {i y : ℤ} : y ∈ column P i ↔ (i, y) ∈ P := by simp [column]

lemma runs_column (P : Finset Site) (i : ℤ) : runs P i = nrun (column P i) :=
  card_nbij' (·.2) (i, ·) (by rintro ⟨a, b⟩; simp; grind) (by intro a; simp) (by rintro ⟨a, b⟩; simp; grind) (fun _ _ => rfl)

lemma adjacent_iff {a b : Site} : Adjacent a b ↔ a.1 = b.1 ∧ (a.2 = b.2 + 1 ∨ b.2 = a.2 + 1) ∨ a.2 = b.2 ∧ (a.1 = b.1 + 1 ∨ b.1 = a.1 + 1) := by
  unfold Adjacent; /-> ⊢ |a.1 - b.1| + |a.2 - b.2| = 1 ↔ … -/ grind

def Conn (P : Finset Site) : Site → Site → Prop := ReflTransGen fun a b => a ∈ P ∧ b ∈ P ∧ Adjacent a b
variable {P Q : Finset Site} {a b : Site} {m y z : ℤ} {B : Finset ℤ}

lemma Conn.symm (h : Conn P a b) : Conn P b a := by
  induction h with
  --> ⊢ Conn P a a
  | refl => exact .refl
  --> a✝ : ReflTransGen (fun a b => a ∈ P ∧ b ∈ P ∧ Adjacent a b) a b✝
  --> h : b✝ ∈ P ∧ c✝ ∈ P ∧ Adjacent b✝ c✝;  ih : Conn P b✝ a  ⊢ Conn P c✝ a
  | tail _ h ih => exact .head ⟨h.2.1, h.1, by have := h.2.2; rw [adjacent_iff] at *; omega⟩ ih

lemma Conn.map (h : Conn P a b) (v : Site) (hQ : ∀ z ∈ P, z + v ∈ Q) : Conn Q (a + v) (b + v) := by
  induction h with
  --> ⊢ Conn Q (a + v) (a + v)
  | refl => exact .refl
  --> a✝ : ReflTransGen (fun a b => a ∈ P ∧ b ∈ P ∧ Adjacent a b) a b✝
  --> h : b✝ ∈ P ∧ c✝ ∈ P ∧ Adjacent b✝ c✝;  ih : Conn Q (a + v) (b✝ + v)  ⊢ Conn Q (a + v) (c✝ + v)
  | tail _ h ih => exact .tail ih ⟨hQ _ h.1, hQ _ h.2.1, by simpa [Adjacent] using h.2.2⟩

lemma connected_iff : Connected P ↔ ∀ a ∈ P, ∀ b ∈ P, Conn P a b := by
  refine forall₂_congr fun a ha => forall₂_congr fun b hb => ⟨fun h => And.left (b := b ∈ P) ?_, fun h => ?_⟩ <;> clear hb
  --> a : Site;  ha : a ∈ P;  b : Site;  h : ReflTransGen (fun a b => b ∈ P ∧ Adjacent a b) a b
  --> ⊢ Conn P a b ∧ b ∈ P
  · induction h with
    --> ⊢ Conn P a a ∧ a ∈ P
    | refl => exact ⟨.refl, ha⟩
    --> a✝ : ReflTransGen (fun a b => b ∈ P ∧ Adjacent a b) a b✝;  h : c✝ ∈ P ∧ Adjacent b✝ c✝
    --> ih : Conn P a b✝ ∧ b✝ ∈ P  ⊢ Conn P a c✝ ∧ c✝ ∈ P
    | tail _ h ih => exact ⟨.tail ih.1 ⟨ih.2, h⟩, h.1⟩
  --> a : Site;  ha : a ∈ P;  b : Site;  h : Conn P a b
  --> ⊢ ReflTransGen (fun a b => b ∈ P ∧ Adjacent a b) a b
  · induction h with
    --> ⊢ ReflTransGen (fun a b => b ∈ P ∧ Adjacent a b) a a
    | refl => exact .refl
    --> a✝ : ReflTransGen (fun a b => a ∈ P ∧ b ∈ P ∧ Adjacent a b) a b✝
    --> h : b✝ ∈ P ∧ c✝ ∈ P ∧ Adjacent b✝ c✝;  ih : ReflTransGen (fun a b => b ∈ P ∧ Adjacent a b) a b✝
    --> ⊢ ReflTransGen (fun a b => b ∈ P ∧ Adjacent a b) a c✝
    | tail _ h ih => exact .tail ih h.2

lemma conn_run (hB : ∀ y ∈ B, (m, y) ∈ P) (hy : y ∈ B) (h : idx B y = idx B z) : Conn P (m, y) (m, z) := by
  wlog hz : y ≤ z
  --> this : ∀ {P : Finset Site} {m y z : ℤ} {B : Finset ℤ}, (∀ y ∈ B, (m, y) ∈ P) → y ∈ B → idx B y = idx B z → y ≤ z → Conn P (m, y) (m, z)
  --> hz : ¬y ≤ z
  · exact (this hB (by rwa [mem_idx, ← h, ← mem_idx]) h.symm (by omega)).symm
  --> hz : y ≤ z
  rw [mem_idx] at hy
  --> hy : idx B y % 2 = 1
  induction z, hz using Int.le_induction with
  --> h : idx B y = idx B y  ⊢ Conn P (m, y) (m, y)
  | base => exact .refl
  | succ z hz ih =>
    --> ih : idx B y = idx B z → Conn P (m, y) (m, z);  h : idx B y = idx B (z + 1)
    --> ⊢ Conn P (m, y) (m, z + 1)
    have := idx_mono B hz; have := idx_step B z
    --> this✝ : idx B y ≤ idx B z;  this : idx B (z + 1) = idx B z ∨ idx B (z + 1) = idx B z + 1
    exact .tail (ih (by omega)) ⟨hB _ ((mem_idx ..).2 (by omega)), hB _ ((mem_idx ..).2 (by omega)), by simp [Adjacent]⟩

def push (P : Finset Site) (m : ℤ) (B : Finset ℤ) : Finset Site := P ∪ {m + 1} ×ˢ B
@[simp, grind =] lemma mem_push : a ∈ push P m B ↔ a ∈ P ∨ a.1 = m + 1 ∧ a.2 ∈ B := by
  simp only [push, mem_union, mem_product, mem_singleton]

lemma Conn.push (h : Conn P a b) : Conn (push P m B) a b := by simpa using h.map (Q := Poly.push P m B) 0 (by simp +contextual)

def Good (P : Finset Site) (m : ℤ) : Prop := ∀ a ∈ P, ∃ y, (m, y) ∈ P ∧ Conn P a (m, y)

lemma good_push (hP : ∀ a ∈ P, a.1 ≤ m) : Good (push P m B) (m + 1) ↔ ∀ a ∈ P, ∃ y ∈ B, (m, y) ∈ P ∧ Conn P a (m, y) := by
  refine ⟨fun h a ha => ?_, fun h ⟨i, z⟩ ha => ?_⟩
  --> h : Good (push P m B) (m + 1);  a : Site;  ha : a ∈ P
  · by_contra hn
    --> hn : ¬∃ y ∈ B, (m, y) ∈ P ∧ Conn P a (m, y)  ⊢ False
    have (b) (h : Conn (push P m B) a b) : b ∈ P ∧ Conn P a b := by
      induction h with
      --> h : Good (push P m B) (m + 1)  ⊢ a ∈ P ∧ Conn P a a
      | refl => exact ⟨ha, .refl⟩
      | @tail b c _ h ih =>
        --> c : Site;  a✝ : ReflTransGen (fun a b => a ∈ push P m B ∧ b ∈ push P m B ∧ Adjacent a b) a b
        --> h : b ∈ push P m B ∧ c ∈ push P m B ∧ Adjacent b c;  ih : b ∈ P ∧ Conn P a b  ⊢ c ∈ P ∧ Conn P a c
        obtain hc | hc := mem_push.1 h.2.1
        --> hc : c ∈ P
        · exact ⟨hc, .tail ih.2 ⟨ih.1, hc, h.2.2⟩⟩
        --> hc : c.1 = m + 1 ∧ c.2 ∈ B
        obtain rfl : b = (m, c.2) := by have := adjacent_iff.1 h.2.2; have := hP b ih.1; /-> this✝ : b.1 = c.1 ∧ (b.2 = c.2 + 1 ∨ c.2 = b.2 + 1) ∨ b.2 = c.2 ∧ (b.1 = c.1 + 1 ∨ c.1 = b.1 + 1);  this : b.1 ≤ m -/ ext <;> simp <;> omega
        exact (hn ⟨_, hc.2, ih⟩).elim
    obtain ⟨y, -, h⟩ := h a (by simp [ha])
    --> y : ℤ;  h : Conn (push P m B) a (m + 1, y)
    simpa using hP _ (this _ h).1
  --> h : ∀ a ∈ P, ∃ y ∈ B, (m, y) ∈ P ∧ Conn P a (m, y);  x✝ : Site;  i z : ℤ;  ha : (i, z) ∈ push P m B
  --> ⊢ ∃ y, (m + 1, y) ∈ push P m B ∧ Conn (push P m B) (i, z) (m + 1, y)
  · obtain h1 | ⟨h1, -⟩ := mem_push.1 ha
    --> h1 : (i, z) ∈ P
    · obtain ⟨y, h1, h2, h3⟩ := h _ h1
      --> y : ℤ;  h1 : y ∈ B;  h2 : (m, y) ∈ P;  h3 : Conn P (i, z) (m, y)
      exact ⟨y, by simp [h1], .tail h3.push (by simp [h1, h2, Adjacent])⟩
    --> h1 : (i, z).1 = m + 1
    · exact h1 ▸ ⟨z, ha, .refl⟩

structure Half (P : Finset Site) (m : ℤ) : Prop where
  lo : ∀ a ∈ P, 0 ≤ a.1
  hi : ∀ a ∈ P, a.1 ≤ m
  first : ∀ y, (0, y) ∈ P ↔ y = 0
  four : ∀ i, nrun (column P i) ≤ 4
  good : Good P m

lemma column_push (hP : ∀ a ∈ P, a.1 ≤ m) (i : ℤ) : column (push P m B) i = if i = m + 1 then B else column P i := by
  ext y; have := hP (i, y); /-> y : ℤ;  this : (i, y) ∈ P → (i, y).1 ≤ m  ⊢ y ∈ column (push P m B) i ↔ y ∈ if i = m + 1 then B else column P i -/ grind

lemma Half.pop (h : Half Q (m + 1)) (hm : 0 ≤ m) : ∃ P, Half P m ∧ push P m (column Q (m + 1)) = Q := by
  have e : push {a ∈ Q | a.1 ≤ m} m (column Q (m + 1)) = Q := by ext ⟨i, y⟩; have := h.hi (i, y); /-> i y : ℤ;  this : (i, y) ∈ Q → (i, y).1 ≤ m + 1  ⊢ (i, y) ∈ push ({a ∈ Q | a.1 ≤ m}) m (column Q (m + 1)) ↔ (i, y) ∈ Q -/ grind
  refine ⟨_, ⟨by have := h.lo; grind, by simp, by simpa [hm] using h.first, fun i => ?_, fun a ha => ?_⟩, e⟩
  --> i : ℤ  ⊢ nrun (column ({a ∈ Q | a.1 ≤ m}) i) ≤ 4
  · by_cases hi : i ≤ m
    --> hi : i ≤ m
    · convert h.four i using 2; ext; /-> ⊢ a✝ ∈ column ({a ∈ Q | a.1 ≤ m}) i ↔ a✝ ∈ column Q i -/ simp [hi]
    --> hi : ¬i ≤ m
    · rw [show column {a ∈ Q | a.1 ≤ m} i = ∅ by ext; simp [hi]]; /-> ⊢ nrun ∅ ≤ 4 -/ simp [nrun]
  --> a : Site;  ha : a ∈ {a ∈ Q | a.1 ≤ m}
  --> ⊢ ∃ y, (m, y) ∈ {a ∈ Q | a.1 ≤ m} ∧ Conn ({a ∈ Q | a.1 ≤ m}) a (m, y)
  · exact ((good_push (by simp)).1 (e.symm ▸ h.good) a ha).imp fun _ h => h.2

lemma nrun_le (h : B ⊆ {y}) : nrun B ≤ 1 := card_le_card ((filter_subset ..).trans h)

lemma half_zero : Half P 0 ↔ P = {(0, 0)} := by
  refine ⟨fun h => ?_, ?_⟩
  --> h : Half P 0  ⊢ P = {(0, 0)}
  · ext ⟨i, y⟩; have := h.lo (i, y); have := h.hi (i, y); have := h.first y; /-> i y : ℤ;  this✝¹ : (i, y) ∈ P → 0 ≤ (i, y).1;  this✝ : (i, y) ∈ P → (i, y).1 ≤ 0;  this : (0, y) ∈ P ↔ y = 0  ⊢ (i, y) ∈ P ↔ (i, y) ∈ {(0, 0)} -/ grind
  --> ⊢ P = {(0, 0)} → Half P 0
  · rintro rfl
    --> ⊢ Half {(0, 0)} 0
    exact ⟨by simp, by simp, by simp, fun i => (nrun_le (y := 0) (by grind)).trans (by simp),
      fun a ha => ⟨0, by simp, mem_singleton.1 ha ▸ .refl⟩⟩

def Bridge (P : Finset Site) (m : ℕ) : Prop := Half P m ∧ ∃ y, column P m = {y}
def Omino (n : ℕ) (P : Finset Site) : Prop := #P = n ∧ Connected P ∧ Anchored P ∧ ∀ i, runs P i ≤ 4

lemma Bridge.omino {m : ℕ} (h : Bridge P m) : Omino #P P := by
  obtain ⟨h, y, hy⟩ := h
  --> h : Half P ↑m;  y : ℤ;  hy : column P ↑m = {y}
  have (a) (ha : a ∈ P) : Conn P a (m, y) := by
    obtain ⟨z, h1, h2⟩ := h.good a ha
    --> z : ℤ;  h1 : (↑m, z) ∈ P;  h2 : Conn P a (↑m, z)
    rw [← mem_column, hy, mem_singleton] at h1; /-> h1 : z = y -/ rwa [← h1]
  exact ⟨rfl, connected_iff.2 fun a ha b hb => (this a ha).trans (this b hb).symm,
    ⟨(h.first 0).2 rfl, fun ⟨i, y⟩ ha => by have := h.lo _ ha; have := h.first y; grind⟩, by simpa [runs_column] using h.four⟩

lemma Bridge.le {m n : ℕ} (h : Bridge P m) (h' : Bridge P n) : m ≤ n := by
  obtain ⟨y, hy⟩ := h.2
  --> y : ℤ;  hy : column P ↑m = {y}
  simpa using h'.1.hi (m, y) (by simp only [← mem_column, hy, mem_singleton])

lemma Omino.bridge {n : ℕ} (h : Omino n P) : ∃ (m : range (n + 2)) (Q : Finset Site), Bridge Q m ∧ #Q ≤ n + 2 ∧
    ∀ i y, (i, y) ∈ P ↔ (i + 1, y) ∈ Q ∧ 0 ≤ i ∧ i + 1 < m.1 := by
  obtain ⟨rfl, hc, ⟨h0, ha⟩, h4⟩ := h
  --> hc : Connected P;  h4 : ∀ (i : ℤ), runs P i ≤ 4;  h0 : (0, 0) ∈ P
  --> ha : ∀ x ∈ P, 0 < x.1 ∨ x.1 = 0 ∧ 0 ≤ x.2
  --> ⊢ ∃ m Q, Bridge Q ↑m ∧ #Q ≤ #P + 2 ∧ ∀ (i y : ℤ), (i, y) ∈ P ↔ (i + 1, y) ∈ Q ∧ 0 ≤ i ∧ i + 1 < ↑↑m
  rw [connected_iff] at hc
  --> hc : ∀ a ∈ P, ∀ b ∈ P, Conn P a b
  obtain ⟨⟨M, y⟩, hy, hM⟩ := exists_max_image P (·.1) ⟨_, h0⟩
  --> M y : ℤ;  hy : (M, y) ∈ P;  hM : ∀ x' ∈ P, x'.1 ≤ (M, y).1
  have hb (i z) (h : (i, z) ∈ P) : 0 ≤ i ∧ i ≤ M := ⟨by have := ha _ h; grind, hM _ h⟩
  lift M to ℕ using (hb _ _ hy).1
  --> M : ℕ;  hy : (↑M, y) ∈ P;  hM : ∀ x' ∈ P, x'.1 ≤ (↑M, y).1
  --> hb : ∀ (i z : ℤ), (i, z) ∈ P → 0 ≤ i ∧ i ≤ ↑M
  have wide (b) (h : Conn P (0, 0) b) : Icc 0 b.1 ⊆ P.image (·.1) := by
    induction h with
    --> ⊢ Icc 0 (0, 0).1 ⊆ image (fun x => x.1) P
    | refl => simpa using ⟨_, h0⟩
    | @tail b c _ h ih =>
      --> c : Site;  a✝ : ReflTransGen (fun a b => a ∈ P ∧ b ∈ P ∧ Adjacent a b) (0, 0) b
      --> h : b ∈ P ∧ c ∈ P ∧ Adjacent b c;  ih : Icc 0 b.1 ⊆ image (fun x => x.1) P
      --> ⊢ Icc 0 c.1 ⊆ image (fun x => x.1) P
      intro i hi
      --> i : ℤ;  hi : i ∈ Icc 0 c.1  ⊢ i ∈ image (fun x => x.1) P
      by_cases e : c.1 = i
      --> e : c.1 = i
      · exact mem_image.2 ⟨c, h.2.1, e⟩
      --> e : ¬c.1 = i
      · exact ih (by have := adjacent_iff.1 h.2.2; rw [mem_Icc] at *; /-> hi : 0 ≤ i ∧ i ≤ c.1;  this : b.1 = c.1 ∧ (b.2 = c.2 + 1 ∨ c.2 = b.2 + 1) ∨ b.2 = c.2 ∧ (b.1 = c.1 + 1 ∨ c.1 = b.1 + 1)  ⊢ 0 ≤ i ∧ i ≤ b.1 -/ omega)
  replace wide := (card_le_card (wide _ (hc _ h0 _ hy))).trans card_image_le
  --> wide : #(Icc 0 (↑M, y).1) ≤ #P
  obtain ⟨Q, hn, hQ⟩ : ∃ Q : Finset Site, #Q ≤ #P + 2 ∧ ∀ i z, (i, z) ∈ Q ↔ i = 0 ∧ z = 0 ∨ i = M + 2 ∧ z = y ∨ (i - 1, z) ∈ P :=
    ⟨insert (0, 0) (insert ((M : ℤ) + 2, y) (P.image (· + (1, 0)))), by grw [card_insert_le, card_insert_le, card_image_le],
      by simp [sub_eq_add_neg]⟩
  have conn (i z) (h : (i - 1, z) ∈ P) : Conn Q (i, z) (M + 2, y) :=
    .tail (b := ((M : ℤ) + 1, y)) (by simpa [Conn] using (hc _ h _ hy).map (Q := Q) (1, 0) (by simp +contextual [hQ])) (by simp [hQ, hy, Adjacent])
  clear hc ha hM
  refine ⟨⟨M + 2, by simpa using wide⟩, Q, ⟨⟨by rintro ⟨i, z⟩; grind, by rintro ⟨i, z⟩; grind, by grind, fun i => ?_,
    fun ⟨i, z⟩ h => ⟨y, by simp [hQ], ?_⟩⟩, y, by ext; grind⟩, hn, by grind⟩
  --> i : ℤ  ⊢ nrun (column Q i) ≤ 4
  · by_cases h1 : i = 0
    --> h1 : i = 0
    · exact (nrun_le (y := 0) (by grind)).trans (by simp)
    --> h1 : ¬i = 0
    by_cases h2 : i = M + 2
    --> h2 : i = ↑M + 2
    · exact (nrun_le (y := y) (by grind)).trans (by simp)
    --> h2 : ¬i = ↑M + 2
    rw [show column Q i = column P (i - 1) by ext; simp [hQ, h1, h2], ← runs_column]; /-> ⊢ runs P (i - 1) ≤ 4 -/ exact h4 _
  --> x✝ : Site;  i z : ℤ;  h : (i, z) ∈ Q  ⊢ Conn Q (i, z) (↑↑⟨M + 2, ⋯⟩, y)
  · obtain ⟨rfl, rfl⟩ | ⟨rfl, rfl⟩ | h := (hQ _ _).1 h
    --> h : (0, 0) ∈ Q  ⊢ Conn Q (0, 0) (↑↑⟨M + 2, ⋯⟩, y)
    exacts [.head (by simp [hQ, h0, Adjacent]) (conn 1 0 h0), .refl, conn _ _ h]

variable [Words] {σ τ : Col}

def Desc (P : Finset Site) (m : ℤ) (σ : Col) : Prop := σ.A = column P m ∧
  ∀ y z i j, idx σ.A y = 2 * i + 1 → idx σ.A z = 2 * j + 1 → (blk σ.p i = blk σ.p j ↔ Conn P (m, y) (m, z))

lemma mem_odd : y ∈ B ↔ ∃ i, idx B y = 2 * i + 1 := (mem_idx ..).trans Nat.odd_iff.symm
lemma Desc.mem (h : Desc P m σ) : (m, y) ∈ P ↔ ∃ i, idx σ.A y = 2 * i + 1 := by rw [← mem_odd, h.1, mem_column]

lemma Col.lt_iff (σ : Col) {i : ℕ} : i < nruns σ.p ↔ ∃ y, idx σ.A y = 2 * i + 1 :=
  ⟨fun h => (idx_surj σ.A (by rw [σ.hA]; omega)).imp fun _ h => h.1, fun ⟨y, h⟩ => by have := σ.le y; /-> this : idx σ.A y ≤ 2 * nruns σ.p  ⊢ i < nruns σ.p -/ omega⟩

lemma Desc.alive (h : Desc P m σ) (hP : Half P m) : Good (push P m B) (m + 1) ↔ Alive σ.p (Touch σ.A B) := by
  rw [good_push hP.hi]
  --> ⊢ (∀ a ∈ P, ∃ y ∈ B, (m, y) ∈ P ∧ Conn P a (m, y)) ↔ Alive σ.p (Touch σ.A B)
  refine ⟨fun hg i hi => ?_, fun hg a ha => ?_⟩
  --> hg : ∀ a ∈ P, ∃ y ∈ B, (m, y) ∈ P ∧ Conn P a (m, y);  i : ℕ;  hi : i < nruns σ.p
  --> ⊢ ∃ j a, blk σ.p i = blk σ.p j ∧ Touch σ.A B j a
  · obtain ⟨y, hy⟩ := σ.lt_iff.1 hi
    --> y : ℤ;  hy : idx σ.A y = 2 * i + 1
    obtain ⟨z, h1, h2, h3⟩ := hg _ (h.mem.2 ⟨_, hy⟩)
    --> z : ℤ;  h1 : z ∈ B;  h2 : (m, z) ∈ P;  h3 : Conn P (m, y) (m, z)
    obtain ⟨⟨a, ha⟩, j, hj⟩ := And.intro (mem_odd.1 h1) (h.mem.1 h2)
    --> a : ℕ;  ha : idx B z = 2 * a + 1;  j : ℕ;  hj : idx σ.A z = 2 * j + 1
    exact ⟨j, a, (h.2 _ _ _ _ hy hj).2 h3, z, hj, ha⟩
  --> hg : Alive σ.p (Touch σ.A B);  a : Site;  ha : a ∈ P  ⊢ ∃ y ∈ B, (m, y) ∈ P ∧ Conn P a (m, y)
  · obtain ⟨y, h1, h2⟩ := hP.good a ha
    --> y : ℤ;  h1 : (m, y) ∈ P;  h2 : Conn P a (m, y)
    obtain ⟨i, hi⟩ := h.mem.1 h1
    --> i : ℕ;  hi : idx σ.A y = 2 * i + 1
    obtain ⟨j, a, e, z, hj, ha⟩ := hg i (σ.lt_iff.2 ⟨_, hi⟩)
    --> ha✝ : a✝ ∈ P;  h2 : Conn P a✝ (m, y);  j a : ℕ;  e : blk σ.p i = blk σ.p j;  z : ℤ
    --> hj : idx σ.A z = 2 * j + 1;  ha : idx B z = 2 * a + 1  ⊢ ∃ y ∈ B, (m, y) ∈ P ∧ Conn P a✝ (m, y)
    exact ⟨z, mem_odd.2 ⟨_, ha⟩, h.mem.2 ⟨_, hj⟩, h2.trans ((h.2 _ _ _ _ hi hj).1 e)⟩

lemma Desc.link (h : Desc P m σ) (hP : Half P m) {a b : ℕ} (hy : idx B y = 2 * a + 1) (hz : idx B z = 2 * b + 1) :
    ReflTransGen (Link σ.p (Touch σ.A B)) a b ↔ Conn (push P m B) (m + 1, y) (m + 1, z) := by
  have run {y z a} (hy : idx B y = 2 * a + 1) (hz : idx B z = 2 * a + 1) : Conn (push P m B) (m + 1, y) (m + 1, z) :=
    conn_run (by simp +contextual) (mem_odd.2 ⟨_, hy⟩) (by omega)
  have step {y i a} (hy : idx σ.A y = 2 * i + 1 ∧ idx B y = 2 * a + 1) : Conn (push P m B) (m, y) (m + 1, y) :=
    .single (by simp [h.mem.2 ⟨_, hy.1⟩, mem_odd.2 ⟨_, hy.2⟩, Adjacent])
  refine ⟨fun hl => ?_, fun hc => ?_⟩
  --> hl : ReflTransGen (Link σ.p (Touch σ.A B)) a b  ⊢ Conn (push P m B) (m + 1, y) (m + 1, z)
  · induction hl generalizing z with
    --> hz : idx B z = 2 * a + 1
    | refl => exact run hy hz
    | tail _ hl ih =>
      --> a✝ : ReflTransGen (Link σ.p (Touch σ.A B)) a b✝;  hl : Link σ.p (Touch σ.A B) b✝ c✝
      --> ih : ∀ {z : ℤ}, idx B z = 2 * b✝ + 1 → Conn (push P m B) (m + 1, y) (m + 1, z)
      --> hz : idx B z = 2 * c✝ + 1
      obtain ⟨i, j, e, ⟨u, hu⟩, v, hv⟩ := hl
      --> i j : ℕ;  e : blk σ.p i = blk σ.p j;  u : ℤ;  hu : idx σ.A u = 2 * i + 1 ∧ idx B u = 2 * b✝ + 1
      --> v : ℤ;  hv : idx σ.A v = 2 * j + 1 ∧ idx B v = 2 * c✝ + 1
      exact (ih hu.2).trans ((step hu).symm.trans (((h.2 _ _ _ _ hu.1 hv.1).1 e).push.trans ((step hv).trans (run hv.2 hz))))
  --> hc : Conn (push P m B) (m + 1, y) (m + 1, z)  ⊢ ReflTransGen (Link σ.p (Touch σ.A B)) a b
  have (w) (hc : Conn (push P m B) (m + 1, y) w) : ∃ u b, idx B u = 2 * b + 1 ∧ ReflTransGen (Link σ.p (Touch σ.A B)) a b ∧
      (w = (m + 1, u) ∨ w ∈ P ∧ (m, u) ∈ P ∧ Conn P (m, u) w) := by
    clear ‹Conn _ _ (m + 1, z)›
    induction hc with
    --> ⊢ ∃ u b, idx B u = 2 * b + 1 ∧ … ∧ ((m + 1, y) = (m + 1, u) ∨ (m + 1, y) ∈ P ∧ (m, u) ∈ P ∧ Conn P (m, u) (m + 1, y))
    | refl => exact ⟨y, a, hy, .refl, .inl rfl⟩
    | @tail w c _ hs ih =>
      --> c : Site;  a✝ : ReflTransGen (fun a b => a ∈ push P m B ∧ b ∈ push P m B ∧ Adjacent a b) (m + 1, y) w
      --> hs : w ∈ push P m B ∧ c ∈ push P m B ∧ Adjacent w c
      --> ih : ∃ u b, idx B u = 2 * b + 1 ∧ ReflTransGen (Link σ.p (Touch σ.A B)) a b ∧ (w = (m + 1, u) ∨ w ∈ P ∧ (m, u) ∈ P ∧ Conn P (m, u) w)
      --> ⊢ ∃ u b, idx B u = 2 * b + 1 ∧ … ∧ (c = (m + 1, u) ∨ c ∈ P ∧ (m, u) ∈ P ∧ Conn P (m, u) c)
      obtain ⟨u, b, hu, hl, ih⟩ := ih
      --> hz : idx B z = 2 * b✝ + 1;  u : ℤ;  hu : idx B u = 2 * b + 1
      --> hl : ReflTransGen (Link σ.p (Touch σ.A B)) a b
      --> ih : w = (m + 1, u) ∨ w ∈ P ∧ (m, u) ∈ P ∧ Conn P (m, u) w
      obtain ⟨k, v⟩ := c
      --> k v : ℤ;  hs : w ∈ push P m B ∧ (k, v) ∈ push P m B ∧ Adjacent w (k, v)
      --> ⊢ ∃ u b, idx B u = 2 * b + 1 ∧ … ∧ ((k, v) = (m + 1, u) ∨ (k, v) ∈ P ∧ (m, u) ∈ P ∧ Conn P (m, u) (k, v))
      have adj := adjacent_iff.1 hs.2.2
      --> adj : w.1 = (k, v).1 ∧ (w.2 = (k, v).2 + 1 ∨ (k, v).2 = w.2 + 1) ∨ w.2 = (k, v).2 ∧ (w.1 = (k, v).1 + 1 ∨ (k, v).1 = w.1 + 1)
      obtain hc | ⟨rfl, hc⟩ := mem_push.1 hs.2.1 <;> obtain rfl | ⟨h1, h2, h3⟩ := ih
      --> hc : (k, v) ∈ P
      --> a✝ : ReflTransGen (fun a b => a ∈ push P m B ∧ b ∈ push P m B ∧ Adjacent a b) (m + 1, y) (m + 1, u)
      --> hs : (m + 1, u) ∈ push P m B ∧ (k, v) ∈ push P m B ∧ Adjacent (m + 1, u) (k, v)
      --> adj : (m + 1, u).1 = (k, v).1 ∧ ((m + 1, u).2 = (k, v).2 + 1 ∨ (k, v).2 = (m + 1, u).2 + 1) ∨ (m + 1, u).2 = (k, v).2 ∧ ((m + 1, u).1 = (k, v).1 + 1 ∨ (k, v).1 = (m + 1, u).1 + 1)
      · obtain ⟨rfl, rfl⟩ : k = m ∧ v = u := by have := hP.hi _ hc; simp only at *; /-> adj : m + 1 = k ∧ (u = v + 1 ∨ v = u + 1) ∨ u = v ∧ (m + 1 = k + 1 ∨ k = m + 1 + 1);  this : k ≤ m -/ omega
        --> ⊢ ∃ u b, idx B u = 2 * b + 1 ∧ … ∧ ((k, v) = (k + 1, u) ∨ (k, v) ∈ P ∧ (k, u) ∈ P ∧ Conn P (k, u) (k, v))
        exact ⟨_, b, hu, hl, .inr ⟨hc, hc, .refl⟩⟩
      --> hc : (k, v) ∈ P;  h1 : w ∈ P;  h2 : (m, u) ∈ P;  h3 : Conn P (m, u) w
      · exact ⟨_, b, hu, hl, .inr ⟨hc, h2, .tail h3 ⟨h1, hc, hs.2.2⟩⟩⟩
      --> hc : (m + 1, v).2 ∈ B
      --> a✝ : ReflTransGen (fun a b => a ∈ push P m B ∧ b ∈ push P m B ∧ Adjacent a b) (m + 1, y) (m + 1, u)
      --> hs : (m + 1, u) ∈ push P m B ∧ (m + 1, v) ∈ push P m B ∧ Adjacent (m + 1, u) (m + 1, v)
      --> adj : (m + 1, u).1 = (m + 1, v).1 ∧ ((m + 1, u).2 = (m + 1, v).2 + 1 ∨ (m + 1, v).2 = (m + 1, u).2 + 1) ∨ (m + 1, u).2 = (m + 1, v).2 ∧ ((m + 1, u).1 = (m + 1, v).1 + 1 ∨ (m + 1, v).1 = (m + 1, u).1 + 1)
      --> ⊢ ∃ u b, idx B u = 2 * b + 1 ∧ … ∧ ((m + 1, v) = (m + 1, u) ∨ (m + 1, v) ∈ P ∧ (m, u) ∈ P ∧ Conn P (m, u) (m + 1, v))
      · refine ⟨v, b, ?_, hl, .inl rfl⟩
        --> ⊢ idx B v = 2 * b + 1
        have := idx_step B u; have := idx_step B v
        --> this✝ : idx B (u + 1) = idx B u ∨ idx B (u + 1) = idx B u + 1
        --> this : idx B (v + 1) = idx B v ∨ idx B (v + 1) = idx B v + 1
        rw [mem_idx] at hc
        --> hc : idx B (m + 1, v).2 % 2 = 1
        obtain rfl | rfl : u = v + 1 ∨ v = u + 1 := by simpa using adj
        all_goals simp only at hc; omega
      --> hs : w ∈ push P m B ∧ (m + 1, v) ∈ push P m B ∧ Adjacent w (m + 1, v)
      --> adj : w.1 = (m + 1, v).1 ∧ (w.2 = (m + 1, v).2 + 1 ∨ (m + 1, v).2 = w.2 + 1) ∨ w.2 = (m + 1, v).2 ∧ (w.1 = (m + 1, v).1 + 1 ∨ (m + 1, v).1 = w.1 + 1)
      --> hc : (m + 1, v).2 ∈ B;  h1 : w ∈ P;  h2 : (m, u) ∈ P;  h3 : Conn P (m, u) w
      --> ⊢ ∃ u b, idx B u = 2 * b + 1 ∧ … ∧ ((m + 1, v) = (m + 1, u) ∨ (m + 1, v) ∈ P ∧ (m, u) ∈ P ∧ Conn P (m, u) (m + 1, v))
      · obtain rfl : w = (m, v) := by have := hP.hi _ h1; /-> this : w.1 ≤ m -/ ext <;> simp only at * <;> omega
        obtain ⟨⟨c, hc⟩, ⟨i, hi⟩, j, hj⟩ := And.intro (mem_odd.1 hc) (And.intro (h.mem.1 h2) (h.mem.1 h1))
        --> c : ℕ;  hc : idx B (m + 1, v).2 = 2 * c + 1;  i : ℕ;  hi : idx σ.A u = 2 * i + 1;  j : ℕ
        --> hj : idx σ.A v = 2 * j + 1
        exact ⟨v, c, hc, hl.tail ⟨i, j, (h.2 _ _ _ _ hi hj).2 h3, ⟨u, hi, hu⟩, v, hj, hc⟩, .inl rfl⟩
  obtain ⟨u, c, hu, hl, e | e⟩ := this _ hc
  --> u : ℤ;  c : ℕ;  hu : idx B u = 2 * c + 1;  hl : ReflTransGen (Link σ.p (Touch σ.A B)) a c
  --> e : (m + 1, z) = (m + 1, u)
  · cases e; /-> hu : idx B z = 2 * c + 1 -/ rwa [show b = c by omega]
  --> u : ℤ;  c : ℕ;  hu : idx B u = 2 * c + 1;  hl : ReflTransGen (Link σ.p (Touch σ.A B)) a c
  --> e : (m + 1, z) ∈ P ∧ (m, u) ∈ P ∧ Conn P (m, u) (m + 1, z)
  · simpa using hP.hi _ e.1

lemma Desc.follows (h : Desc P m σ) (hP : Half P m) :
    Follows σ.p τ.p (Touch σ.A τ.A) ↔ Half (push P m τ.A) (m + 1) ∧ Desc (push P m τ.A) (m + 1) τ := by
  have m0 : 0 ≤ m := hP.hi _ ((hP.first 0).2 rfl)
  refine ⟨fun hf => ⟨⟨by have := hP.lo; grind, by have := hP.hi; grind, fun y => by have := hP.first y; grind, fun i => ?_, (h.alive hP).2 hf.1⟩,
    by simp [column_push hP.hi], fun y z a b hy hz => ?_⟩, fun hf => ⟨(h.alive hP).1 hf.1.good, fun a ha b hb => ?_⟩⟩
  --> hf : Follows σ.p τ.p (Touch σ.A τ.A);  i : ℤ  ⊢ nrun (column (push P m τ.A) i) ≤ 4
  · rw [column_push hP.hi]; split_ifs
    --> h✝ : i = m + 1  ⊢ nrun τ.A ≤ 4
    exacts [τ.hA ▸ (h_pat_ends _ τ.hp).2.1, hP.four i]
  --> hf : Follows σ.p τ.p (Touch σ.A τ.A);  y z : ℤ;  a b : ℕ;  hy : idx τ.A y = 2 * a + 1
  --> hz : idx τ.A z = 2 * b + 1  ⊢ blk τ.p a = blk τ.p b ↔ Conn (push P m τ.A) (m + 1, y) (m + 1, z)
  · exact (hf.2 a (τ.lt_iff.2 ⟨_, hy⟩) b (τ.lt_iff.2 ⟨_, hz⟩)).trans (h.link hP hy hz)
  --> hf : Half (push P m τ.A) (m + 1) ∧ Desc (push P m τ.A) (m + 1) τ;  a : ℕ;  ha : a < nruns τ.p;  b : ℕ
  --> hb : b < nruns τ.p  ⊢ blk τ.p a = blk τ.p b ↔ ReflTransGen (Link σ.p (Touch σ.A τ.A)) a b
  · obtain ⟨⟨y, hy⟩, z, hz⟩ := And.intro (τ.lt_iff.1 ha) (τ.lt_iff.1 hb)
    --> y : ℤ;  hy : idx τ.A y = 2 * a + 1;  z : ℤ;  hz : idx τ.A z = 2 * b + 1
    exact (hf.2.2 _ _ _ _ hy hz).trans (h.link hP hy hz).symm

def origin : State := ⟨⟨0, {0}, h_basic.1, by rw [h_basic.2.1]; rfl⟩, rfl, rfl⟩

lemma desc_zero : Desc {(0, 0)} 0 σ ↔ σ = origin.1 := by
  have e : column {(0, 0)} 0 = {0} := rfl
  refine ⟨fun h => Col.ext ?_ h.1, ?_⟩
  --> h : Desc {(0, 0)} 0 σ  ⊢ σ.p = (↑origin).p
  · exact (h_pat_ends _ σ.hp).2.2.2.2.resolve_right (by rw [← σ.hA, h.1]; /-> ⊢ ¬nrun (column {(0, 0)} 0) ≠ 1 -/ decide)
  --> ⊢ σ = ↑origin → Desc {(0, 0)} 0 σ
  · rintro rfl
    --> ⊢ Desc {(0, 0)} 0 ↑origin
    refine ⟨rfl, fun y z i j hy hz => ?_⟩
    --> y z : ℤ;  i j : ℕ;  hy : idx (↑origin).A y = 2 * i + 1;  hz : idx (↑origin).A z = 2 * j + 1
    --> ⊢ blk (↑origin).p i = blk (↑origin).p j ↔ Conn {(0, 0)} (0, y) (0, z)
    obtain rfl := mem_singleton.1 (mem_odd.2 ⟨_, hy⟩)
    --> hy : idx (↑origin).A 0 = 2 * i + 1
    --> ⊢ blk (↑origin).p i = blk (↑origin).p j ↔ Conn {(0, 0)} (0, 0) (0, z)
    obtain rfl := mem_singleton.1 (mem_odd.2 ⟨_, hz⟩)
    --> hz : idx (↑origin).A 0 = 2 * j + 1
    --> ⊢ blk (↑origin).p i = blk (↑origin).p j ↔ Conn {(0, 0)} (0, 0) (0, 0)
    exact iff_of_true (congrArg _ (by omega)) .refl

def share (P : Finset Site) (m : ℤ) (σ : Col) : ℝ≥0∞ := if Half P m ∧ Desc P m σ then ofReal (mu2 σ.p / 2) else 0

lemma share_ne (h : share P m σ ≠ 0) : Half P m ∧ Desc P m σ := (ite_ne_right_iff.1 h).1

lemma Half.total {m : ℕ} (h : Half P m) : ∑' σ, share P m σ = 1 := by
  induction m generalizing P with
  --> h : Half P ↑0  ⊢ ∑' (σ : Col), share P (↑0) σ = 1
  | zero => obtain rfl := half_zero.1 h; /-> h : Half {(0, 0)} ↑0  ⊢ ∑' (σ : Col), share {(0, 0)} (↑0) σ = 1 -/ simp [share, desc_zero, half_zero, origin, h_basic]
  | succ m ih =>
    --> ih : ∀ {P : Finset Site}, Half P ↑m → ∑' (σ : Col), share P (↑m) σ = 1;  h : Half P ↑(m + 1)
    --> ⊢ ∑' (σ : Col), share P (↑(m + 1)) σ = 1
    push_cast at h ⊢
    --> h : Half P (↑m + 1)  ⊢ ∑' (σ : Col), share P (↑m + 1) σ = 1
    obtain ⟨Q, hQ, e⟩ := h.pop (by simp)
    --> Q : Finset Site;  hQ : Half Q ↑m;  e : push Q (↑m) (column P (↑m + 1)) = P
    obtain ⟨σ, hσ⟩ : ∃ σ, share Q m σ ≠ 0 := by by_contra! hn; /-> hn : ∀ (σ : Col), share Q (↑m) σ = 0  ⊢ False -/ simpa [hn] using ih hQ
    replace hσ := (share_ne hσ).2
    --> hσ : Desc Q (↑m) σ
    obtain ⟨y, hy, -⟩ := h.good _ ((h.first 0).2 rfl)
    --> y : ℤ;  hy : (↑m + 1, y) ∈ P
    rw [← mem_column, mem_idx] at hy
    --> hy : idx (column P (↑m + 1)) y % 2 = 1
    have h4 := h.four (m + 1)
    --> h4 : nrun (column P (↑m + 1)) ≤ 4
    set B := column P (m + 1)
    have := idx_le B y
    --> this : idx B y ≤ 2 * nrun B
    obtain ⟨p, hp, hB⟩ : ∃ p < npat, nruns p = nrun B - 1 + 1 := by simpa using h_pat_some (nrun B - 1) (by omega)
    have two := (leaf_facts σ ⟨p, B, hp, by omega⟩).2 ((hσ.alive hQ).1 (e.symm ▸ h.good))
    --> two : (∑ q ∈ range npat, if nruns q = nrun { p := p, A := B, hp := hp, hA := ⋯ }.A ∧ Follows σ.p q (Touch σ.A { p := p, A := B, hp := hp, hA := ⋯ }.A) then mu2 q else 0) = 2
    simp only [← sum_filter] at two
    --> two : ∑ a ∈ range npat with nruns a = nrun B ∧ Follows σ.p a (Touch σ.A B), mu2 a = 2
    generalize hF : {q ∈ range npat | nruns q = nrun B ∧ Follows σ.p q (Touch σ.A B)} = F at two
    --> F : Finset ℕ;  hF : {q ∈ range npat | nruns q = nrun B ∧ Follows σ.p q (Touch σ.A B)} = F
    --> two : ∑ a ∈ F, mu2 a = 2
    replace hF (q) : q ∈ F ↔ q < npat ∧ nruns q = nrun B ∧ Follows σ.p q (Touch σ.A B) := by simp [← hF]
    let f (q : F) : Col := ⟨q, B, ((hF _).1 q.2).1, ((hF _).1 q.2).2.1.symm⟩
    rw [← Function.Injective.tsum_eq (g := f) fun a b h => Subtype.ext (congrArg Col.p h)]
    --> ⊢ ∑' (c : ↥F), share P (↑m + 1) (f c) = 1
    · have (q : F) : share P (m + 1) (f q) = ofReal (mu2 q / 2) := if_pos (e ▸ (hσ.follows hQ (τ := f q)).1 ((hF _).1 q.2).2.2)
      simp only [this]
      --> ⊢ ∑' (c : ↥F), ofReal (↑(mu2 ↑c) / 2) = 1
      rw [Finset.tsum_subtype F fun q => ofReal (mu2 q / 2), ← ENNReal.ofReal_sum_of_nonneg (by intros; positivity), ← sum_div, ← Nat.cast_sum, two]
      --> ⊢ ofReal (↑2 / 2) = 1
      simp
    --> ⊢ Function.support (share P (↑m + 1)) ⊆ Set.range f
    · intro τ hτ
      --> τ : Col;  hτ : τ ∈ Function.support (share P (↑m + 1))  ⊢ τ ∈ Set.range f
      replace hτ := share_ne hτ
      --> hτ : Half P (↑m + 1) ∧ Desc P (↑m + 1) τ
      have eB : τ.A = B := hτ.2.1
      exact ⟨⟨τ.p, (hF _).2 ⟨τ.hp, eB ▸ τ.hA.symm, eB ▸ (hσ.follows hQ).2 (by rwa [eB, e])⟩⟩, Col.ext rfl eB.symm⟩

lemma share_mul {m : ℕ} {f : Col → ℝ≥0∞} {c : ℝ≥0∞} (h : ∀ σ, Half P m → Desc P m σ → f σ = c) :
    ∑' σ, share P m σ * f σ = if Half P m then c else 0 := by
  split_ifs with hP
  --> hP : Half P ↑m  ⊢ ∑' (σ : Col), share P (↑m) σ * f σ = c
  · rw [← one_mul c, ← hP.total, ← ENNReal.tsum_mul_right]
    --> ⊢ ∑' (σ : Col), share P (↑m) σ * f σ = ∑' (i : Col), share P (↑m) i * c
    exact tsum_congr fun σ => by unfold share; /-> σ : Col  ⊢ (if Half P ↑m ∧ Desc P (↑m) σ then ofReal (↑(mu2 σ.p) / 2) else 0) * f σ = (if Half P ↑m ∧ Desc P (↑m) σ then ofReal (↑(mu2 σ.p) / 2) else 0) * c -/ split_ifs with hσ <;> simp [*]
  --> hP : ¬Half P ↑m  ⊢ ∑' (σ : Col), share P (↑m) σ * f σ = 0
  · simp [share, hP]

def fug : ℝ≥0∞ := ofReal growth⁻¹
def halves (m : ℕ) (g : Col → ℝ≥0∞) : ℝ≥0∞ := ∑' P, ∑' σ, share P m σ * (fug ^ #P * g σ)
def transfer (g : Col → ℝ≥0∞) (σ : Col) : ℝ≥0∞ := ∑' τ, ofReal (acc 0 σ τ) * (ofReal τ.mass * g τ)

lemma halves_succ (m : ℕ) (g : Col → ℝ≥0∞) : halves (m + 1) g = halves m (transfer g) := by
  simp only [halves, transfer, ← ENNReal.tsum_mul_left, Nat.cast_succ]
  --> ⊢ ∑' (P : Finset Site) (σ : Col), share P (↑m + 1) σ * (fug ^ #P * g σ) = ∑' (P : Finset Site) (σ : Col) (i : Col), share P (↑m) σ * (fug ^ #P * (ofReal (acc 0 σ i) * (ofReal i.mass * g i)))
  conv_rhs => enter [1, P]; rw [ENNReal.tsum_comm]
  --> ⊢ … = ∑' (P : Finset Site) (b : Col) (a : Col), share P (↑m) a * (fug ^ #P * (ofReal (acc 0 a b) * (ofReal b.mass * g b)))
  rw [ENNReal.tsum_comm]; conv_rhs => rw [ENNReal.tsum_comm]
  --> ⊢ ∑' (b : Col) (a : Finset Site), share a (↑m + 1) b * (fug ^ #a * g b) = ∑' (b : Col) (a : Finset Site) (a_1 : Col), share a (↑m) a_1 * (fug ^ #a * (ofReal (acc 0 a_1 b) * (ofReal b.mass * g b)))
  refine tsum_congr fun τ => ?_
  --> τ : Col
  --> ⊢ ∑' (a : Finset Site), share a (↑m + 1) τ * (fug ^ #a * g τ) = ∑' (a : Finset Site) (a_1 : Col), share a (↑m) a_1 * (fug ^ #a * (ofReal (acc 0 a_1 τ) * (ofReal τ.mass * g τ)))
  rw [← Function.Injective.tsum_eq (g := fun P : {P | Half P m} => push P m τ.A),
    _root_.tsum_subtype _ fun P => share (push P m τ.A) (m + 1) τ * (fug ^ #(push P m τ.A) * g τ)]
  --> ⊢ ∑' (x : Finset Site), {P | Half P ↑m}.indicator (fun P => share (push P (↑m) τ.A) (↑m + 1) τ * (fug ^ #(push P (↑m) τ.A) * g τ)) x = …
  · refine tsum_congr fun P => (share_mul fun σ hP h => ?_).symm
    --> P : Finset Site;  σ : Col;  hP : Half P ↑m;  h : Desc P (↑m) σ
    --> ⊢ fug ^ #P * (ofReal (acc 0 σ τ) * (ofReal τ.mass * g τ)) = … P
    have : #(push P m τ.A) = #P + #τ.A := by
      rw [push, card_union_of_disjoint (disjoint_left.2 fun a ha => by have := hP.hi a ha; grind)]; /-> ⊢ #P + #({↑m + 1} ×ˢ τ.A) = #P + #τ.A -/ simp
    have g0 := growth_pos
    --> g0 : 0 < growth
    simp only [share, ← h.follows hP, acc, if_true, this]
    --> ⊢ fug ^ #P * (ofReal (if Follows σ.p τ.p (Touch σ.A τ.A) then 1 else 0) * (ofReal τ.mass * g τ)) = (if Follows σ.p τ.p (Touch σ.A τ.A) then ofReal (↑(mu2 τ.p) / 2) else 0) * (fug ^ (#P + #τ.A) * g τ)
    split_ifs
    --> h✝ : Follows σ.p τ.p (Touch σ.A τ.A)
    --> ⊢ fug ^ #P * (ofReal 1 * (ofReal τ.mass * g τ)) = ofReal (↑(mu2 τ.p) / 2) * (fug ^ (#P + #τ.A) * g τ)
    · rw [Col.mass, div_eq_mul_inv _ (_ ^ _), ENNReal.ofReal_mul (by positivity), ← inv_pow, ENNReal.ofReal_pow (by positivity), ENNReal.ofReal_one, fug]
      --> ⊢ ofReal growth⁻¹ ^ #P * (1 * (ofReal (↑(mu2 τ.p) / 2) * ofReal growth⁻¹ ^ #τ.A * g τ)) = ofReal (↑(mu2 τ.p) / 2) * (ofReal growth⁻¹ ^ (#P + #τ.A) * g τ)
      ring
    --> h✝ : ¬Follows σ.p τ.p (Touch σ.A τ.A)
    --> ⊢ fug ^ #P * (ofReal 0 * (ofReal τ.mass * g τ)) = 0 * (fug ^ (#P + #τ.A) * g τ)
    · simp
  --> ⊢ Function.Injective fun P => push (↑P) (↑m) τ.A
  · intro P Q h
    --> P Q : ↑{P | Half P ↑m};  h : (fun P => push (↑P) (↑m) τ.A) P = (fun P => push (↑P) (↑m) τ.A) Q
    --> ⊢ P = Q
    ext a
    --> a : Site  ⊢ a ∈ ↑P ↔ a ∈ ↑Q
    have := congrArg (a ∈ ·) h; have := Half.hi P.2 a; have := Half.hi Q.2 a
    --> this✝¹ : (a ∈ (fun P => push (↑P) (↑m) τ.A) P) = (a ∈ (fun P => push (↑P) (↑m) τ.A) Q)
    --> this✝ : a ∈ ↑P → a.1 ≤ ↑m;  this : a ∈ ↑Q → a.1 ≤ ↑m
    simp only [mem_push] at *; /-> h : push (↑P) (↑m) τ.A = push (↑Q) (↑m) τ.A;  this : (a ∈ ↑P ∨ a.1 = ↑m + 1 ∧ a.2 ∈ τ.A) = (a ∈ ↑Q ∨ a.1 = ↑m + 1 ∧ a.2 ∈ τ.A) -/ grind
  --> ⊢ (Function.support fun a => share a (↑m + 1) τ * (fug ^ #a * g τ)) ⊆ Set.range fun P => push (↑P) (↑m) τ.A
  · intro Q hQ
    --> Q : Finset Site;  hQ : Q ∈ Function.support fun a => share a (↑m + 1) τ * (fug ^ #a * g τ)
    --> ⊢ Q ∈ Set.range fun P => push (↑P) (↑m) τ.A
    obtain ⟨h1, h2⟩ := share_ne (left_ne_zero_of_mul hQ)
    --> h1 : Half Q (↑m + 1);  h2 : Desc Q (↑m + 1) τ
    obtain ⟨P, hP, e⟩ := h1.pop (by simp)
    --> P : Finset Site;  hP : Half P ↑m;  e : push P (↑m) (column Q (↑m + 1)) = Q
    exact ⟨⟨P, hP⟩, h2.1 ▸ e⟩

def stateOf (σ : Col) : State := ((Equiv.ofBijective _ place_bij).symm σ).1

lemma stateOf_sh (s : State) (y : ℤ) : stateOf (s.1.sh y) = s :=
  congrArg Prod.fst ((Equiv.ofBijective _ place_bij).symm_apply_apply (s, y))

lemma halves_eq (m : ℕ) (g : State → ℝ≥0∞) :
    halves m (g ∘ stateOf) = fug * (Renewal.app fun s t => ofReal (TT s t))^[m] g origin := by
  induction m generalizing g with
  | zero =>
    --> ⊢ halves 0 (g ∘ stateOf) = fug * (Renewal.app fun s t => ofReal (TT s t))^[0] g origin
    rw [halves, tsum_eq_single {(0, 0)} (by simp +contextual [share, half_zero])]
    --> ⊢ ∑' (σ : Col), share {(0, 0)} (↑0) σ * (fug ^ #{(0, 0)} * (g ∘ stateOf) σ) = …
    have := stateOf_sh origin 0
    --> this : stateOf ((↑origin).sh 0) = origin
    rw [Col.sh_zero] at this
    --> this : stateOf ↑origin = origin
    simp [share, half_zero, desc_zero, this, show origin.1.p = 0 from rfl, h_basic]
  | succ m ih =>
    --> ih : ∀ (g : State → ℝ≥0∞), halves m (g ∘ stateOf) = fug * (Renewal.app fun s t => ofReal (TT s t))^[m] g origin
    --> ⊢ halves (m + 1) (g ∘ stateOf) = fug * (Renewal.app fun s t => ofReal (TT s t))^[m + 1] g origin
    rw [halves_succ, Function.iterate_succ_apply, ← ih]
    --> ⊢ halves m (transfer (g ∘ stateOf)) = halves m (Renewal.app (fun s t => ofReal (TT s t)) g ∘ stateOf)
    congr 1; ext σ
    --> σ : Col  ⊢ transfer (g ∘ stateOf) σ = (Renewal.app (fun s t => ofReal (TT s t)) g ∘ stateOf) σ
    obtain ⟨⟨s, y⟩, rfl⟩ := place_bij.2 σ
    --> s : State;  y : ℤ
    --> ⊢ transfer (g ∘ stateOf) ((fun p => (↑p.1).sh p.2) (s, y)) = … ((fun p => (↑p.1).sh p.2) (s, y))
    rw [transfer, ← (Equiv.ofBijective _ place_bij).tsum_eq, ENNReal.tsum_prod']
    --> ⊢ ∑' (a : State) (b : ℤ), ofReal (acc 0 ((fun p => (↑p.1).sh p.2) (s, y)) ((Equiv.ofBijective (fun p => (↑p.1).sh p.2) ⋯) (a, b))) * (ofReal ((Equiv.ofBijective (fun p => (↑p.1).sh p.2) ⋯) (a, b)).mass * (g ∘ stateOf) ((Equiv.ofBijective (fun p => (↑p.1).sh p.2) ⋯) (a, b))) = …
    refine tsum_congr fun t => ?_
    --> t : State
    --> ⊢ ∑' (b : ℤ), ofReal (acc 0 ((fun p => (↑p.1).sh p.2) (s, y)) (… (t, b))) * (ofReal (… (t, b)).mass * (g ∘ stateOf) (… (t, b))) = (fun s t => ofReal (TT s t)) (stateOf ((fun p => (↑p.1).sh p.2) (s, y))) t * g t
    simp only [Equiv.ofBijective_apply, Function.comp, stateOf_sh, Col.mass, Col.sh_p, Col.card_sh, ENNReal.tsum_mul_right, TT]
    --> ⊢ (∑' (i : ℤ), ofReal (acc 0 ((↑s).sh y) ((↑t).sh i))) * (ofReal (↑(mu2 (↑t).p) / 2 / growth ^ #(↑t).A) * g t) = ofReal (ker 0 s t * (↑(mu2 (↑t).p) / 2 / growth ^ #(↑t).A)) * g t
    rw [ENNReal.ofReal_mul (ker_nonneg ..), ← Renewal.esum (fun _ => acc_nonneg ..) (hasSum_ker 0 s t), mul_assoc, ← (Equiv.addRight y).tsum_eq]
    --> ⊢ (∑' (c : ℤ), ofReal (acc 0 ((↑s).sh y) ((↑t).sh ((Equiv.addRight y) c)))) * … = (∑' (i : ℤ), ofReal (acc 0 (↑s) ((↑t).sh i))) * (ofReal … * g t)
    simp only [Equiv.coe_addRight, ← Col.sh_sh, acc_sh]

lemma single_iff (s : State) (y : ℤ) : s = origin ↔ ∃ z, (s.1.sh y).A = {z} := by
  rw [← card_eq_one, Col.card_sh]
  --> ⊢ s = origin ↔ #(↑s).A = 1
  refine ⟨fun h => by rw [h]; rfl, fun h => Subtype.ext ?_⟩
  --> h : #(↑s).A = 1  ⊢ ↑s = ↑origin
  have : s.1.A = {0} := (eq_of_subset_of_card_le (by simp only [singleton_subset_iff, mem_idx, s.2]) h.le).symm
  exact Col.ext ((h_pat_ends _ s.1.hp).2.2.2.2.resolve_right (by rw [← s.1.hA, this]; decide)) this

def returns (m : ℕ) : ℝ≥0∞ := Renewal.ret (fun s t => ofReal (TT s t)) origin m origin

lemma bridges (m : ℕ) : ∑' P, (if Bridge P m then fug ^ #P else 0) = fug * returns m := by
  rw [returns, Renewal.ret, ← halves_eq]
  --> ⊢ … = halves m ((fun s => if s = origin then 1 else 0) ∘ stateOf)
  refine tsum_congr fun P => ?_
  --> P : Finset Site
  --> ⊢ (if Bridge P m then fug ^ #P else 0) = ∑' (σ : Col), share P (↑m) σ * (fug ^ #P * … σ)
  refine ((share_mul (c := if ∃ y, column P m = {y} then fug ^ #P else 0) fun σ _ h => ?_).trans (by grind [Bridge])).symm
  --> σ : Col;  x✝ : Half P ↑m;  h : Desc P (↑m) σ
  --> ⊢ fug ^ #P * … = if ∃ y, column P ↑m = {y} then fug ^ #P else 0
  obtain ⟨⟨s, y⟩, rfl⟩ := place_bij.2 σ
  --> s : State;  y : ℤ;  h : Desc P (↑m) ((fun p => (↑p.1).sh p.2) (s, y))
  --> ⊢ fug ^ #P * … ((fun p => (↑p.1).sh p.2) (s, y)) = …
  simp [← h.1, ← single_iff, stateOf_sh]

lemma count_le {L : ℝ} (hL : 1 ≤ L) (h : ∀ m, returns m ≤ ofReal (L ^ m)) (n : ℕ) :
    Finite {P // Omino n P} ∧ count n ≤ (n + 2 : ℕ) * (L * growth) ^ (n + 2) := by
  have g0 := growth_pos
  --> g0 : 0 < growth
  have f1 : fug ≤ 1 := ENNReal.ofReal_le_one.2 (inv_le_one_of_one_le₀ h_basic.2.2.2.2.2)
  choose m Q hB hn hQ using fun P : {P // Omino n P} => P.2.bridge
  --> m : { P // Omino n P } → ↥(range (n + 2));  Q : { P // Omino n P } → Finset Site
  --> hB : ∀ (P : { P // Omino n P }), Bridge (Q P) ↑(m P);  hn : ∀ (P : { P // Omino n P }), #(Q P) ≤ n + 2
  --> hQ : ∀ (P : { P // Omino n P }) (i y : ℤ), (i, y) ∈ ↑P ↔ (i + 1, y) ∈ Q P ∧ 0 ≤ i ∧ i + 1 < ↑↑(m P)
  have : ∑' _ : {P // Omino n P}, fug ^ (n + 2) ≤ (n + 2 : ℕ) * ofReal (L ^ (n + 2)) := calc
    _ ≤ ∑' p : range (n + 2) × Finset Site, if Bridge p.2 p.1 then fug ^ #p.2 else 0 := by
      refine le_trans (ENNReal.tsum_le_tsum fun P => ?_) (ENNReal.tsum_comp_le_tsum_of_injective (f := fun P => (m P, Q P)) (fun P R e => ?_) _)
      --> P : { P // Omino n P }
      --> ⊢ fug ^ (n + 2) ≤ if Bridge (m P, Q P).2 ↑(m P, Q P).1 then fug ^ #(m P, Q P).2 else 0
      · rw [if_pos (hB P)]; /-> ⊢ fug ^ (n + 2) ≤ fug ^ #(m P, Q P).2 -/ exact pow_le_pow_right_of_le_one' f1 (hn P)
      --> P R : { P // Omino n P };  e : (fun P => (m P, Q P)) P = (fun P => (m P, Q P)) R  ⊢ P = R
      · rw [Prod.mk.injEq] at e; ext ⟨i, y⟩; /-> e : m P = m R ∧ Q P = Q R;  i y : ℤ  ⊢ (i, y) ∈ ↑P ↔ (i, y) ∈ ↑R -/ rw [hQ, hQ, e.1, e.2]
    _ ≤ ∑' _ : range (n + 2), ofReal (L ^ (n + 2)) := by
      rw [ENNReal.tsum_prod']
      --> ⊢ (∑' (a : ↥(range (n + 2))) (b : Finset Site), if Bridge (a, b).2 ↑(a, b).1 then fug ^ #(a, b).2 else 0) ≤ …
      refine ENNReal.tsum_le_tsum fun m => (bridges m).trans_le ?_
      --> hB : ∀ (P : { P // Omino n P }), Bridge (Q P) ↑(m✝ P)
      --> hQ : ∀ (P : { P // Omino n P }) (i y : ℤ), (i, y) ∈ ↑P ↔ (i + 1, y) ∈ Q P ∧ 0 ≤ i ∧ i + 1 < ↑↑(m✝ P)
      --> m : ↥(range (n + 2))  ⊢ fug * returns ↑m ≤ ofReal (L ^ (n + 2))
      grw [f1, h, one_mul, pow_le_pow_right₀ hL (mem_range.1 m.2).le]
    _ = _ := by simp
  --> this : ∑' (x : { P // Omino n P }), fug ^ (n + 2) ≤ ↑(n + 2) * ofReal (L ^ (n + 2))
  rw [ENNReal.tsum_const] at this
  --> this : ↑(ENat.card { P // Omino n P }) * fug ^ (n + 2) ≤ ↑(n + 2) * ofReal (L ^ (n + 2))
  have fin : Finite {P // Omino n P} := by
    by_contra! inf
    --> inf : Infinite { P // Omino n P }  ⊢ False
    exact ne_top_of_le_ne_top (by finiteness) this (by simp [fug, g0])
  replace this := ENNReal.toReal_mono (by finiteness) this
  --> this : (↑(ENat.card { P // Omino n P }) * fug ^ (n + 2)).toReal ≤ (↑(n + 2) * ofReal (L ^ (n + 2))).toReal
  simp only [ENat.card_eq_coe_natCard, ENat.toENNReal_coe, ENNReal.toReal_mul, ENNReal.toReal_pow, ENNReal.toReal_natCast, fug] at this
  --> this : ↑(Nat.card { P // Omino n P }) * (ofReal growth⁻¹).toReal ^ (n + 2) ≤ ↑(n + 2) * (ofReal (L ^ (n + 2))).toReal
  rw [ENNReal.toReal_ofReal (by positivity), ENNReal.toReal_ofReal (by positivity), inv_pow, mul_inv_le_iff₀ (by positivity)] at this
  --> this : ↑(Nat.card { P // Omino n P }) ≤ ↑(n + 2) * L ^ (n + 2) * growth ^ (n + 2)
  exact ⟨fin, this.trans_eq (by ring)⟩

lemma roots_le {a b : ℝ} (ha : 0 < a) (hb : a < b) (h : ∀ n, count n ≤ (n + 2 : ℕ) * a ^ (n + 2)) :
    ∀ᶠ n : ℕ in atTop, (count n : ℝ) ^ (1 / (n : ℝ)) ≤ b := by
  have b0 := ha.trans hb
  --> b0 : 0 < b
  filter_upwards [((tendsto_self_mul_const_pow_of_lt_one (r := a / b) (by positivity) ((div_lt_one b0).2 hb)).comp
    (tendsto_add_atTop_nat 2)).eventually_le_const (u := 1 / b ^ 2) (by positivity), eventually_gt_atTop 0] with n hn n0
  --> n : ℕ;  hn : ((fun n => ↑n * (a / b) ^ n) ∘ fun a => a + 2) n ≤ 1 / b ^ 2;  n0 : 0 < n
  rw [one_div, Real.rpow_inv_le_iff_of_pos (by simp) b0.le (by simpa), Real.rpow_natCast]
  --> ⊢ ↑(count n) ≤ b ^ n
  rw [Function.comp, div_pow, ← mul_div_assoc, div_le_iff₀ (by positivity)] at hn
  --> hn : ↑(n + 2) * a ^ (n + 2) ≤ 1 / b ^ 2 * b ^ (n + 2)
  exact (h n).trans (hn.trans_eq (by field_simp; /-> ⊢ b ^ (n + 2) = b ^ 2 * b ^ n -/ ring))

theorem upper_of_returns (h : ∀ m, returns m ≤ ofReal (1 ^ m)) : value ≤ growth :=
  le_of_forall_gt_imp_ge_of_dense fun _ hb => limsup_le_of_le (isCoboundedUnder_le_of_le _ (x := 0) fun _ => by positivity)
    (roots_le growth_pos hb fun n => by simpa using (count_le le_rfl h n).2)

theorem lower_of_returns {L : ℝ} (hL : 1 ≤ L) (h : ∀ m, returns m ≤ ofReal (L ^ m)) (hv : value < growth) : ∑' m, returns m ≠ ⊤ := by
  have g0 := growth_pos
  --> g0 : 0 < growth
  obtain ⟨b, hb, hg⟩ := exists_between (max_lt hv g0)
  --> b : ℝ;  hb : max value 0 < b;  hg : b < growth
  obtain ⟨hb, b0⟩ := max_lt_iff.1 hb
  --> hb : value < b;  b0 : 0 < b
  have S : Summable fun n => count n * growth⁻¹ ^ n := by
    refine (summable_geometric_of_lt_one (r := b / growth) (by positivity) ((div_lt_one g0).2 hg)).of_norm_bounded_eventually_nat ?_
    --> ⊢ ∀ᶠ (i : ℕ) in atTop, ‖↑(count i) * growth⁻¹ ^ i‖ ≤ (b / growth) ^ i
    filter_upwards [eventually_lt_of_limsup_lt hb ⟨_, roots_le (by positivity) (lt_add_one _) fun n => (count_le hL h n).2⟩,
      eventually_gt_atTop 0] with n hn n0
    --> n : ℕ;  hn : ↑(count n) ^ (1 / ↑n) < b;  n0 : 0 < n  ⊢ ‖↑(count n) * growth⁻¹ ^ n‖ ≤ (b / growth) ^ n
    rw [one_div, Real.rpow_inv_lt_iff_of_pos (by simp) b0.le (by simpa), Real.rpow_natCast] at hn
    --> hn : ↑(count n) < b ^ n
    grw [Real.norm_of_nonneg (by positivity), hn, ← mul_pow, div_eq_mul_inv]
  have : fug * ∑' m, returns m ≤ ∑' n, ofReal (count n * growth⁻¹ ^ n) := calc
    _ = ∑' p : {p : ℕ × Finset Site | Bridge p.2 p.1}, fug ^ #p.1.2 := by
      rw [_root_.tsum_subtype _ fun p : ℕ × Finset Site => fug ^ #p.2, ENNReal.tsum_prod', ← ENNReal.tsum_mul_left]
      --> ⊢ ∑' (i : ℕ), fug * returns i = ∑' (a : ℕ) (b : Finset Site), {p | Bridge p.2 p.1}.indicator (fun p => fug ^ #p.2) (a, b)
      exact tsum_congr fun m => (bridges m).symm
    _ ≤ ∑' p : Σ n, {P // Omino n P}, fug ^ p.1 :=
      ENNReal.tsum_comp_le_tsum_of_injective (f := fun p : {p : ℕ × Finset Site | Bridge p.2 p.1} => (⟨_, _, Bridge.omino p.2⟩ : Σ n, {P // Omino n P}))
        (fun ⟨⟨m, P⟩, hP⟩ ⟨⟨n, Q⟩, hQ⟩ e => by
          --> x✝¹ x✝ : ↑{p | Bridge p.2 p.1};  m : ℕ;  P : Finset Site;  hP : (m, P) ∈ {p | Bridge p.2 p.1};  n : ℕ
          --> Q : Finset Site;  hQ : (n, Q) ∈ {p | Bridge p.2 p.1}
          --> e : (fun p => ⟨#(↑p).2, ⟨(↑p).2, ⋯⟩⟩) ⟨(m, P), hP⟩ = (fun p => ⟨#(↑p).2, ⟨(↑p).2, ⋯⟩⟩) ⟨(n, Q), hQ⟩
          --> ⊢ ⟨(m, P), hP⟩ = ⟨(n, Q), hQ⟩
          obtain rfl : P = Q := congrArg (·.2.1) e
          --> ⊢ ⟨(m, P), hP⟩ = ⟨(n, P), hQ⟩
          simpa using le_antisymm (Bridge.le hP hQ) (Bridge.le hQ hP)) fun p => fug ^ p.1
    _ = _ := by
      rw [ENNReal.tsum_sigma']
      --> ⊢ ∑' (a : ℕ) (b : { P // Omino a P }), fug ^ ⟨a, b⟩.fst = ∑' (n : ℕ), ofReal (↑(count n) * growth⁻¹ ^ n)
      refine tsum_congr fun n => ?_
      --> n : ℕ  ⊢ ∑' (b : { P // Omino n P }), fug ^ ⟨n, b⟩.fst = ofReal (↑(count n) * growth⁻¹ ^ n)
      have := (count_le hL h n).1
      --> this : Finite { P // Omino n P }
      rw [ENNReal.ofReal_mul (by simp), ENNReal.ofReal_pow (by positivity)]
      --> ⊢ ∑' (b : { P // Omino n P }), fug ^ ⟨n, b⟩.fst = ofReal ↑(count n) * ofReal growth⁻¹ ^ n
      simp only [ENNReal.tsum_const, ENat.card_eq_coe_natCard, ENNReal.ofReal_natCast]; /-> ⊢ ↑↑(Nat.card { P // Omino n P }) * fug ^ n = ↑(count n) * ofReal growth⁻¹ ^ n -/ rfl
  exact fun e => ne_top_of_le_ne_top S.tsum_ofReal_ne_top this (by simp [e, fug, g0])

end Poly

end
end

section -- P.SpecAuto



-- Written by tools/spec.py.
namespace Poly
set_option genInjectivity false in
set_option genSizeOf false in
class Auto [Words] where
  «dim» («c» : ℕ) : ℕ
  «turn» («c» : ℕ) : ℕ
  «wc» («c» : ℕ) («d» : ℕ) : ℝ
  «gg» («c» : ℕ) («i» : ℕ) : ℝ
  «slot» («c» : ℕ) («d» : ℕ) : ℕ
  «nchunk» : ℕ
  «zat» («c» : ℕ) («k» : ℕ) («i» : ℕ) («p» : ℕ) : ℕ
  … (the rest restates the numerics in Lean)
export Auto («dim» «turn» «wc» «gg» «slot» «nchunk» «zat» «zword» «zscale» «vplanes» «vat» «bat» «nnear» «near» «roof» «signed» «signed_eq» «unbias» «unbias_eq» «delta» «delta_eq» «zdigit» «zdigit_eq» «zvalue» «zvalue_eq» «sig» «sig_eq» «zturned» «zturned_eq» «feeds» «feeds_eq» «weigh» «weigh_eq» «h_auto_ends» «h_turns» «h_sigs» «h_slots» «h_zlens» «h_zsymm» «h_nears» «h_weigh_end» «h_roofs»)
end Poly

end

section -- P.Auto



/-! The automaton's matrices, and sums over the words that a transducer accepts. -/
open Finset Matrix Filter Topology
noncomputable section
namespace Poly
irreducible_def D : ℕ := 4080
instance : NeZero D := ⟨by simp [D_def]⟩
variable [Words] {c d s t n : ℕ}

section
variable {E : Type} [AddCommGroup E] [Module ℝ E]

lemma arc_cases (hs : s < nn) (ht : t < nn) :
    arc s t = 0 ∨ arc s t = 1 ∧ kind t = kind s ∧ edge (ca s) (ca t) = 1 ∧ edge (cb s) (cb t) = 1 ∧ ca s + cb s ≠ 0 := by
  have := h_moves s (by omega) _ (h_nodes t ht).1 _ (h_nodes t ht).2.1
  --> this : nx s (ca t) (cb t) = nn ∨ s < nn ∧ nx s (ca t) (cb t) < nn ∧ ca (nx s (ca t) (cb t)) = ca t ∧ cb (nx s (ca t) (cb t)) = cb t ∧ kind (nx s (ca t) (cb t)) = kind s ∧ edge (ca s) (ca t) = 1 ∧ edge (cb s) (cb t) = 1 ∧ ca s + cb s ≠ 0
  rw [arc_eq]; /-> ⊢ (if nx s (ca t) (cb t) = t then 1 else 0) = 0 ∨ (if nx s (ca t) (cb t) = t then 1 else 0) = 1 ∧ … -/ grind

lemma yes_cases (t u v : ℕ) : yes t u v = 0 ∨ t < nn ∧ u % 16 = ca t ∧ v % 16 = cb t := by
  rw [yes, Accepts]; /-> ⊢ (if t < nn ∧ ca t = u % 16 ∧ cb t = v % 16 ∧ (u + v ≠ 0 → Accepts (nx t (u / 16 % 16) (v / 16 % 16)) (u / 16) (v / 16)) then 1 else 0) = 0 ∨ … -/ grind

lemma yes_nonneg (t u v : ℕ) : 0 ≤ yes t u v := by unfold yes; /-> ⊢ 0 ≤ if Accepts t u v then 1 else 0 -/ positivity
lemma yes_le (t u v : ℕ) : yes t u v ≤ 1 := by unfold yes; /-> ⊢ (if Accepts t u v then 1 else 0) ≤ 1 -/ split_ifs <;> simp

lemma yes_succ (hs : s < nn) (u v : ℕ) : yes s (ca s + 16 * u) (cb s + 16 * v) =
    (if u = 0 then if ca s + cb s + v = 0 then 1 else 0 else 0) + ∑ t ∈ range nn, arc s t * yes t u v := by
  obtain ⟨ha, hb, -⟩ := h_nodes s hs
  --> ha : ca s < 16;  hb : cb s < 16
  by_cases h : ca s + 16 * u + (cb s + 16 * v) = 0
  --> h : ca s + 16 * u + (cb s + 16 * v) = 0
  · rw [rzero fun t ht => by simp [show arc s t = 0 by have := arc_cases hs ht; omega], yes, Accepts]; /-> ⊢ (if s < nn ∧ ca s = (ca s + 16 * u) % 16 ∧ cb s = (cb s + 16 * v) % 16 ∧ (ca s + 16 * u + (cb s + 16 * v) ≠ 0 → Accepts (nx s ((ca s + 16 * u) / 16 % 16) ((cb s + 16 * v) / 16 % 16)) ((ca s + 16 * u) / 16) ((cb s + 16 * v) / 16)) then 1 else 0) = … + 0 -/ grind
  --> h : ¬ca s + 16 * u + (cb s + 16 * v) = 0
  have : yes s (ca s + 16 * u) (cb s + 16 * v) = yes (nx s (u % 16) (v % 16)) u v := by
    rw [yes, Accepts, show (ca s + 16 * u) / 16 = u by omega, show (cb s + 16 * v) / 16 = v by omega, yes]; /-> ⊢ (if s < nn ∧ ca s = (ca s + 16 * u) % 16 ∧ cb s = (cb s + 16 * v) % 16 ∧ (ca s + 16 * u + (cb s + 16 * v) ≠ 0 → Accepts (nx s (u % 16) (v % 16)) u v) then 1 else 0) = if Accepts (nx s (u % 16) (v % 16)) u v then 1 else 0 -/ grind
  rw [this, ← ite_and, if_neg (by omega), zero_add, sum_eq_single (nx s (u % 16) (v % 16))]
  --> ⊢ yes (nx s (u % 16) (v % 16)) u v = ↑(arc s (nx s (u % 16) (v % 16))) * yes (nx s (u % 16) (v % 16)) u v
  · have := yes_cases (nx s (u % 16) (v % 16)) u v; push_cast [arc_eq]; /-> this : yes (nx s (u % 16) (v % 16)) u v = 0 ∨ nx s (u % 16) (v % 16) < nn ∧ u % 16 = ca (nx s (u % 16) (v % 16)) ∧ v % 16 = cb (nx s (u % 16) (v % 16))  ⊢ yes (nx s (u % 16) (v % 16)) u v = (if nx s (ca (nx s (u % 16) (v % 16))) (cb (nx s (u % 16) (v % 16))) = nx s (u % 16) (v % 16) then 1 else 0) * yes (nx s (u % 16) (v % 16)) u v -/ grind
  --> ⊢ ∀ b ∈ range nn, b ≠ nx s (u % 16) (v % 16) → ↑(arc s b) * yes b u v = 0
  · intro t _ _; have := yes_cases t u v; push_cast [arc_eq]; /-> t : ℕ;  a✝¹ : t ∈ range nn;  a✝ : t ≠ nx s (u % 16) (v % 16);  this : yes t u v = 0 ∨ t < nn ∧ u % 16 = ca t ∧ v % 16 = cb t  ⊢ (if nx s (ca t) (cb t) = t then 1 else 0) * yes t u v = 0 -/ grind
  --> ⊢ nx s (u % 16) (v % 16) ∉ range nn → ↑(arc s (nx s (u % 16) (v % 16))) * yes (nx s (u % 16) (v % 16)) u v = 0
  · have := yes_cases (nx s (u % 16) (v % 16)) u v; /-> this : yes (nx s (u % 16) (v % 16)) u v = 0 ∨ nx s (u % 16) (v % 16) < nn ∧ u % 16 = ca (nx s (u % 16) (v % 16)) ∧ v % 16 = cb (nx s (u % 16) (v % 16)) -/ grind

lemma yes_zero (ht : t < nn) : yes t 0 0 = if ca t + cb t = 0 then 1 else 0 := by rw [yes, Accepts]; /-> ⊢ (if t < nn ∧ ca t = 0 % 16 ∧ cb t = 0 % 16 ∧ (0 + 0 ≠ 0 → Accepts (nx t (0 / 16 % 16) (0 / 16 % 16)) (0 / 16) (0 / 16)) then 1 else 0) = if ca t + cb t = 0 then 1 else 0 -/ simp [ht]

omit [Words] in
lemma cons_mod (hc : c < 16) (v : ℕ) : (c + 16 * v) % 16 = c := by omega
omit [Words] in
lemma cons_div (hc : c < 16) (v : ℕ) : (c + 16 * v) / 16 = v := by omega

lemma wt_cons {w : ℕ → ℕ → ℝ} (h : w 0 0 = 1) (hc : c < 16) (v : ℕ) : wt w (c + 16 * v) = w c (v % 16) * wt w v := by
  rw [wt_step h, cons_mod hc, cons_div hc]

lemma sum_cons16 {f : ℕ → E} (hc : c < 16) (h : ∀ v, v % 16 ≠ c → f v = 0) :
    ∑ v ∈ range (16 ^ (n + 1)), f v = ∑ v ∈ range (16 ^ n), f (c + 16 * v) := by
  rw [pow_succ', sum_range_mul]
  --> ⊢ ∑ y ∈ range (16 ^ n), ∑ a ∈ range 16, f (16 * y + a) = ∑ v ∈ range (16 ^ n), f (c + 16 * v)
  exact rcongr fun v _ => by rw [rsingle hc fun i _ _ => h _ (by omega), add_comm]

def ps (n t v : ℕ) (f : ℕ → E) : E := ∑ u ∈ range (16 ^ n), yes t u v • f u
def pj (n t : ℕ) (f : ℕ → ℕ → E) : E := ∑ v ∈ range (16 ^ n), ps n t v (f · v)

lemma ps_off {v : ℕ} (h : v % 16 ≠ cb t) (f : ℕ → E) : ps n t v f = 0 :=
  rzero fun u _ => by rw [(yes_cases t u v).resolve_right (by omega), zero_smul]

lemma ps_succ (hs : s < nn) (v : ℕ) {f : ℕ → E} (g : ℕ → ℕ → E)
    (h : ∀ t u, kind t = kind s → u % 16 = ca t → v % 16 = cb t → f (ca s + 16 * u) = g t u) :
    ps (n + 1) s (cb s + 16 * v) f = (if ca s + cb s + v = 0 then f 0 else 0) + ∑ t ∈ range nn, (arc s t : ℝ) • ps n t v (g t) := by
  rw [ps, sum_cons16 (h_nodes s hs).1 fun u _ => by rw [(yes_cases ..).resolve_right (by omega), zero_smul]]
  --> ⊢ ∑ v_1 ∈ range (16 ^ n), yes s (ca s + 16 * v_1) (cb s + 16 * v) • f (ca s + 16 * v_1) = …
  simp only [yes_succ hs, add_smul, sum_add_distrib, sum_smul, ps, smul_sum, mul_smul]
  --> ⊢ ∑ x ∈ range (16 ^ n), (if x = 0 then if ca s + cb s + v = 0 then 1 else 0 else 0) • f (ca s + 16 * x) + ∑ x ∈ range (16 ^ n), ∑ x_1 ∈ range nn, ↑(arc s x_1) • yes x_1 x v • f (ca s + 16 * x) = … + ∑ t ∈ range nn, ∑ x ∈ range (16 ^ n), ↑(arc s t) • yes t x v • g t x
  congr 1
  --> ⊢ … = if ca s + cb s + v = 0 then f 0 else 0
  · rw [rsingle (a := 0) (by positivity) (by simp +contextual)]; /-> ⊢ (if 0 = 0 then … else 0) • f (ca s + 16 * 0) = … -/ split_ifs <;> simp_all
  --> ⊢ ∑ x ∈ range (16 ^ n), ∑ x_1 ∈ range nn, ↑(arc s x_1) • yes x_1 x v • f (ca s + 16 * x) = ∑ t ∈ range nn, ∑ x ∈ range (16 ^ n), ↑(arc s t) • yes t x v • g t x
  · refine sum_comm.trans (rcongr fun t ht => rcongr fun u _ => ?_)
    --> t : ℕ;  ht : t < nn;  u : ℕ;  x✝ : u < 16 ^ n
    --> ⊢ ↑(arc s t) • yes t u v • f (ca s + 16 * u) = ↑(arc s t) • yes t u v • g t u
    obtain e | e := arc_cases hs ht; /-> e : arc s t = 0 -/ · simp [e]
    --> e : arc s t = 1 ∧ kind t = kind s ∧ edge (ca s) (ca t) = 1 ∧ edge (cb s) (cb t) = 1 ∧ ca s + cb s ≠ 0
    obtain e' | e' := yes_cases t u v; /-> e' : yes t u v = 0 -/ · simp [e']
    --> e' : t < nn ∧ u % 16 = ca t ∧ v % 16 = cb t
    rw [h t u e.2.1 e'.2.1 e'.2.2]

lemma pj_succ (hs : s < nn) {f : ℕ → ℕ → E} (g : ℕ → ℕ → ℕ → E)
    (h : ∀ t u v, kind t = kind s → u % 16 = ca t → v % 16 = cb t → f (ca s + 16 * u) (cb s + 16 * v) = g t u v) :
    pj (n + 1) s f = (if ca s + cb s = 0 then f 0 0 else 0) + ∑ t ∈ range nn, (arc s t : ℝ) • pj n t (g t) := by
  rw [pj, sum_cons16 (h_nodes s hs).2.1 fun v h => ps_off h _, rcongr fun v _ => ps_succ hs v (g · · v) (h · · v), sum_add_distrib, sum_comm]
  --> ⊢ ((∑ x ∈ range (16 ^ n), if ca s + cb s + x = 0 then f 0 (cb s + 16 * x) else 0) + ∑ y ∈ range nn, ∑ x ∈ range (16 ^ n), ↑(arc s y) • ps n y x fun x2 => g y x2 x) = …
  simp only [pj, smul_sum]
  --> ⊢ … = … + ∑ t ∈ range nn, ∑ x ∈ range (16 ^ n), ↑(arc s t) • ps n t x fun x_1 => g t x_1 x
  rw [rsingle (a := 0) (by positivity) (by simp +contextual)]; /-> ⊢ ((if ca s + cb s + 0 = 0 then f 0 (cb s + 16 * 0) else 0) + …) = … -/ split_ifs <;> simp_all

lemma pj_zero (hs : s < nn) (f : ℕ → ℕ → E) : pj 0 s f = if ca s + cb s = 0 then f 0 0 else 0 := by simp [pj, ps, yes_zero hs]
end

abbrev Vec := Fin D → ℝ
abbrev Mat := Matrix (Fin D) (Fin D) ℝ

def sd (a : ℕ) : ℝ := (a % 134217728 : ℕ) - 67108864
def dig (w : ℕ → ℕ) (h j : ℕ) : ℕ :=
  if j < 16 * (h % 256) then (if j % 2 = 0 then w (h / 256 + j / 2) else w (h / 256 + j / 2) / 68719476736) % 134217728 else 67108864
def dg (w : ℕ → ℕ) (h j : ℕ) : ℝ := dig w h j - (67108864 : ℕ)
def dbl (a b c d : ℕ) : ℕ := a % 134217728 * (b % 134217728) + c % 134217728 * (d % 134217728) + 18014398509481984 -
  67108864 * (a % 134217728 + b % 134217728 + c % 134217728 + d % 134217728)
def rawdot (A B : ℕ → ℕ) (h g : ℕ) : ℕ := ∑ j ∈ range (8 * min (h % 256) (g % 256)),
  dbl (A (h / 256 + j)) (B (g / 256 + j)) (A (h / 256 + j) / 68719476736) (B (g / 256 + j) / 68719476736)

lemma sd_mul (a b : ℕ) : |sd a * sd b| ≤ 67108864 * 67108864 := by
  have (a : ℕ) : |sd a| ≤ 67108864 := by
    have := Nat.cast_lt (α := ℝ).2 (show a % 134217728 < 134217728 by omega)
    --> this : ↑(a % 134217728) < ↑134217728
    rw [sd, abs_le]; constructor <;> norm_num at this ⊢; /-> this : a % 134217728 < 134217728  ⊢ a % 134217728 ≤ 134217728 -/ exact this.le
  grw [abs_mul, this, this]

lemma dbl_cast (a b c d : ℕ) : (dbl a b c d : ℝ) = sd a * sd b + sd c * sd d + 9007199254740992 := by
  have h1 := (abs_le.1 (sd_mul a b)).1
  --> h1 : -(67108864 * 67108864) ≤ sd a * sd b
  have h2 := (abs_le.1 (sd_mul c d)).1
  --> h2 : -(67108864 * 67108864) ≤ sd c * sd d
  unfold sd at *
  --> h1 : -(67108864 * 67108864) ≤ (↑(a % 134217728) - 67108864) * (↑(b % 134217728) - 67108864)
  --> h2 : -(67108864 * 67108864) ≤ (↑(c % 134217728) - 67108864) * (↑(d % 134217728) - 67108864)
  --> ⊢ ↑(dbl a b c d) = (↑(a % 134217728) - 67108864) * (↑(b % 134217728) - 67108864) + (↑(c % 134217728) - 67108864) * (↑(d % 134217728) - 67108864) + 9007199254740992
  rw [dbl, Nat.cast_sub (Nat.cast_le (α := ℝ).1 _)] <;> push_cast <;> linarith

lemma dg_zero {w : ℕ → ℕ} {h j : ℕ} (hj : 16 * (h % 256) ≤ j) : dg w h j = 0 := by rw [dg, dig, if_neg (by omega), sub_self]

lemma dg_pair (w : ℕ → ℕ) (h : ℕ) {j : ℕ} (hj : j < 8 * (h % 256)) :
    dg w h (2 * j) = sd (w (h / 256 + j)) ∧ dg w h (2 * j + 1) = sd (w (h / 256 + j) / 68719476736) := by
  constructor <;> rw [dg, dig, if_pos (by omega)] <;> simp [sd, show (2 * j + 1) / 2 = j by omega]

variable [Auto]

lemma signed_sub (a b : ℕ) : signed a b = a - b := by
  rw [signed_eq]; split_ifs <;> rw [Nat.cast_sub (by omega)]; /-> h✝ : ¬b ≤ a  ⊢ -(↑b - ↑a) = ↑a - ↑b -/ ring

lemma sum_dbl (f : ℕ → ℝ) {g : ℕ → ℕ} (hn : n < 256) (h0 : ∀ j, 16 * n ≤ j → f j = 0)
    (h : ∀ j < 8 * n, g j = f (2 * j) + f (2 * j + 1) + 9007199254740992) :
    signed (∑ j ∈ range (8 * n), g j) (n * 72057594037927936) = ∑ j : Fin D, f j := by
  rw [signed_sub, Nat.cast_sum, rcongr h, ← sum_range, ← sum_subset (range_mono (show 2 * (8 * n) ≤ D by rw [D_def]; /-> ⊢ 2 * (8 * n) ≤ 4080 -/ omega))
    fun j _ hj => h0 j (by grind), sum_range_mul f]
  --> ⊢ ∑ i ∈ range (8 * n), (f (2 * i) + f (2 * i + 1) + 9007199254740992) - ↑(n * 72057594037927936) = ∑ y ∈ range (8 * n), ∑ a ∈ range 2, f (2 * y + a)
  simp [sum_range_succ, sum_add_distrib]; /-> ⊢ ∑ x ∈ range (8 * n), f (2 * x) + ∑ x ∈ range (8 * n), f (2 * x + 1) + 8 * ↑n * 9007199254740992 - ↑n * 72057594037927936 = ∑ x ∈ range (8 * n), f (2 * x) + ∑ x ∈ range (8 * n), f (2 * x + 1) -/ ring

lemma unbias_raw {x h g : ℕ} (A B : ℕ → ℕ) (e : x = rawdot A B h g) : unbias x h g = ∑ j : Fin D, dg A h j * dg B g j := by
  rw [unbias_eq, e]
  --> ⊢ signed (rawdot A B h g) (min (h % 256) (g % 256) * 72057594037927936) = ∑ j, dg A h ↑j * dg B g ↑j
  refine sum_dbl (fun j => dg A h j * dg B g j) (by omega) (fun j hj => mul_eq_zero.2 (Or.imp dg_zero dg_zero (by omega))) fun j hj => ?_
  --> j : ℕ;  hj : j < 8 * min (h % 256) (g % 256)
  --> ⊢ ↑(dbl (A (h / 256 + j)) (B (g / 256 + j)) (A (h / 256 + j) / 68719476736) (B (g / 256 + j) / 68719476736)) = dg A h (2 * j) * dg B g (2 * j) + dg A h (2 * j + 1) * dg B g (2 * j + 1) + 9007199254740992
  simp only [dbl_cast, dg_pair A h (j := j) (by omega), dg_pair B g (j := j) (by omega)]

lemma zvalue_dg (c k i j : ℕ) : zvalue c k i j = ∑ p ∈ range 4, zscale p * dg zword (zat c k i p) j := by
  simp only [zvalue_eq, signed_sub, zdigit_eq, dg, dig]
  exact sum_congr rfl fun p _ => by split_ifs <;> simp

def Sg (c : ℕ) : Mat := diagonal fun i => sig c i
def Zk (c k : ℕ) : Mat := if k = 0 then Sg c else of fun i j => if i < dim c then zvalue c k i j else 0
def Zm (c d : ℕ) : Mat := if edge c d = 1 then Zk c (slot c d) else 0
def Rm (c d : ℕ) : Mat := of fun i j => Zm c d i j / sig c i

lemma sig_facts (hc : c < 16) (i : Fin D) : (sig c i = 0 ↔ dim c ≤ i) ∧ sig (turn c) i = sig c i ∧ sig 16 i = 1 ∧ 0.6 ≤ gg c i ∧ gg c i ≤ 1 :=
  (h_sigs c hc i (i.2.trans_eq D_def)).imp_left (by grind)

lemma Zm_apply (hc : c < 16) (hd : d < 16) (i j : Fin D) : Zm c d i j = if edge c d = 1 ∧ i < dim c then zvalue c (slot c d) i j else 0 := by
  by_cases h : edge c d = 1 <;> simp [Zm, Zk, h, h_slots c hc d hd]

lemma Sg_Rm (hc : c < 16) (hd : d < 16) : Sg c * Rm c d = Zm c d := by
  ext i j
  --> i j : Fin D  ⊢ (Sg c * Rm c d) i j = Zm c d i j
  have := (sig_facts hc i).1
  --> this : sig c ↑i = 0 ↔ dim c ≤ ↑i
  simp only [Sg, diagonal_mul, Rm, of_apply, Zm_apply hc hd]; /-> ⊢ sig c ↑i * ((if edge c d = 1 ∧ ↑i < dim c then zvalue c (slot c d) ↑i ↑j else 0) / sig c ↑i) = if edge c d = 1 ∧ ↑i < dim c then zvalue c (slot c d) ↑i ↑j else 0 -/ grind

lemma zvalue_turn (hc : c < 16) (hd : d < 16) (he : edge c d = 1) {i : ℕ} (hi : i < dim c) (j : ℕ) :
    zvalue c (slot c d) i j = if j < dim d then zvalue (turn d) (slot (turn d) (turn c)) j i else 0 := by
  simp only [zvalue_dg, ite_sum_zero]
  --> ⊢ ∑ p ∈ range 4, zscale p * dg zword (zat c (slot c d) i p) j = ∑ x ∈ range 4, if j < dim d then zscale x * dg zword (zat (turn d) (slot (turn d) (turn c)) j x) i else 0
  refine rcongr fun p hp => ?_
  --> p : ℕ;  hp : p < 4
  --> ⊢ … = if j < dim d then zscale p * dg zword (zat (turn d) (slot (turn d) (turn c)) j p) i else 0
  have := (h_zsymm c hc d hd).neg_resolve_left he i hi p hp
  --> this : zturned (zat c (slot c d) i p) (turn d) (slot (turn d) (turn c)) i p = 0
  simp only [zturned_eq, ite_eq_left_iff, one_ne_zero, imp_false, not_not, h_turns d hd, show ∀ h j, zdigit h j = dig zword h j from zdigit_eq] at this
  --> this : 16 * (zat c (slot c d) i p % 256) ≤ dim d + 16 ∧ ∀ j < dim d + 16, dig zword (zat c (slot c d) i p) j = if j < dim d then dig zword (zat (turn d) (slot (turn d) (turn c)) j p) i else 67108864
  by_cases hj : j < dim d + 16
  --> hj : j < dim d + 16
  · rw [dg, this.2 j hj, dg]; /-> ⊢ zscale p * (↑(if j < dim d then dig zword … i else 67108864) - ↑67108864) = if j < dim d then zscale p * (↑(dig zword (zat (turn d) (slot (turn d) (turn c)) j p) i) - ↑67108864) else 0 -/ split_ifs <;> simp
  --> hj : ¬j < dim d + 16
  · rw [dg_zero (by omega), if_neg (by omega), mul_zero]

lemma Zm_turn (hc : c < 16) (hd : d < 16) : Zm (turn d) (turn c) = (Zm c d)ᵀ := by
  ext j i
  --> j i : Fin D  ⊢ Zm (turn d) (turn c) j i = (Zm c d)ᵀ j i
  obtain ⟨c1, c2, c3, -⟩ := h_turns c hc
  --> c1 : turn c < 16;  c2 : turn (turn c) = c;  c3 : dim (turn c) = dim c
  obtain ⟨d1, d2, d3, -⟩ := h_turns d hd
  --> d1 : turn d < 16;  d2 : turn (turn d) = d;  d3 : dim (turn d) = dim d
  have e := (h_slots c hc d hd).2.1
  --> e : edge (turn d) (turn c) = edge c d
  have h1 (he hi) := zvalue_turn hc hd he (i := i) hi j
  --> h1 : edge c d = 1 → ↑i < dim c → zvalue c (slot c d) ↑i ↑j = if ↑j < dim d then zvalue (turn d) (slot (turn d) (turn c)) ↑j ↑i else 0
  have h2 (he hj) := zvalue_turn d1 c1 he (i := j) hj i
  --> h2 : edge (turn d) (turn c) = 1 → ↑j < dim (turn d) → zvalue (turn d) (slot (turn d) (turn c)) ↑j ↑i = if ↑i < dim (turn c) then zvalue (turn (turn c)) (slot (turn (turn c)) (turn (turn d))) ↑i ↑j else 0
  rw [transpose_apply, Zm_apply hc hd, Zm_apply d1 c1]; /-> ⊢ (if edge (turn d) (turn c) = 1 ∧ ↑j < dim (turn d) then zvalue (turn d) (slot (turn d) (turn c)) ↑j ↑i else 0) = if edge c d = 1 ∧ ↑i < dim c then zvalue c (slot c d) ↑i ↑j else 0 -/ grind

lemma Rm_zero (hc : c < 16) (hd : d < 16) {i j : Fin D} (h : ¬(edge c d = 1 ∧ i < dim c ∧ j < dim d)) : Rm c d i j = 0 := by
  have e (he hi) := zvalue_turn hc hd he (i := i) hi j
  --> e : edge c d = 1 → ↑i < dim c → zvalue c (slot c d) ↑i ↑j = if ↑j < dim d then zvalue (turn d) (slot (turn d) (turn c)) ↑j ↑i else 0
  rw [Rm, of_apply, Zm_apply hc hd]; /-> ⊢ (if edge c d = 1 ∧ ↑i < dim c then zvalue c (slot c d) ↑i ↑j else 0) / sig c ↑i = 0 -/ grind

lemma Rm_ends : Rm 0 0 = single 0 0 1 ∧ Rm 15 15 = single 0 0 1 := by
  have z : 0 < 16 := by simp
  have h0 : Zm 0 0 = single 0 0 1 := by
    ext i j
    --> i j : Fin D  ⊢ Zm 0 0 i j = single 0 0 1 i j
    have := zvalue_turn z z (h_loops 0 z).2 (i := 0) (by simp [h_auto_ends]) j
    --> this : zvalue 0 (slot 0 0) 0 ↑j = if ↑j < dim 0 then zvalue (turn 0) (slot (turn 0) (turn 0)) (↑j) 0 else 0
    by_cases hi : i = 0 <;> by_cases hj : j = 0 <;> simp_all [Zm_apply, h_auto_ends, h_loops, Matrix.single_apply, eq_comm (a := (0 : Fin D))]
  have h1 := Zm_turn z z
  --> h1 : Zm (turn 0) (turn 0) = (Zm 0 0)ᵀ
  have h2 := (sig_facts z 0).2.1
  --> h2 : sig (turn 0) ↑0 = sig 0 ↑0
  simp [h_auto_ends, h0] at h1 h2
  --> h1 : Zm 15 15 = single 0 0 1;  h2 : sig 15 0 = 1
  constructor <;> ext i j <;> obtain rfl | hi := eq_or_ne 0 i <;> simp [Rm, h_auto_ends, *]

def e0 : Vec := Pi.single 0 1
def suf (u : ℕ) : Vec := if u = 0 then e0 else Rm (u % 16) (u / 16 % 16) *ᵥ suf (u / 16)

lemma suf_zero : suf 0 = e0 := by rw [suf, if_pos rfl]

lemma suf_cons (hc : c < 16) (u : ℕ) : suf (c + 16 * u) = Rm c (u % 16) *ᵥ suf u := by
  rw [suf, cons_mod hc, cons_div hc, ite_eq_right_iff]
  --> ⊢ c + 16 * u = 0 → e0 = Rm c (u % 16) *ᵥ suf u
  simp +contextual [suf_zero, Rm_ends, single_mulVec, e0, Pi.single]

def nrm (c : ℕ) (x : Vec) : ℝ := ∑ j, (x j * gg c j) ^ 2
def Contracts (c : ℕ) : Prop := ∀ x, ∑ d ∈ range 16, nrm d (x ᵥ* Rm c d) / wc c d ^ 2 ≤ nrm c x

lemma nrm_nonneg (c : ℕ) (x : Vec) : 0 ≤ nrm c x := by unfold nrm; /-> ⊢ 0 ≤ ∑ j, (x j * gg c ↑j) ^ 2 -/ positivity

lemma nrm_le (hc : c < 16) (x : Vec) : nrm c x ≤ ∑ j, x j ^ 2 := sum_le_sum fun j _ => by
  --> ⊢ (x j * gg c ↑j) ^ 2 ≤ x j ^ 2
  obtain ⟨-, -, -, h1, h2⟩ := sig_facts hc j
  --> h1 : 0.6 ≤ gg c ↑j;  h2 : gg c ↑j ≤ 1
  grw [mul_pow, show gg c j ^ 2 ≤ 1 by nlinarith, mul_one]

lemma nrm_end (x : Vec) : x 0 ^ 2 ≤ nrm 0 x :=
  le_trans (by simp [h_auto_ends]) (single_le_sum (fun _ _ => sq_nonneg _) (mem_univ 0))

lemma contracts_zero : Contracts 0 := fun x => by
  --> ⊢ ∑ d ∈ range 16, nrm d (x ᵥ* Rm 0 d) / wc 0 d ^ 2 ≤ nrm 0 x
  rw [rsingle (a := 0) (by simp) fun d hd _ => ?_]
  --> ⊢ nrm 0 (x ᵥ* Rm 0 0) / wc 0 0 ^ 2 ≤ nrm 0 x
  · refine le_trans ?_ (nrm_end x)
    --> ⊢ nrm 0 (x ᵥ* Rm 0 0) / wc 0 0 ^ 2 ≤ x 0 ^ 2
    simp [Rm_ends, nrm, h_auto_ends, vecMul, dotProduct, Matrix.single_apply, ite_and]
  --> d : ℕ;  hd : d < 16;  x✝ : d ≠ 0  ⊢ nrm d (x ᵥ* Rm 0 d) / wc 0 d ^ 2 = 0
  · have := (h_edges 0 (by simp) d hd).2.2
    --> this : edge 0 d ≠ 1 ∨ 0 = d ∨ d < 0 ∧ isrun 0 + isrun d = 1
    simp [nrm, vecMul, dotProduct, Rm, Zm, show edge 0 d ≠ 1 by omega]

lemma sum_near {o : ℕ} (ho : o < 2) (hs : s < nn) (f : ℕ → ℝ) : ∑ e ∈ range (nnear o s), f (near o s e) = ∑ t ∈ range nn, feeds o s t * f t := by
  obtain ⟨h1, h2⟩ := h_nears o ho s hs
  --> h1 : ∀ e < nnear o s, near o s e < nn
  --> h2 : ∀ t < nn, (∑ e ∈ range (nnear o s), if near o s e = t then 1 else 0) = feeds o s t
  rw [← sum_fiberwise_of_maps_to' fun e he => mem_range.2 (h1 e (mem_range.1 he))]
  --> ⊢ ∑ j ∈ range nn, ∑ i ∈ range (nnear o s) with near o s i = j, f j = ∑ t ∈ range nn, ↑(feeds o s t) * f t
  exact rcongr fun t ht => by simp [← h2 t ht]

lemma wc_pos (hc : c < 16) (hd : d < 16) : 0 < wc c d := (h_slots c hc d hd).1

lemma weigh_nonneg (k : ℕ) (hc : c < 16) (hd : d < 16) : 0 ≤ weigh k c d := by
  obtain ⟨_, _, -⟩ := h_edges c hc d hd
  --> left✝¹ : 0 ≤ mu c d;  left✝ : 0 < iw c d
  have := growth_pos; have := wc_pos hc hd
  --> this✝ : 0 < growth;  this : 0 < wc c d
  rw [weigh_eq]; /-> ⊢ 0 ≤ (if k = 0 then mu c d else if k = 3 then 1 else growth ^ isrun d) * if k < 2 then iw c d * if d = 15 then 32 / 31 else 1 else wc c d -/ positivity

lemma wt_wc (u : ℕ) : 0 < wt wc u := wt_closed (0 < ·) one_pos (fun _ _ => mul_pos) (fun _ hc _ => wc_pos hc) u
lemma wt_weigh (k u : ℕ) : 0 ≤ wt (weigh k) u := wt_nonneg (fun _ hc _ => weigh_nonneg k hc) u

lemma pj_roof (n : ℕ) : ∀ s < nn, pj n s (fun u v => wt wc u * wt (weigh (kind s)) v) ≤ roof s := by
  have h (s hs) := (h_roofs s hs).2
  --> h : ∀ s < nn, 1 + ∑ e ∈ range (nnear 0 s), wc (ca s) (ca (near 0 s e)) * weigh (kind s) (cb s) (cb (near 0 s e)) * roof (near 0 s e) ≤ roof s
  have pos {s t} (hs : s < nn) (ht : t < nn) :=
    mul_nonneg (wc_pos (h_nodes s hs).1 (h_nodes t ht).1).le (weigh_nonneg (kind s) (h_nodes s hs).2.1 (h_nodes t ht).2.1)
  --> pos : ∀ {s t : ℕ}, s < nn → t < nn → 0 ≤ wc (ca s) (ca t) * weigh (kind s) (cb s) (cb t)
  induction n with (intro s hs; grw [← h s hs, sum_near two_pos hs fun t => wc _ (ca t) * weigh _ _ (cb t) * roof t])
  | zero =>
    --> s : ℕ;  hs : s < nn
    --> ⊢ (pj 0 s …) ≤ 1 + ∑ t ∈ range nn, ↑(feeds 0 s t) * (wc (ca s) (ca t) * weigh (kind s) (cb s) (cb t) * roof t)
    rw [pj_zero hs]
    --> ⊢ (if ca s + cb s = 0 then wt wc 0 * wt (weigh (kind s)) 0 else 0) ≤ …
    exact le_add_of_le_of_nonneg (by split_ifs <;> simp) (rnonneg fun t ht => mul_nonneg (by simp) (mul_nonneg (pos hs ht) (h_roofs t ht).1.le))
  | succ n ih =>
    --> ih : ∀ s < nn, (pj n s fun u v => wt wc u * wt (weigh (kind s)) v) ≤ roof s;  s : ℕ;  hs : s < nn
    --> ⊢ (pj (n + 1) s …) ≤ 1 + ∑ t ∈ range nn, ↑(feeds 0 s t) * (wc (ca s) (ca t) * weigh (kind s) (cb s) (cb t) * roof t)
    obtain ⟨ha, hb, hk, -⟩ := h_nodes s hs
    --> ha : ca s < 16;  hb : cb s < 16;  hk : kind s < 4
    rw [pj_succ hs (fun t u v => wc (ca s) (ca t) * weigh (kind s) (cb s) (cb t) * (wt wc u * wt (weigh (kind t)) v)) fun t u v h1 h2 h3 => by
      --> t u v : ℕ;  h1 : kind t = kind s;  h2 : u % 16 = ca t;  h3 : v % 16 = cb t
      --> ⊢ wt wc (ca s + 16 * u) * wt (weigh (kind s)) (cb s + 16 * v) = … * (wt wc u * wt (weigh (kind t)) v)
      rw [wt_cons (by simp [h_auto_ends]) ha, wt_cons (h_weigh_end.1 _ hk) hb, h1, h2, h3]; /-> ⊢ wc (ca s) (ca t) * wt wc u * (weigh (kind s) (cb s) (cb t) * wt (weigh (kind s)) v) = … * (wt wc u * wt (weigh (kind s)) v) -/ ring]
    --> ⊢ ((if ca s + cb s = 0 then wt wc 0 * wt (weigh (kind s)) 0 else 0) + ∑ t ∈ range nn, ↑(arc s t) • pj n t fun u v => … * (wt wc u * wt (weigh (kind t)) v)) ≤ 1 + ∑ t ∈ range nn, ↑(feeds 0 s t) * (wc (ca s) (ca t) * weigh (kind s) (cb s) (cb t) * roof t)
    refine add_le_add (by split_ifs <;> simp) (rle fun t ht => ?_)
    --> t : ℕ;  ht : t < nn  ⊢ (↑(arc s t) • …) ≤ …
    grw [← ih t ht]
    --> ⊢ … ≤ ↑(feeds 0 s t) * (… * pj n t fun u v => wt wc u * wt (weigh (kind t)) v)
    · simp [feeds_eq, pj, ps, mul_sum, mul_left_comm (yes ..)]
    --> ⊢ 0 ≤ wc (ca s) (ca t) * weigh (kind s) (cb s) (cb t)
    · exact pos hs ht

lemma tendsto_box : Tendsto (fun n => range (16 ^ n)) atTop atTop := tendsto_finset_range.comp (tendsto_pow_atTop_atTop_of_one_lt (by simp))

lemma tendsto_boxes : Tendsto (fun n => range (16 ^ n) ×ˢ range (16 ^ n)) atTop atTop :=
  tendsto_finsetProd_atTop.comp ((tendsto_box.prodMk tendsto_box).mono_right prod_atTop_atTop_eq.le)

lemma summable_yes (ht : t < nn) {f : ℕ × ℕ → ℝ} (h : ∀ p, |f p| ≤ wt wc p.1 * wt (weigh (kind t)) p.2) :
    Summable fun p : ℕ × ℕ => yes t p.1 p.2 * f p := by
  have pos (p : ℕ × ℕ) := mul_nonneg (yes_nonneg t p.1 p.2) ((abs_nonneg _).trans (h p))
  --> pos : ∀ (p : ℕ × ℕ), 0 ≤ yes t p.1 p.2 * (wt wc p.1 * wt (weigh (kind t)) p.2)
  refine (summable_of_sum_le (c := roof t) pos fun F => ?_).of_norm_bounded fun p => ?_
  --> F : Finset (ℕ × ℕ)  ⊢ ∑ x ∈ F, yes t x.1 x.2 * (wt wc x.1 * wt (weigh (kind t)) x.2) ≤ roof t
  · obtain ⟨n, hn⟩ := (tendsto_boxes.eventually_ge_atTop F).exists
    --> n : ℕ;  hn : F ⊆ range (16 ^ n) ×ˢ range (16 ^ n)
    exact (sum_le_sum_of_subset_of_nonneg hn fun p _ _ => pos p).trans ((sum_product_right ..).trans_le (pj_roof n t ht))
  --> p : ℕ × ℕ  ⊢ ‖yes t p.1 p.2 * f p‖ ≤ yes t p.1 p.2 * (wt wc p.1 * wt (weigh (kind t)) p.2)
  · have := yes_nonneg t p.1 p.2
    --> this : 0 ≤ yes t p.1 p.2
    grw [norm_mul, Real.norm_of_nonneg this, Real.norm_eq_abs, h]

class Contract : Prop where
  le : ∀ c < 16, Contracts c

variable [Contract]

lemma suf_sq (u : ℕ) : ∀ x, (x ⬝ᵥ suf u) ^ 2 ≤ nrm (u % 16) x * wt wc u ^ 2 := by
  induction u using word_induction with intro x
  --> x : Fin D → ℝ  ⊢ (x ⬝ᵥ suf 0) ^ 2 ≤ nrm (0 % 16) x * wt wc 0 ^ 2
  | h0 => simpa [suf_zero, e0] using nrm_end x
  | h u hu ih =>
    --> hu : u ≠ 0
    --> ih : ∀ (x : Fin D → ℝ), (x ⬝ᵥ suf (u / 16)) ^ 2 ≤ nrm (u / 16 % 16) x * wt wc (u / 16) ^ 2
    --> x : Fin D → ℝ
    have hc : u % 16 < 16 := by omega
    have hd : u / 16 % 16 < 16 := by omega
    have := wc_pos hc hd
    --> this : 0 < wc (u % 16) (u / 16 % 16)
    rw [suf, wt, if_neg hu, if_neg hu, dotProduct_mulVec]
    --> ⊢ (x ᵥ* Rm (u % 16) (u / 16 % 16) ⬝ᵥ suf (u / 16)) ^ 2 ≤ nrm (u % 16) x * (wc (u % 16) (u / 16 % 16) * wt wc (u / 16)) ^ 2
    grw [ih, ← Contract.le _ hc x, ← rterm hd fun _ _ => div_nonneg (nrm_nonneg ..) (sq_nonneg _)]
    --> ⊢ nrm (u / 16 % 16) (x ᵥ* Rm (u % 16) (u / 16 % 16)) * wt wc (u / 16) ^ 2 ≤ nrm (u / 16 % 16) (x ᵥ* Rm (u % 16) (u / 16 % 16)) / wc (u % 16) (u / 16 % 16) ^ 2 * …
    apply le_of_eq; /-> ⊢ nrm (u / 16 % 16) (x ᵥ* Rm (u % 16) (u / 16 % 16)) * wt wc (u / 16) ^ 2 = nrm (u / 16 % 16) (x ᵥ* Rm (u % 16) (u / 16 % 16)) / wc (u % 16) (u / 16 % 16) ^ 2 * (wc (u % 16) (u / 16 % 16) * wt wc (u / 16)) ^ 2 -/ field_simp

lemma suf_le (u : ℕ) (i : Fin D) : |suf u i| ≤ wt wc u := by
  have := suf_sq u (Pi.single i 1)
  --> this : (Pi.single i 1 ⬝ᵥ suf u) ^ 2 ≤ nrm (u % 16) (Pi.single i 1) * wt wc u ^ 2
  grw [nrm_le (by omega), single_dotProduct] at this
  --> this : (1 * suf u i) ^ 2 ≤ (∑ j, Pi.single i 1 j ^ 2) * wt wc u ^ 2
  exact abs_le_of_sq_le_sq (by simpa [Pi.single_apply] using this) (wt_wc u).le

omit [Words] [Auto] [Contract] in
lemma sq_add_le (a b : ℝ) : (a + b) ^ 2 ≤ 1.002 * a ^ 2 + 501 * b ^ 2 := by linarith [sq_nonneg (a - 500 * b)]

end Poly

end
end

section -- P.SpecOrtho




-- Written by tools/spec.py.
namespace Poly
set_option genInjectivity false in
set_option genSizeOf false in
class Ortho [Words] [Auto] where
  «here» : ℕ
  «oat» («i» : ℕ) («k» : ℕ) : ℕ
  «oword» («a» : ℕ) : ℕ
  «odigit» («h» : ℕ) («j» : ℕ) : ℕ
  «odigit_eq» («h» : ℕ) («j» : ℕ) : «odigit» «h» «j» = ((if («j» < ((16 : ℕ) * («h» % (256 : … (the rest restates the numerics in Lean)
export Ortho («here» «oat» «oword» «odigit» «odigit_eq» «oraw» «oraw_eq» «ogram» «ogram_eq» «qat» «qword» «qraw» «qraw_eq» «oerror» «oerror_eq» «orow» «orow_eq» «overdict» «overdict_eq»)
end Poly

end

section -- P.SpecProbe




-- Written by tools/spec.py.
namespace Poly
set_option genInjectivity false in
set_option genSizeOf false in
class Probe [Words] [Auto] where
  «nvec» : ℕ
  «centre» : ℕ
  «noise» («r» : ℕ) («j» : ℕ) : ℕ
  «bword» («a» : ℕ) : ℕ
  «bdigit» («h» : ℕ) («j» : ℕ) : ℕ
  «bdigit_eq» («h» : ℕ) («j» : ℕ) : «bdigit» «h» «j» = ((if («j» < ((16 : ℕ) * … (the rest restates the numerics in Lean)
export Probe («nvec» «centre» «noise» «bword» «bdigit» «bdigit_eq» «zraw» «zraw_eq» «zpart» «zpart_eq» «vword» «vdigit» «vdigit_eq» «probe» «probe_eq» «vright» «vright_eq» «probed» «probed_eq»)
end Poly

end

section -- P.Probe




/-! The automaton contracts, and the probes are its matrices times the noise. -/
open Finset Matrix
noncomputable section
namespace Poly

lemma of_verdict {p : Prop} [Decidable p] {m n : ℕ} (e : m = if p then n else 1) (h : m = 0) : p ∧ n = 0 := by grind

variable [Words] [Auto]

lemma contracts_here [Ortho] (hc : here < 16) (h : overdict = 0) : Contracts here := fun x => by
  --> ⊢ ∑ d ∈ range 16, nrm d (x ᵥ* Rm here d) / wc here d ^ 2 ≤ nrm here x
  replace h := (of_verdict overdict_eq h).1
  --> h : ∀ i < dim here, (∀ l < i + 1, |oerror i l| ≤ 268435456) ∧ ∀ d < 16, edge here d ≠ 1 ∨ orow i d (slot here d) (33620000 / (sig here i * gg here i * wc here d)) = 0
  let I : Finset (Fin D) := {i | i < dim here}
  let y (i : Fin D) := x i * gg here i
  let O (d : ℕ) (i j : Fin D) := if edge here d = 1 then dg oword (oat i (slot here d)) j else 0
  have hT : ∑ i ∈ I, y i ^ 2 ≤ nrm here x := sum_le_univ_sum_of_nonneg fun _ => sq_nonneg _
  have hA : (∑ i ∈ I, |y i|) ^ 2 ≤ (4080 : ℕ) * ∑ i ∈ I, y i ^ 2 := by
    grw [sq_sum_le_card_mul_sum_sq, card_le_univ I]; /-> ⊢ ↑(Fintype.card (Fin D)) * ∑ i ∈ I, |y i| ^ 2 ≤ ↑4080 * ∑ i ∈ I, y i ^ 2 -/ simp [D_def]
  have key (F : Fin D → Vec) : ∑ j, (∑ i ∈ I, y i * F i j) ^ 2 = ∑ p ∈ I ×ˢ I, y p.1 * y p.2 * (F p.1 ⬝ᵥ F p.2) := by
    simp only [sq, sum_mul_sum, ← sum_product' I I]
    --> ⊢ ∑ x, ∑ x_1 ∈ I ×ˢ I, y x_1.1 * F x_1.1 x * (y x_1.2 * F x_1.2 x) = …
    simp only [dotProduct, mul_sum, mul_mul_mul_comm _ (y _)]
    --> ⊢ … = ∑ p ∈ I ×ˢ I, ∑ x, y p.1 * F p.1 x * (y p.2 * F p.2 x)
    exact sum_comm
  let G (i l : Fin D) := ∑ d ∈ range 16, O d i ⬝ᵥ O d l + (fun j : Fin D => dg qword (qat i) j) ⬝ᵥ (dg qword (qat l) ·) - if i = l then 1125899906842624 else 0
  have err (i l : Fin D) (hi : i ∈ I) (hl : l ≤ i) : |G i l| ≤ 268435456 := by
    simpa +contextual [oerror_eq, ogram_eq, hl, unbias_raw oword oword (oraw_eq ..), unbias_raw qword qword (qraw_eq ..), O, G, dotProduct, delta_eq, Fin.ext_iff]
      using (h i (mem_filter.1 hi).2).1 l (by omega)
  have gram : ∑ p ∈ I ×ˢ I, y p.1 * y p.2 * G p.1 p.2 ≤ (∑ i ∈ I, |y i|) ^ 2 * 268435456 := by
    rw [sq, sum_mul_sum, ← sum_product', sum_mul]
    --> ⊢ ∑ p ∈ I ×ˢ I, y p.1 * y p.2 * G p.1 p.2 ≤ ∑ i ∈ I ×ˢ I, |y i.1| * |y i.2| * 268435456
    refine sum_le_sum fun ⟨i, l⟩ hp => (le_abs_self _).trans ?_
    --> x✝ : Fin D × Fin D;  i l : Fin D;  hp : (i, l) ∈ I ×ˢ I
    --> ⊢ |y (i, l).1 * y (i, l).2 * G (i, l).1 (i, l).2| ≤ |y (i, l).1| * |y (i, l).2| * 268435456
    rw [mem_product] at hp
    --> hp : (i, l).1 ∈ I ∧ (i, l).2 ∈ I
    rw [abs_mul, abs_mul]; gcongr
    --> ⊢ |G (i, l).1 (i, l).2| ≤ 268435456
    exact (le_total l i).elim (err i l hp.1) fun e => by simpa only [G, dotProduct_comm, eq_comm] using err l i hp.2 e
  simp only [G, mul_sub, mul_add, sum_sub_distrib, sum_add_distrib, mul_sum] at gram
  --> gram : ((∑ x ∈ I ×ˢ I, ∑ i ∈ range 16, y x.1 * y x.2 * O i x.1 ⬝ᵥ O i x.2 + ∑ x ∈ I ×ˢ I, y x.1 * y x.2 * (fun j => dg qword (qat ↑x.1) ↑j) ⬝ᵥ fun x_1 => dg qword (qat ↑x.2) ↑x_1) - ∑ x ∈ I ×ˢ I, y x.1 * y x.2 * if x.1 = x.2 then 1125899906842624 else 0) ≤ (∑ i ∈ I, |y i|) ^ 2 * 268435456
  rw [sum_comm, ← key fun i j => dg qword (qat i) j] at gram
  --> gram : (∑ y_1 ∈ range 16, ∑ x ∈ I ×ˢ I, y x.1 * y x.2 * O y_1 x.1 ⬝ᵥ O y_1 x.2 + ∑ j, (∑ i ∈ I, y i * dg qword (qat ↑i) ↑j) ^ 2 - …) ≤ (∑ i ∈ I, |y i|) ^ 2 * 268435456
  simp only [← key] at gram
  --> gram : (∑ x ∈ range 16, ∑ j, (∑ i ∈ I, y i * O x i j) ^ 2 + … - …) ≤ (∑ i ∈ I, |y i|) ^ 2 * 268435456
  simp only [sum_product, mul_ite, mul_zero, sum_ite_eq, sum_ite_mem, inter_self, ← sq, ← sum_mul] at gram
  --> gram : … - (∑ i ∈ I, y i ^ 2) * 1125899906842624 ≤ (∑ i ∈ I, |y i|) ^ 2 * 268435456
  have entry (d : ℕ) (hd : d < 16) (j : Fin D) : ((x ᵥ* Rm here d) j * gg d j) ^ 2 / wc here d ^ 2 * 33620000 ^ 2 ≤
      1.002 * (∑ i ∈ I, y i * O d i j) ^ 2 + 501 * (∑ i ∈ I, |y i| * 2) ^ 2 := by
    rw [vecMul, dotProduct]
    --> ⊢ ((∑ i, x i * Rm here d i j) * gg d ↑j) ^ 2 / wc here d ^ 2 * 33620000 ^ 2 ≤ …
    by_cases he : edge here d = 1 ∧ j < dim d
    swap; /-> he : ¬(edge here d = 1 ∧ ↑j < dim d) -/ · rw [sum_eq_zero fun i _ => by rw [Rm_zero hc hd (by tauto), mul_zero]]; norm_num; /-> ⊢ 0 ≤ 501 / 500 * (∑ i ∈ I, y i * O d i j) ^ 2 + 501 * (∑ i ∈ I, |y i| * 2) ^ 2 -/ positivity
    --> he : edge here d = 1 ∧ ↑j < dim d
    rw [← div_pow, ← mul_pow, ← add_sub_cancel (∑ i ∈ I, y i * O d i j) (_ * 33620000)]
    --> ⊢ (∑ i ∈ I, y i * O d i j + ((∑ i, x i * Rm here d i j) * gg d ↑j / wc here d * 33620000 - ∑ i ∈ I, y i * O d i j)) ^ 2 ≤ …
    grw [sq_add_le, ← sq_abs (_ - _)]
    --> ⊢ … + 501 * |(∑ i, x i * Rm here d i j) * gg d ↑j / wc here d * 33620000 - ∑ i ∈ I, y i * O d i j| ^ 2 ≤ 1.002 * (∑ i ∈ I, y i * O d i j) ^ 2 + 501 * (∑ i ∈ I, |y i| * 2) ^ 2
    gcongr
    --> ⊢ |(∑ i, x i * Rm here d i j) * gg d ↑j / wc here d * 33620000 - ∑ i ∈ I, y i * O d i j| ≤ ∑ i ∈ I, |y i| * 2
    rw [← sum_subset (subset_univ I) fun i _ hi => by rw [Rm_zero hc hd (by simp [I] at hi; omega), mul_zero], sum_mul, sum_div, sum_mul, ← sum_sub_distrib]
    --> ⊢ |∑ x_1 ∈ I, (x x_1 * Rm here d x_1 j * gg d ↑j / wc here d * 33620000 - y x_1 * O d x_1 j)| ≤ ∑ i ∈ I, |y i| * 2
    refine (abs_sum_le_sum_abs ..).trans (sum_le_sum fun i hi => ?_)
    --> i : Fin D;  hi : i ∈ I
    --> ⊢ |x i * Rm here d i j * gg d ↑j / wc here d * 33620000 - y i * O d i j| ≤ |y i| * 2
    replace hi := (mem_filter.1 hi).2
    --> hi : ↑i < dim here
    have := (of_verdict (orow_eq ..) (((h i hi).2 d hd).neg_resolve_left he.1)).1 j he.2
    --> this : |zvalue here (slot here d) ↑i ↑j * gg d ↑j * (33620000 / (sig here ↑i * gg here ↑i * wc here d)) - signed (odigit (oat (↑i) (slot here d)) ↑j) 67108864| ≤ 2
    have g0 : gg here i ≠ 0 := by linarith [(sig_facts hc i).2.2.2.1]
    grw [← this, ← abs_mul]
    --> ⊢ … ≤ |y i * (zvalue here (slot here d) ↑i ↑j * gg d ↑j * (33620000 / (sig here ↑i * gg here ↑i * wc here d)) - signed (odigit (oat (↑i) (slot here d)) ↑j) 67108864)|
    simp only [Rm, of_apply, Zm_apply hc hd, O, he, hi, and_self, if_true, signed_sub, odigit_eq, dg, dig]
    apply le_of_eq; congr 1; unfold y; field_simp
  have := rle fun d hd => sum_le_sum fun j (_ : j ∈ univ) => entry d hd j
  --> this : ∑ i ∈ range 16, ∑ i_1, ((x ᵥ* Rm here i) i_1 * gg i ↑i_1) ^ 2 / wc here i ^ 2 * 33620000 ^ 2 ≤ ∑ i ∈ range 16, ∑ i_1, (1.002 * (∑ i_2 ∈ I, y i_2 * O i i_2 i_1) ^ 2 + 501 * (∑ i ∈ I, |y i| * 2) ^ 2)
  simp only [← sum_mul, ← sum_div, sum_add_distrib, ← mul_sum, sum_const, card_range, card_fin, nsmul_eq_mul] at this
  --> this : (∑ i ∈ range 16, (∑ i_1, …) / wc here i ^ 2) * 33620000 ^ 2 ≤ 1.002 * ∑ i ∈ range 16, ∑ i_1, … + ↑16 * ↑D * 501 * ((∑ i ∈ I, |y i|) * 2) ^ 2
  rw [show (D : ℝ) = 4080 by simp [D_def]] at this
  --> this : … ≤ … + ↑16 * 4080 * 501 * ((∑ i ∈ I, |y i|) * 2) ^ 2
  have pos : 0 ≤ ∑ j : Fin D, (∑ i ∈ I, y i * dg qword (qat i) j) ^ 2 := by positivity
  push_cast at this hA
  --> hA : (∑ i ∈ I, |y i|) ^ 2 ≤ 4080 * ∑ i ∈ I, y i ^ 2
  --> this : … ≤ … + 16 * 4080 * 501 * ((∑ i ∈ I, |y i|) * 2) ^ 2
  grw [← hT]; unfold nrm
  --> ⊢ ∑ d ∈ range 16, (∑ j, ((x ᵥ* Rm here d) j * gg d ↑j) ^ 2) / wc here d ^ 2 ≤ ∑ i ∈ I, y i ^ 2
  linarith [sq_nonneg (∑ i ∈ I, |y i|)]

variable [Probe] {r c k : ℕ} (h : probed = 0) (hr : r < nvec) (hc : c < 16) (hk : k < 7)

def nz (r : ℕ) : Vec := fun j => noise r j - centre

include h hr hc hk

lemma probe_eq' (i : Fin D) : probe r c k i = (Zk c k *ᵥ nz r) i := by
  obtain ⟨h1, h2, -⟩ := (of_verdict probed_eq h).1 r hr
  --> h1 : bat r % 256 = nchunk;  h2 : ∀ j < 16 * nchunk, bdigit (bat r) j + centre = noise r j + 67108864
  rw [probe_eq, Zk]
  --> ⊢ (if dim c ≤ ↑i then 0 else if k = 0 then sig c ↑i * signed (noise r ↑i) centre else ∑ p ∈ range 4, zscale p * unbias (zpart r c k (↑i) p) (zat c k (↑i) p) (bat r)) = ((if k = 0 then Sg c else of fun i j => if ↑i < dim c then zvalue c k ↑i ↑j else 0) *ᵥ nz r) i
  split_ifs with hi k0 k0
  --> hi : dim c ≤ ↑i;  k0 : k = 0  ⊢ 0 = (Sg c *ᵥ nz r) i
  · simp [Sg, mulVec_diagonal, (sig_facts hc i).1, hi]
  --> hi : dim c ≤ ↑i;  k0 : ¬k = 0
  --> ⊢ 0 = ((of fun i j => if ↑i < dim c then zvalue c k ↑i ↑j else 0) *ᵥ nz r) i
  · simp [mulVec, dotProduct, hi.not_gt]
  --> hi : ¬dim c ≤ ↑i;  k0 : k = 0  ⊢ sig c ↑i * signed (noise r ↑i) centre = (Sg c *ᵥ nz r) i
  · simp [Sg, mulVec_diagonal, signed_sub, nz]
  --> hi : ¬dim c ≤ ↑i;  k0 : ¬k = 0  ⊢ … = ((of …) *ᵥ nz r) i
  simp only [mulVec, dotProduct, of_apply, zpart_eq, not_le.1 hi, ne_eq, k0, not_false_eq_true, and_self, if_true, unbias_raw zword bword (zraw_eq ..),
    zvalue_dg, mul_sum, sum_mul, mul_assoc]
  --> ⊢ ∑ x ∈ range 4, ∑ i_1, zscale x * (dg zword (zat c k (↑i) x) ↑i_1 * dg bword (bat r) ↑i_1) = ∑ x, ∑ x_1 ∈ range 4, zscale x_1 * (dg zword (zat c k (↑i) x_1) ↑x * nz r x)
  refine sum_comm.trans (sum_congr rfl fun j _ => rcongr fun p hp => ?_)
  --> j : Fin D;  x✝ : j ∈ univ;  p : ℕ;  hp : p < 4
  --> ⊢ zscale p * (dg zword (zat c k (↑i) p) ↑j * dg bword (bat r) ↑j) = zscale p * (dg zword (zat c k (↑i) p) ↑j * nz r j)
  by_cases hj : j < 16 * nchunk
  --> hj : ↑j < 16 * nchunk
  · congr 2; rw [dg, dig, ← bdigit_eq, nz, sub_eq_sub_iff_add_eq_add]; /-> ⊢ ↑(bdigit (bat r) ↑j) + ↑centre = ↑(noise r ↑j) + ↑67108864 -/ exact_mod_cast h2 j hj
  --> hj : ¬↑j < 16 * nchunk
  · rw [dg_zero (by have := h_zlens c hc k hk i (by omega) p hp; omega)]; /-> ⊢ zscale p * (0 * dg bword (bat r) ↑j) = zscale p * (0 * nz r j) -/ simp

lemma line_eq {f : ℕ → ℕ} (A : ℕ → ℕ) {g : ℕ} (e : ∀ v, f v = rawdot A vword g v) :
    ∑ q ∈ range (vplanes c k), zscale q * unbias (f (vat r c k q)) g (vat r c k q) = (fun j : Fin D => dg A g j) ⬝ᵥ Zk c k *ᵥ nz r := by
  obtain ⟨h1, h2⟩ := (of_verdict (vright_eq ..) (((of_verdict probed_eq h).1 r hr).2.2 c hc k hk)).1
  --> h1 : ∀ q < vplanes c k, 16 * (vat r c k q % 256) ≤ dim c + 16
  --> h2 : ∀ i < dim c + 16, ∑ q ∈ range (vplanes c k), zscale q * signed (vdigit (vat r c k q) i) 67108864 = probe r c k i
  simp only [unbias_raw _ _ (e _), mul_sum, mul_left_comm (zscale _)]
  --> ⊢ ∑ x ∈ range (vplanes c k), ∑ x_1, dg A g ↑x_1 * (zscale x * dg vword (vat r c k x) ↑x_1) = …
  refine sum_comm.trans (sum_congr rfl fun j _ => ?_)
  --> j : Fin D;  x✝ : j ∈ univ
  --> ⊢ ∑ x ∈ range (vplanes c k), dg A g ↑j * (zscale x * dg vword (vat r c k x) ↑j) = (fun j => dg A g ↑j) j * (Zk c k *ᵥ nz r) j
  rw [← mul_sum, ← probe_eq' h hr hc hk]
  --> ⊢ dg A g ↑j * ∑ i ∈ range (vplanes c k), zscale i * dg vword (vat r c k i) ↑j = (fun j => dg A g ↑j) j * probe r c k ↑j
  congr 1
  --> ⊢ ∑ i ∈ range (vplanes c k), zscale i * dg vword (vat r c k i) ↑j = probe r c k ↑j
  by_cases hj : j < dim c + 16
  --> hj : ↑j < dim c + 16
  · simp only [← h2 j hj, signed_sub, vdigit_eq, dg, dig]
  --> hj : ¬↑j < dim c + 16
  · rw [probe_eq, if_pos (by omega), rzero fun q hq => by rw [dg_zero (by have := h1 q hq; omega), mul_zero]]

end Poly

end
end

section -- P.Prob



/-! Quadratic forms in nearly Gaussian variables are rarely much smaller than their means. -/
open scoped BigOperators Classical
open Finset
noncomputable section

namespace Prob
open Poly
variable {Ω Ω' : Type} [Fintype Ω] [Nonempty Ω] [Fintype Ω'] [Nonempty Ω']

def ind (p : Prop) : ℝ := if p then 1 else 0
def pr (p : Ω → Prop) : ℝ := 𝔼 ω, ind (p ω)
lemma ind_nonneg (p : Prop) : 0 ≤ ind p := by unfold ind; positivity
lemma ind_le {p : Prop} {x : ℝ} (h0 : 0 ≤ x) (h : p → 1 ≤ x) : ind p ≤ x := by unfold ind; /-> ⊢ (if p then 1 else 0) ≤ x -/ split_ifs <;> tauto
lemma ind_true {p : Prop} (h : p) : ind p = 1 := if_pos h
lemma ex_mono {f g : Ω → ℝ} (h : ∀ ω, f ω ≤ g ω) : 𝔼 ω, f ω ≤ 𝔼 ω, g ω := expect_le_expect fun ω _ => h ω


lemma ex_prod {K : Type} [Field K] [CharZero K] {n : ℕ} (f : Fin n → Ω → K) :
    𝔼 ω : Fin n → Ω, ∏ i, f i (ω i) = ∏ i, 𝔼 a, f i a := by
  simp [expect_eq_sum_div_card, prod_univ_sum]

lemma ex_update {ι : Type} [Fintype ι] [DecidableEq ι] {Ω : ι → Type} [∀ i, Fintype (Ω i)] [∀ i, Nonempty (Ω i)] (i : ι) (f : (∀ i, Ω i) → ℝ) :
    𝔼 ω, f ω = 𝔼 ω, 𝔼 a, f (Function.update ω i a) := by
  have h : Function.Involutive fun p : (∀ i, Ω i) × Ω i => (Function.update p.1 i p.2, p.1 i) := fun p => by simp
  rw [← expect_product', univ_product_univ, Fintype.expect_bijective _ h.bijective _ (fun p => f p.1) fun _ => rfl, ← univ_product_univ, expect_product]
  --> ⊢ 𝔼 ω, f ω = 𝔼 i_1, 𝔼 j, f (i_1, j).1
  simp

/-- Nearly the Laplace transform of the square of a Gaussian. -/
def lap (v Λ l : ℝ) : ℝ := 1 / √(1 + 2 * min l Λ) + 1.5 * Real.exp (-v / (2 * Λ))

lemma lap_pos (v Λ l : ℝ) : 0 < lap v Λ l := by unfold lap; /-> ⊢ 0 < 1 / √(1 + 2 * min l Λ) + 1.5 * Real.exp (-v / (2 * Λ)) -/ positivity

lemma lap_anti {v Λ a b : ℝ} (hΛ : 0 < Λ) (ha : 0 ≤ a) (h : a ≤ b) : lap v Λ b ≤ lap v Λ a := by
  unfold lap; /-> ⊢ 1 / √(1 + 2 * min b Λ) + 1.5 * Real.exp (-v / (2 * Λ)) ≤ 1 / √(1 + 2 * min a Λ) + 1.5 * Real.exp (-v / (2 * Λ)) -/ gcongr

lemma exp_le_lap {v Λ l : ℝ} (hΛ : 0 < Λ) (hl : 0 ≤ l) : Real.exp (-l) ≤ lap v Λ l := by
  refine le_add_of_le_of_nonneg ?_ (by positivity)
  --> ⊢ Real.exp (-l) ≤ 1 / √(1 + 2 * min l Λ)
  rw [Real.exp_neg, one_div]
  --> ⊢ (Real.exp l)⁻¹ ≤ (√(1 + 2 * min l Λ))⁻¹
  gcongr
  --> ⊢ √(1 + 2 * min l Λ) ≤ Real.exp l
  exact Real.sqrt_le_iff.2 ⟨by positivity, by nlinarith [min_le_left l Λ, Real.add_one_le_exp l]⟩

structure Spread (v Λ : ℝ) (q : Ω → ℝ) (T : ℝ) : Prop where
  mean : 0 ≤ T
  pos : ∀ ω, 0 ≤ q ω
  le : ∀ l, 0 ≤ l → 𝔼 ω, Real.exp (-(l * q ω)) ≤ lap v Λ (l * T)

variable {v Λ T T' : ℝ} {q q' : Ω → ℝ}

lemma Spread.const (hΛ : 0 < Λ) (h : 0 ≤ T) : Spread v Λ (fun _ : Ω => T) T :=
  ⟨h, fun _ => h, fun l hl => by simpa using exp_le_lap hΛ (mul_nonneg hl h)⟩

lemma Spread.smul (h : Spread v Λ q T) {c : ℝ} (hc : 0 ≤ c) : Spread v Λ (fun ω => c * q ω) (c * T) :=
  ⟨mul_nonneg hc h.1, fun ω => mul_nonneg hc (h.2 ω), fun l hl => by simpa only [mul_assoc] using h.3 _ (mul_nonneg hl hc)⟩

lemma Spread.mono (h : Spread v Λ q T) (hq : ∀ ω, q ω ≤ q' ω) (hT : T = T') : Spread v Λ q' T' :=
  hT ▸ ⟨h.1, fun ω => (h.2 ω).trans (hq ω), fun l hl => (ex_mono fun ω => by grw [hq ω]).trans (h.3 l hl)⟩

lemma Spread.add (h : Spread v Λ q T) (h' : Spread v Λ q' T') : Spread v Λ (fun ω => q ω + q' ω) (T + T') := by
  obtain rfl | hT := h.1.eq_or_lt
  --> h : Spread v Λ q 0  ⊢ Spread v Λ (fun ω => q ω + q' ω) (0 + T')
  · exact h'.mono (by simpa using h.2) (by simp)
  --> hT : 0 < T
  obtain rfl | hT' := h'.1.eq_or_lt
  --> h' : Spread v Λ q' 0  ⊢ Spread v Λ (fun ω => q ω + q' ω) (T + 0)
  · exact h.mono (by simpa using h'.2) (by simp)
  --> hT' : 0 < T'
  refine ⟨by positivity, fun ω => add_nonneg (h.2 ω) (h'.2 ω), fun l hl => ?_⟩
  --> l : ℝ;  hl : 0 ≤ l  ⊢ 𝔼 ω, Real.exp (-(l * (q ω + q' ω))) ≤ lap v Λ (l * (T + T'))
  calc _ ≤ 𝔼 ω, (T / (T + T') * Real.exp (-(l * (T + T') / T * q ω)) + T' / (T + T') * Real.exp (-(l * (T + T') / T' * q' ω))) :=
        ex_mono fun ω => by
          --> ω : Ω
          --> ⊢ Real.exp (-(l * (q ω + q' ω))) ≤ T / (T + T') * Real.exp (-(l * (T + T') / T * q ω)) + T' / (T + T') * Real.exp (-(l * (T + T') / T' * q' ω))
          refine le_trans (le_of_eq ?_) (convexOn_exp.2 trivial trivial (by positivity) (by positivity) (by field_simp))
          --> ⊢ Real.exp (-(l * (q ω + q' ω))) = Real.exp ((T / (T + T')) • -(l * (T + T') / T * q ω) + (T' / (T + T')) • -(l * (T + T') / T' * q' ω))
          simp only [smul_eq_mul]; congr 1; field_simp; /-> ⊢ -(l * (q ω + q' ω)) = l * (-q ω + -q' ω) -/ ring
    _ ≤ _ := by
        rw [expect_add_distrib, ← mul_expect, ← mul_expect]
        --> ⊢ T / (T + T') * 𝔼 i, Real.exp (-(l * (T + T') / T * q i)) + T' / (T + T') * 𝔼 i, Real.exp (-(l * (T + T') / T' * q' i)) ≤ lap v Λ (l * (T + T'))
        grw [h.3 _ (by positivity), h'.3 _ (by positivity)]
        --> ⊢ T / (T + T') * lap v Λ (l * (T + T') / T * T) + T' / (T + T') * lap v Λ (l * (T + T') / T' * T') ≤ lap v Λ (l * (T + T'))
        rw [div_mul_cancel₀ _ hT.ne', div_mul_cancel₀ _ hT'.ne']
        --> ⊢ T / (T + T') * lap v Λ (l * (T + T')) + T' / (T + T') * lap v Λ (l * (T + T')) ≤ lap v Λ (l * (T + T'))
        apply le_of_eq; /-> ⊢ T / (T + T') * lap v Λ (l * (T + T')) + T' / (T + T') * lap v Λ (l * (T + T')) = lap v Λ (l * (T + T')) -/ field_simp

lemma Spread.sum (hΛ : 0 < Λ) {ι : Type} (F : Finset ι) {q : ι → Ω → ℝ} {T : ι → ℝ} (h : ∀ i ∈ F, Spread v Λ (q i) (T i)) :
    Spread v Λ (fun ω => ∑ i ∈ F, q i ω) (∑ i ∈ F, T i) := by
  induction F using Finset.cons_induction with
  --> h : ∀ i ∈ ∅, Spread v Λ (q i) (T i)  ⊢ Spread v Λ (fun ω => ∑ i ∈ ∅, q i ω) (∑ i ∈ ∅, T i)
  | empty => exact Spread.const hΛ le_rfl
  --> i : ι;  hi : i ∉ F
  --> ih : (∀ i ∈ F, Spread v Λ (q i) (T i)) → Spread v Λ (fun ω => ∑ i ∈ F, q i ω) (∑ i ∈ F, T i)
  --> h : ∀ i_1 ∈ cons i F hi, Spread v Λ (q i_1) (T i_1)
  --> ⊢ Spread v Λ (fun ω => ∑ i ∈ cons i F hi, q i ω) (∑ i ∈ cons i F hi, T i)
  | cons i F hi ih => simpa only [sum_cons] using (h i (by simp)).add (ih fun j hj => h j (by simp [hj]))

def NearGauss (X : Ω → ℝ) (v r : ℝ) : Prop :=
  ∀ t : ℝ, t ^ 2 ≤ r → ‖𝔼 ω, Complex.exp ((t * X ω : ℝ) * Complex.I)‖ ≤ Real.exp (-(v * t ^ 2 / 2))

open MeasureTheory in
lemma NearGauss.lap {X : Ω → ℝ} (h : NearGauss X 1 (4 * v)) (hΛ : 0 < Λ) {l : ℝ} (hl : 0 ≤ l) (hlΛ : l ≤ Λ) :
    𝔼 ω, Real.exp (-(l * X ω ^ 2)) ≤ lap v Λ l := by
  set s := √(2 * l)
  have hs : s ^ 2 = 2 * l := Real.sq_sqrt (by positivity)
  let f (y g : ℝ) : ℂ := Complex.exp ((s * g * y : ℝ) * Complex.I) * Real.exp (-(1 / 2) * g ^ 2)
  have fourier (y : ℝ) : ∫ g, f y g = (√(Real.pi / (1 / 2)) * Real.exp (-(l * y ^ 2)) : ℝ) := by
    have := fourierIntegral_gaussian (b := 1 / 2) (by norm_num) (s * y)
    --> this : ∫ (x : ℝ), Complex.exp (Complex.I * (↑s * ↑y) * ↑x) * Complex.exp (-(1 / 2) * ↑x ^ 2) = (↑Real.pi / (1 / 2)) ^ (1 / 2) * Complex.exp (-(↑s * ↑y) ^ 2 / (4 * (1 / 2)))
    rw [Real.sqrt_eq_rpow, Complex.ofReal_mul, Complex.ofReal_cpow (by positivity), show l = s ^ 2 / 2 by linarith]
    --> ⊢ ∫ (g : ℝ), f y g = ↑(Real.pi / (1 / 2)) ^ ↑(1 / 2) * ↑(Real.exp (-(s ^ 2 / 2 * y ^ 2)))
    simp only [f]; push_cast
    --> ⊢ ∫ (g : ℝ), Complex.exp (↑s * ↑g * ↑y * Complex.I) * Complex.exp (-(1 / 2) * ↑g ^ 2) = (↑Real.pi / (1 / 2)) ^ (1 / 2) * Complex.exp (-(↑s ^ 2 / 2 * ↑y ^ 2))
    convert this using 3 <;> ring_nf
  have int (y : ℝ) : Integrable (f y) := .of_integral_ne_zero (by rw [fourier]; norm_cast; /-> y : ℝ  ⊢ ¬√(Real.pi / (1 / 2)) * Real.exp (-(l * y ^ 2)) = 0 -/ positivity)
  have i1 := integrable_exp_neg_mul_sq (b := 1 / 2 + l) (by positivity)
  --> i1 : Integrable (fun x => Real.exp (-(1 / 2 + l) * x ^ 2)) volume
  have i2 := (integrable_exp_neg_mul_sq (b := 1 / 4) (by positivity)).const_mul (Real.exp (-v / (2 * Λ)))
  --> i2 : Integrable (fun x => Real.exp (-v / (2 * Λ)) * Real.exp (-(1 / 4) * x ^ 2)) volume
  have key := norm_integral_le_of_norm_le (f := fun g => 𝔼 ω, f (X ω) g) (i1.add i2) (.of_forall fun g => by
    --> g : ℝ
    --> ⊢ ‖𝔼 ω, f (X ω) g‖ ≤ ((fun x => Real.exp (-(1 / 2 + l) * x ^ 2)) + fun x => Real.exp (-v / (2 * Λ)) * Real.exp (-(1 / 4) * x ^ 2)) g
    simp only [f, ← expect_mul, norm_mul, Complex.norm_real, Real.norm_eq_abs, Real.abs_exp, Pi.add_apply]
    --> ⊢ ‖𝔼 i, Complex.exp (↑(s * g * X i) * Complex.I)‖ * Real.exp (-(1 / 2) * g ^ 2) ≤ Real.exp (-(1 / 2 + l) * g ^ 2) + Real.exp (-v / (2 * Λ)) * Real.exp (-(1 / 4) * g ^ 2)
    by_cases! hg : (s * g) ^ 2 ≤ 4 * v
    --> hg : (s * g) ^ 2 ≤ 4 * v
    · grw [h _ hg]
      --> ⊢ Real.exp (-(1 * (s * g) ^ 2 / 2)) * Real.exp (-(1 / 2) * g ^ 2) ≤ …
      refine le_add_of_le_of_nonneg (le_of_eq ?_) (by positivity)
      --> ⊢ Real.exp (-(1 * (s * g) ^ 2 / 2)) * Real.exp (-(1 / 2) * g ^ 2) = Real.exp (-(1 / 2 + l) * g ^ 2)
      rw [← Real.exp_add, mul_pow, hs]; /-> ⊢ Real.exp (-(1 * (2 * l * g ^ 2) / 2) + -(1 / 2) * g ^ 2) = Real.exp (-(1 / 2 + l) * g ^ 2) -/ ring_nf
    --> hg : 4 * v < (s * g) ^ 2
    · grw [RCLike.norm_expect_le (K := ℂ)]
      --> ⊢ (𝔼 i, ‖…‖) * Real.exp (-(1 / 2) * g ^ 2) ≤ …
      simp only [Complex.norm_exp_ofReal_mul_I, Fintype.expect_const, one_mul, ← Real.exp_add]
      --> ⊢ Real.exp (-(1 / 2) * g ^ 2) ≤ Real.exp (-(1 / 2 + l) * g ^ 2) + Real.exp (-v / (2 * Λ) + -(1 / 4) * g ^ 2)
      refine le_add_of_nonneg_of_le (by positivity) (Real.exp_le_exp.2 ?_)
      --> ⊢ -(1 / 2) * g ^ 2 ≤ -v / (2 * Λ) + -(1 / 4) * g ^ 2
      rw [mul_pow, hs] at hg
      --> hg : 4 * v < 2 * l * g ^ 2
      have : v / (2 * Λ) ≤ g ^ 2 / 4 := by rw [div_le_iff₀ (by positivity)]; /-> ⊢ v ≤ g ^ 2 / 4 * (2 * Λ) -/ nlinarith [sq_nonneg g]
      rw [neg_div]; /-> ⊢ -(1 / 2) * g ^ 2 ≤ -(v / (2 * Λ)) + -(1 / 4) * g ^ 2 -/ linarith)
  --> key : ‖∫ (x : ℝ), 𝔼 ω, f (X ω) x‖ ≤ ∫ (x : ℝ), ((fun x => Real.exp (-(1 / 2 + l) * x ^ 2)) + fun x => Real.exp (-v / (2 * Λ)) * Real.exp (-(1 / 4) * x ^ 2)) x
  rw [integral_add' i1 i2, integral_const_mul, integral_gaussian, integral_gaussian] at key
  --> key : ‖∫ (x : ℝ), 𝔼 ω, f (X ω) x‖ ≤ √(Real.pi / (1 / 2 + l)) + Real.exp (-v / (2 * Λ)) * √(Real.pi / (1 / 4))
  simp only [expect_eq_sum_div_card, integral_div, integral_finsetSum _ fun ω _ => int (X ω), fourier] at key ⊢
  --> key : ‖(∑ x, ↑(√(Real.pi / (1 / 2)) * Real.exp (-(l * X x ^ 2)))) / ↑(#univ)‖ ≤ …
  --> ⊢ (∑ ω, Real.exp (-(l * X ω ^ 2))) / ↑(#univ) ≤ Prob.lap v Λ l
  norm_cast at key
  --> key : ‖(∑ x, √(Real.pi / (1 / 2)) * Real.exp (-(l * X x ^ 2))) / ↑(#univ)‖ ≤ …
  rw [← mul_sum, mul_div_assoc, Real.norm_of_nonneg (by positivity)] at key
  --> key : √(Real.pi / (1 / 2)) * ((∑ i, Real.exp (-(l * X i ^ 2))) / ↑(#univ)) ≤ …
  refine le_of_mul_le_mul_left (key.trans ?_) (by positivity)
  --> ⊢ √(Real.pi / (1 / 2 + l)) + Real.exp (-v / (2 * Λ)) * √(Real.pi / (1 / 4)) ≤ √(Real.pi / (1 / 2)) * Prob.lap v Λ l
  rw [Prob.lap, min_eq_left hlΛ, mul_add, mul_one_div, ← Real.sqrt_div (by positivity), ← mul_assoc, mul_comm (Real.exp _)]
  --> ⊢ √(Real.pi / (1 / 2 + l)) + √(Real.pi / (1 / 4)) * Real.exp (-v / (2 * Λ)) ≤ √(Real.pi / (1 / 2) / (1 + 2 * l)) + √(Real.pi / (1 / 2)) * 1.5 * Real.exp (-v / (2 * Λ))
  gcongr ?_ + ?_ * _
  --> ⊢ √(Real.pi / (1 / 2 + l)) ≤ √(Real.pi / (1 / 2) / (1 + 2 * l))
  · apply le_of_eq; congr 1; /-> ⊢ Real.pi / (1 / 2 + l) = Real.pi / (1 / 2) / (1 + 2 * l) -/ field_simp
  --> ⊢ √(Real.pi / (1 / 4)) ≤ √(Real.pi / (1 / 2)) * 1.5
  · refine Real.sqrt_le_iff.2 ⟨by positivity, ?_⟩
    --> ⊢ Real.pi / (1 / 4) ≤ (√(Real.pi / (1 / 2)) * 1.5) ^ 2
    rw [mul_pow, Real.sq_sqrt (by positivity)]; /-> ⊢ Real.pi / (1 / 4) ≤ Real.pi / (1 / 2) * 1.5 ^ 2 -/ linarith [Real.pi_pos]

def ext {M : ℕ} [NeZero M] {α : Type} (ω : Fin M → α) (j : ℕ) : α := ω (Fin.ofNat M j)

@[simp] lemma ext_val {M : ℕ} [NeZero M] {α : Type} (ω : Fin M → α) (j : Fin M) : ext ω j = ω j := by simp [ext]

lemma NearGauss.spread' {X : Ω → ℝ} (h : NearGauss X v 4) (hv : 0 < v) (hΛ : 0 < Λ) {M : ℕ} (a : Fin M → ℝ) :
    Spread v Λ (fun ω : Fin M → Ω => (∑ i, a i * X (ω i)) ^ 2) (v * ∑ i, a i ^ 2) := by
  obtain h0 | h0 := (show 0 ≤ v * ∑ i, a i ^ 2 by positivity).eq_or_lt
  --> h0 : 0 = v * ∑ i, a i ^ 2
  · exact (Spread.const hΛ le_rfl).mono (fun _ => sq_nonneg _) h0
  --> h0 : 0 < v * ∑ i, a i ^ 2
  obtain ⟨s, s0, hs⟩ : ∃ s, 0 < s ∧ s ^ 2 = v * ∑ i, a i ^ 2 := ⟨_, Real.sqrt_pos.2 h0, Real.sq_sqrt h0.le⟩
  have : NearGauss (fun ω : Fin M → Ω => (∑ i, a i * X (ω i)) / s) 1 (4 * v) := fun t ht => by
    --> t : ℝ;  ht : t ^ 2 ≤ 4 * v
    --> ⊢ ‖𝔼 ω, Complex.exp (↑(t * (fun ω => (∑ i, a i * X (ω i)) / s) ω) * Complex.I)‖ ≤ Real.exp (-(1 * t ^ 2 / 2))
    have e (ω : Fin M → Ω) : t * ((∑ i, a i * X (ω i)) / s) = ∑ i, t * a i / s * X (ω i) := by
      rw [sum_div, mul_sum]; /-> ⊢ ∑ i, t * (a i * X (ω i) / s) = ∑ i, t * a i / s * X (ω i) -/ exact sum_congr rfl fun _ _ => by ring
    simp only [e, Complex.ofReal_sum, sum_mul, Complex.exp_sum]
    --> ⊢ ‖𝔼 i, ∏ x, Complex.exp (↑(t * a x / s * X (i x)) * Complex.I)‖ ≤ Real.exp (-(1 * t ^ 2 / 2))
    rw [ex_prod fun i x => Complex.exp ((t * a i / s * X x : ℝ) * Complex.I), norm_prod]
    --> ⊢ ∏ b, ‖𝔼 a_1, Complex.exp (↑(t * a b / s * X a_1) * Complex.I)‖ ≤ Real.exp (-(1 * t ^ 2 / 2))
    refine (prod_le_prod (fun _ _ => norm_nonneg _) fun i hi => h _ ?_).trans_eq ?_
    --> i : Fin M;  hi : i ∈ univ  ⊢ (t * a i / s) ^ 2 ≤ 4
    · rw [div_pow, div_le_iff₀ (by positivity), hs, mul_pow, ← mul_assoc]
      --> ⊢ t ^ 2 * a i ^ 2 ≤ 4 * v * ∑ i, a i ^ 2
      gcongr
      --> ⊢ a i ^ 2 ≤ ∑ i, a i ^ 2
      exact single_le_sum (fun i _ => sq_nonneg (a i)) hi
    --> ⊢ ∏ i, Real.exp (-(v * (t * a i / s) ^ 2 / 2)) = Real.exp (-(1 * t ^ 2 / 2))
    · simp only [← Real.exp_sum, sum_neg_distrib, div_pow, mul_pow, ← sum_div, ← mul_sum]
      --> ⊢ Real.exp (-(v * ((t ^ 2 * ∑ i, a i ^ 2) / s ^ 2) / 2)) = Real.exp (-(1 * t ^ 2 / 2))
      congr 3; field_simp; rw [hs]; /-> ⊢ v * t ^ 2 * ∑ x, a x ^ 2 = t ^ 2 * (v * ∑ i, a i ^ 2) -/ ring
  refine ⟨h0.le, fun _ => sq_nonneg _, fun l hl => ?_⟩
  --> l : ℝ;  hl : 0 ≤ l
  --> ⊢ 𝔼 ω, Real.exp (-(l * (∑ i, a i * X (ω i)) ^ 2)) ≤ Prob.lap v Λ (l * (v * ∑ i, a i ^ 2))
  refine (ex_mono fun ω => ?_).trans ((this.lap hΛ (l := min (l * s ^ 2) Λ) (by positivity) (by simp)).trans (by simp [Prob.lap, hs]))
  --> ω : Fin M → Ω
  --> ⊢ Real.exp (-(l * (∑ i, a i * X (ω i)) ^ 2)) ≤ Real.exp (-(min (l * s ^ 2) Λ * ((∑ i, a i * X (ω i)) / s) ^ 2))
  grw [min_le_left]
  --> ⊢ Real.exp (-(l * (∑ i, a i * X (ω i)) ^ 2)) ≤ Real.exp (-(l * s ^ 2 * ((∑ i, a i * X (ω i)) / s) ^ 2))
  apply le_of_eq; /-> ⊢ Real.exp (-(l * (∑ i, a i * X (ω i)) ^ 2)) = Real.exp (-(l * s ^ 2 * ((∑ i, a i * X (ω i)) / s) ^ 2)) -/ field_simp

lemma NearGauss.spread {X : Ω → ℝ} (h : NearGauss X v 4) (hv : 0 < v) (hΛ : 0 < Λ) {M : ℕ} [NeZero M] {ι : Type}
    (F : Finset ι) (e : ι → ℕ) (he : Set.InjOn e F) (hM : ∀ k ∈ F, e k < M) (a : ι → ℝ) :
    Spread v Λ (fun ω : Fin M → Ω => (∑ k ∈ F, a k * X (ext ω (e k))) ^ 2) (v * ∑ k ∈ F, a k ^ 2) := by
  refine (h.spread' hv hΛ fun i : Fin M => ∑ k ∈ F, if Fin.ofNat M (e k) = i then a k else 0).mono (fun ω => ?_) ?_
  --> ω : Fin M → Ω  ⊢ (∑ i, (∑ k ∈ F, if Fin.ofNat M (e k) = i then a k else 0) * X (ω i)) ^ 2 ≤ …
  · simp only [sum_mul]; rw [sum_comm]; /-> ⊢ (∑ y ∈ F, ∑ x, (if Fin.ofNat M (e y) = x then a y else 0) * X (ω x)) ^ 2 ≤ … -/ simp [ext]
  --> ⊢ v * ∑ i, (∑ k ∈ F, if Fin.ofNat M (e k) = i then a k else 0) ^ 2 = v * ∑ k ∈ F, a k ^ 2
  · simp only [sq, sum_mul]; rw [sum_comm]
    --> ⊢ (v * ∑ y ∈ F, ∑ x, (if Fin.ofNat M (e y) = x then a y else 0) * ∑ k ∈ F, if Fin.ofNat M (e k) = x then a k else 0) = v * ∑ x ∈ F, a x * a x
    refine congrArg _ (sum_congr rfl fun k hk => ?_)
    --> k : ι;  hk : k ∈ F  ⊢ (∑ x, (if Fin.ofNat M (e k) = x then a k else 0) * …) = a k * a k
    simp only [ite_mul, zero_mul, Fintype.sum_ite_eq]
    --> ⊢ (a k * ∑ k_1 ∈ F, if Fin.ofNat M (e k_1) = Fin.ofNat M (e k) then a k_1 else 0) = a k * a k
    rw [sum_eq_single_of_mem k hk fun j hj hjk => if_neg fun h => hjk (he hj hk ?_), if_pos rfl]
    --> j : ι;  hj : j ∈ F;  hjk : j ≠ k;  h : Fin.ofNat M (e j) = Fin.ofNat M (e k)  ⊢ e j = e k
    simpa [Fin.ext_iff, Nat.mod_eq_of_lt, hM, hj, hk] using h

lemma Spread.copies (h : Spread v Λ q T) {n : ℕ} (hn : n ≤ 16) {l : ℝ} (hl : 0 ≤ l) :
    𝔼 ω : Fin 16 → Ω, Real.exp (-(l * ∑ i ∈ range n, q (ext ω i))) ≤ lap v Λ (l * T) ^ n := by
  have e (f : ℕ → ℝ) : ∏ i ∈ range n, f i = ∏ i : Fin 16, if i < n then f i else 1 := by
    rw [← prod_range fun i => if i < n then f i else 1, ← prod_filter]; congr 1; ext; simp; /-> ⊢ a✝ < n → a✝ < 16 -/ omega
  simp only [mul_sum, ← sum_neg_distrib, Real.exp_sum, pow_eq_prod_const, e, ext_val]
  --> ⊢ (𝔼 i, ∏ x, if ↑x < n then Real.exp (-(l * q (i x))) else 1) ≤ ∏ i, if ↑i < n then lap v Λ (l * T) else 1
  rw [ex_prod fun i a => if i < n then Real.exp (-(l * q a)) else 1]
  --> ⊢ (∏ i, 𝔼 a, if ↑i < n then Real.exp (-(l * q a)) else 1) ≤ ∏ i, if ↑i < n then lap v Λ (l * T) else 1
  refine prod_le_prod (fun _ _ => by positivity) fun i _ => ?_
  --> i : Fin 16;  x✝ : i ∈ univ
  --> ⊢ (𝔼 a, if ↑i < n then Real.exp (-(l * q a)) else 1) ≤ if ↑i < n then lap v Λ (l * T) else 1
  split_ifs <;> simp [h.3 l hl]

open MeasureTheory ProbabilityTheory Chance

def Unif (g : Draw → Ω) : Prop := ∀ ω, MeasurableSet {d | g d = ω} ∧ law.real {d | g d = ω} = 1 / Fintype.card Ω

lemma Unif.le {g : Draw → Ω} (h : Unif g) (p : Ω → Prop) {s : Set Draw} (hs : ∀ d ∈ s, p (g d)) : law.real s ≤ pr p := by
  refine (measureReal_mono (s₂ := ⋃ ω ∈ univ.filter p, {d | g d = ω}) (fun d hd => by simpa using hs d hd) (by simp)).trans
    ((measureReal_biUnion_finset_le _ _).trans ?_)
  --> ⊢ ∑ p with p p, law.real {d | g d = p} ≤ pr p
  simp [(h _).2, pr, ind, expect_eq_sum_div_card, div_eq_mul_inv]

lemma unif_family {α : Type} [MeasurableSpace α] {f : ℕ → Draw → α} (hi : iIndepFun f law) (hm : ∀ i, Measurable (f i))
    {Ω : ℕ → Type} [∀ i, Fintype (Ω i)] (g : ∀ i, α → Ω i) (hg : ∀ i ω, MeasurableSet {a | g i a = ω})
    (h : ∀ i ω, law.real (f i ⁻¹' {a | g i a = ω}) = 1 / Fintype.card (Ω i)) (n : ℕ) : Unif fun d (i : Fin n) => g i (f i d) := fun ω => by
  --> ⊢ MeasurableSet {d | (fun d i => g (↑i) (f (↑i) d)) d = ω} ∧ law.real {d | (fun d i => g (↑i) (f (↑i) d)) d = ω} = 1 / ↑(Fintype.card ((i : Fin n) → Ω ↑i))
  rw [show {d | (fun i : Fin n => g i (f i d)) = ω} = ⋂ i : Fin n, f i ⁻¹' {a | g i a = ω i} by ext; /-> x✝ : Draw  ⊢ x✝ ∈ {d | (fun i => g (↑i) (f (↑i) d)) = ω} ↔ x✝ ∈ ⋂ i, f ↑i ⁻¹' {a | g (↑i) a = ω i} -/ simp [funext_iff]]
  --> ⊢ MeasurableSet (⋂ i, f ↑i ⁻¹' {a | g (↑i) a = ω i}) ∧ law.real (⋂ i, f ↑i ⁻¹' {a | g (↑i) a = ω i}) = …
  refine ⟨.iInter fun i => hm i (hg _ _), ?_⟩
  --> ⊢ law.real (⋂ i, f ↑i ⁻¹' {a | g (↑i) a = ω i}) = 1 / ↑(Fintype.card ((i : Fin n) → Ω ↑i))
  rw [Measure.real, (hi.precomp Fin.val_injective).meas_iInter fun i => ⟨_, hg _ (ω i), rfl⟩, ENNReal.toReal_prod]
  --> ⊢ ∏ i, (law (f ↑i ⁻¹' {a | g (↑i) a = ω i})).toReal = 1 / ↑(Fintype.card ((i : Fin n) → Ω ↑i))
  simp only [← measureReal_def, h]
  --> ⊢ ∏ i, 1 / ↑(Fintype.card (Ω ↑i)) = 1 / ↑(Fintype.card ((i : Fin n) → Ω ↑i))
  simp

lemma Unif.parts {Ω : ℕ → Type} [∀ i, Fintype (Ω i)] {g : ∀ i, Draw → Ω i} (n : ℕ) (h : ∀ i, Unif (g i)) : Unif fun d (i : Fin n) => g i (part d i) :=
  unif_family indep_part measurable_part g (fun i ω => (h i ω).1)
    (fun i ω => ((law_part i).measureReal_preimage (h i ω).1.nullMeasurableSet).trans (h i ω).2) n

def coins (N : ℕ) (d : Draw) (i : Fin N) : Fin 65536 := Fin.ofNat _ ⌊((65536 : ℕ) : ℝ) * uniform d i⌋₊

lemma unif_coins (N : ℕ) : Unif (coins N) :=
  unif_family indep_uniform measurable_uniform (fun _ u => Fin.ofNat 65536 ⌊((65536 : ℕ) : ℝ) * u⌋₊)
    (fun _ ω => (measurable_from_nat (f := … (left out)
    (fun i ω => by rw [Fintype.card_fin, ← law_randint i ω.2]; congr 1; ext d; exact Fin.ext_iff) N

def heads {N : ℕ} (ω : Fin N → Fin 65536) : ℕ := ∑ i, ∑ b ∈ range 16, (ω i : ℕ) / 2 ^ b % 2

lemma sum_pop (z : ℂ) (k : ℕ) : ∑ x ∈ range (2 ^ k), z ^ (∑ b ∈ range k, x / 2 ^ b % 2) = (1 + z) ^ k := by
  induction k with
  --> ⊢ ∑ x ∈ range (2 ^ 0), z ^ ∑ b ∈ range 0, x / 2 ^ b % 2 = (1 + z) ^ 0
  | zero => simp
  | succ k ih =>
    --> ih : ∑ x ∈ range (2 ^ k), z ^ ∑ b ∈ range k, x / 2 ^ b % 2 = (1 + z) ^ k
    --> ⊢ ∑ x ∈ range (2 ^ (k + 1)), z ^ ∑ b ∈ range (k + 1), x / 2 ^ b % 2 = (1 + z) ^ (k + 1)
    rw [pow_succ', sum_range_mul, pow_succ, ← ih, sum_mul]
    --> ⊢ ∑ y ∈ range (2 ^ k), ∑ a ∈ range 2, z ^ ∑ b ∈ range (k + 1), (2 * y + a) / 2 ^ b % 2 = ∑ i ∈ range (2 ^ k), (z ^ ∑ b ∈ range k, i / 2 ^ b % 2) * (1 + z)
    refine sum_congr rfl fun y _ => ?_
    --> y : ℕ;  x✝ : y ∈ range (2 ^ k)
    --> ⊢ ∑ a ∈ range 2, z ^ ∑ b ∈ range (k + 1), (2 * y + a) / 2 ^ b % 2 = (z ^ ∑ b ∈ range k, y / 2 ^ b % 2) * (1 + z)
    simp [sum_range_succ', pow_succ', ← Nat.div_div_eq_div_mul, show (2 * y + 1) / 2 = y by omega]
    --> ⊢ z * z ^ ∑ x ∈ range k, y / 2 ^ x % 2 + z ^ ∑ x ∈ range k, y / 2 ^ x % 2 = (z ^ ∑ x ∈ range k, y / 2 ^ x % 2) * (1 + z)
    ring

lemma near_heads (N : ℕ) : NearGauss (fun ω : Fin N → Fin 65536 => (heads ω : ℝ) - 8 * N) (4 * N) 4 := fun t ht => by
  --> ⊢ ‖𝔼 ω, Complex.exp (↑(t * (fun ω => ↑(heads ω) - 8 * ↑N) ω) * Complex.I)‖ ≤ Real.exp (-(4 * ↑N * t ^ 2 / 2))
  have e (ω : Fin N → Fin 65536) : Complex.exp ((t * (heads ω - 8 * N) : ℝ) * Complex.I) =
      (∏ i, Complex.exp (t * Complex.I) ^ ∑ b ∈ range 16, (ω i : ℕ) / 2 ^ b % 2) * Complex.exp ((-t * 8 * N : ℝ) * Complex.I) := by
    rw [prod_pow_eq_pow_sum, ← heads, ← Complex.exp_nat_mul, ← Complex.exp_add]; push_cast; /-> ⊢ Complex.exp (↑t * (↑(heads ω) - 8 * ↑N) * Complex.I) = Complex.exp (↑(heads ω) * (↑t * Complex.I) + -↑t * 8 * ↑N * Complex.I) -/ ring_nf
  have hc : ‖1 + Complex.exp (t * Complex.I)‖ ≤ 2 * Real.exp (-t ^ 2 / 16) ^ 2 := by
    have : 1 + Complex.exp (t * Complex.I) = (2 * Real.cos (t / 2) : ℝ) * Complex.exp ((t / 2 : ℝ) * Complex.I) := by
      push_cast; rw [Complex.two_cos, add_mul, ← Complex.exp_add, ← Complex.exp_add]; ring_nf; /-> ⊢ 1 + Complex.exp (↑t * Complex.I) = Complex.exp (↑t * Complex.I) + Complex.exp 0 -/ simp [add_comm]
    have h1 : |t / 2| ≤ 1 := abs_le.2 ⟨by nlinarith, by nlinarith⟩
    have h2 := (abs_le.1 (Real.cos_bound h1)).2
    --> h2 : Real.cos (t / 2) - (1 - (t / 2) ^ 2 / 2) ≤ |t / 2| ^ 4 * (5 / 96)
    rw [Even.pow_abs (by decide)] at h2
    --> h2 : Real.cos (t / 2) - (1 - (t / 2) ^ 2 / 2) ≤ (t / 2) ^ 4 * (5 / 96)
    rw [this, norm_mul, Complex.norm_exp_ofReal_mul_I, Complex.norm_real, Real.norm_of_nonneg (by linarith [Real.cos_pos_of_le_one h1])]
    --> ⊢ 2 * Real.cos (t / 2) * 1 ≤ 2 * Real.exp (-t ^ 2 / 16) ^ 2
    nlinarith [pow_le_pow_left₀ (by linarith) (Real.add_one_le_exp (-t ^ 2 / 16)) 2, sq_nonneg (t ^ 2)]
  simp only [e, ← expect_mul, norm_mul, Complex.norm_exp_ofReal_mul_I, mul_one]
  --> ⊢ ‖𝔼 i, ∏ i_1, Complex.exp (↑t * Complex.I) ^ ∑ b ∈ range 16, ↑(i i_1) / 2 ^ b % 2‖ ≤ Real.exp (-(4 * ↑N * t ^ 2 / 2))
  rw [ex_prod fun _ (x : Fin 65536) => Complex.exp (t * Complex.I) ^ ∑ b ∈ range 16, (x : ℕ) / 2 ^ b % 2, Fin.prod_const,
    Fintype.expect_eq_sum_div_card, Fintype.card_fin, ← sum_range fun x => Complex.exp (t * Complex.I) ^ ∑ b ∈ range 16, x / 2 ^ b % 2,
    show 65536 = 2 ^ 16 from rfl, sum_pop, norm_pow, norm_div, norm_pow, Complex.norm_natCast]
  --> ⊢ (‖1 + Complex.exp (↑t * Complex.I)‖ ^ 16 / ↑(2 ^ 16)) ^ N ≤ Real.exp (-(4 * ↑N * t ^ 2 / 2))
  grw [hc]
  --> ⊢ ((2 * Real.exp (-t ^ 2 / 16) ^ 2) ^ 16 / ↑(2 ^ 16)) ^ N ≤ Real.exp (-(4 * ↑N * t ^ 2 / 2))
  rw [Nat.cast_pow, mul_pow, Nat.cast_two, mul_div_cancel_left₀ _ (by positivity)]
  --> ⊢ ((Real.exp (-t ^ 2 / 16) ^ 2) ^ 16) ^ N ≤ Real.exp (-(4 * ↑N * t ^ 2 / 2))
  simp only [← Real.exp_nat_mul]
  --> ⊢ Real.exp (↑N * (↑16 * (↑2 * (-t ^ 2 / 16)))) ≤ Real.exp (-(4 * ↑N * t ^ 2 / 2))
  apply le_of_eq; push_cast; /-> ⊢ Real.exp (↑N * (16 * (2 * (-t ^ 2 / 16)))) = Real.exp (-(4 * ↑N * t ^ 2 / 2)) -/ ring_nf

end Prob

end
end

section -- P.SpecOdds


-- Written by tools/spec.py.
namespace Poly
set_option genInjectivity false in
set_option genSizeOf false in
class Odds where
  «flips» («g» : ℕ) : ℕ
  «cap» («g» : ℕ) : ℝ
  «bond» («g» : ℕ) : ℕ
  «loose» («g» : ℕ) : ℕ
  «boost» («g» : ℕ) : ℝ
  «nrate» : ℕ
  «rate» («i» : ℕ) : ℝ
  «amount» («g» : ℕ) («i» : ℕ) : ℝ
  «least» («g» : ℕ) : ℝ
  … (the rest restates the numerics in Lean)
export Odds («flips» «cap» «bond» «loose» «boost» «nrate» «rate» «amount» «least» «ngrid» «grid» «level» «cutoff» «repeats» «target» «radius» «lumpy» «lumpy_eq» «laplace» «laplace_eq» «risk» «risk_eq» «expected» «expected_eq» «worst» «worst_eq» «h_odds» «h_stages» «h_grids» «h_amounts» «h_twice» «h_risks» «h_levels» «h_unlikely»)
end Poly

end

section -- P.Odds



/-! A chain of random sketches rarely makes a large potential small. -/
open Finset Prob Chance
open scoped BigOperators
noncomputable section
namespace Poly
variable [Odds] {g : ℕ} {z : ℝ}

abbrev Coins := ℕ → ℕ → ℕ → ℕ
irreducible_def NC : ℕ := 65536
instance : NeZero NC := ⟨by simp [NC_def]⟩
abbrev Sample (g : ℕ) := Fin NC → Fin (flips g) → Fin 65536
def shown (ω : Sample g) (j : ℕ) : ℕ := heads (Prob.ext ω j)
def stage (a : Fin 16 → Sample g) (b : ℕ) : ℕ → ℕ := shown (Prob.ext a b)
def stages (ω : ∀ g : Fin 13, Fin 16 → Sample g) : Coins := fun g => if h : g < 13 then stage (ω ⟨g, h⟩) else 0
def tosses (d : Draw) : Coins := stages fun g b j => coins (flips g) (part (part (part d g) b) j)

def Spr (g : ℕ) (q : (ℕ → ℕ) → ℝ) (z : ℝ) : Prop := Spread (4 * flips g) (cap g) (fun ω : Sample g => q (shown ω)) z

lemma spr_sq (hg : g < 14) {ι : Type} (F : Finset ι) (e : ι → ℕ) (he : Set.InjOn e F) (hM : ∀ k ∈ F, e k < 65536) (a : ι → ℝ) :
    Spr g (fun c => (∑ k ∈ F, a k * (c (e k) - 8 * flips g)) ^ 2) (4 * flips g * ∑ k ∈ F, a k ^ 2) :=
  (near_heads _).spread (by simp [h_stages g hg]) (h_stages g hg).2.1 F e he (NC_def ▸ hM) a

def Step (g : ℕ) (Y : (ℕ → ℕ → ℕ) → ℝ) (z : ℝ) : Prop := 0 ≤ z ∧ 𝔼 a : Fin 16 → Sample g, risk (g + 1) (Y (stage a)) ≤ worst g z

lemma risk_sum (g : ℕ) : risk g = fun z => least g + ∑ i ∈ range nrate, amount g i * Real.exp (-(rate i * z)) :=
  funext fun _ => (risk_eq ..).trans <| congrArg _ <| rcongr fun i _ => ite_eq_right_iff.2 (by simp +contextual)

lemma risk_anti (hg : g < 14) : Antitone (risk g) := risk_sum g ▸ fun a b h => add_le_add le_rfl <| rle fun i hi => by
  --> ⊢ amount g i * Real.exp (-(rate i * b)) ≤ amount g i * Real.exp (-(rate i * a))
  obtain ⟨_, _⟩ := h_amounts g hg i hi
  --> left✝ : 0 ≤ amount g i;  right✝ : 0 ≤ rate i
  gcongr

lemma amount_nonneg (hg : g < 14) (z : ℝ) : ∀ i < nrate, 0 ≤ amount g i * Real.exp (-(rate i * z)) :=
  fun i hi => mul_nonneg (h_amounts g hg i hi).1 (by positivity)

lemma expected_lap (g : ℕ) (z : ℝ) :
    expected g z = least (g + 1) + ∑ i ∈ range nrate, amount (g + 1) i * lap (4 * flips g) (cap g) (rate i * boost g * z) ^ loose g := by
  simp only [expected_eq, laplace_eq, lumpy_eq, lap, add_right_inj]
  --> ⊢ (∑ x ∈ range nrate, if amount (g + 1) x = 0 then 0 else amount (g + 1) x * (1 / √(1 + 2 * min (rate x * boost g * z) (cap g)) + 1.5 * Real.exp (-(4 * ↑(flips g)) / (2 * cap g))) ^ loose g) = ∑ i ∈ range nrate, amount (g + 1) i * (1 / √(1 + 2 * min (rate i * boost g * z) (cap g)) + 1.5 * Real.exp (-(4 * ↑(flips g)) / (2 * cap g))) ^ loose g
  exact rcongr fun i _ => ite_eq_right_iff.2 (by simp +contextual)

lemma worst_anti (hg : g < 13) {y : ℝ} (hy : 0 ≤ y) (e : y ≤ z) : worst g z ≤ worst g y := by
  obtain ⟨-, h1, _, -⟩ := h_stages g (by omega)
  --> h1 : 0 < cap g;  left✝ : 0 < boost g
  simp only [worst_eq, expected_lap]
  --> ⊢ max (risk (g + 1) z) (least (g + 1) + ∑ i ∈ range nrate, amount (g + 1) i * lap (4 * ↑(flips g)) (cap g) (rate i * boost g * z) ^ loose g) ≤ max (risk (g + 1) y) (least (g + 1) + ∑ i ∈ range nrate, amount (g + 1) i * lap (4 * ↑(flips g)) (cap g) (rate i * boost g * y) ^ loose g)
  refine max_le_max (risk_anti (by omega) e) (add_le_add le_rfl (rle fun i hi => ?_))
  --> i : ℕ;  hi : i < nrate
  --> ⊢ amount (g + 1) i * lap (4 * ↑(flips g)) (cap g) (rate i * boost g * z) ^ loose g ≤ amount (g + 1) i * lap (4 * ↑(flips g)) (cap g) (rate i * boost g * y) ^ loose g
  obtain ⟨_, _⟩ := h_amounts (g + 1) (by omega) i hi
  --> left✝ : 0 ≤ amount (g + 1) i;  right✝ : 0 ≤ rate i
  gcongr
  --> ⊢ 0 ≤ lap (4 * ↑(flips g)) (cap g) (rate i * boost g * z)
  exacts [(lap_pos ..).le, lap_anti h1 (by positivity) (by gcongr)]

lemma worst_le (hg : 2 ≤ g ∧ g ≠ 10 ∧ g < 13) (hz : 0 ≤ z) : worst g z ≤ risk g z := by
  have h (j : ℕ) (hj : j < ngrid + 1) (e : grid j ≤ z) :=
    (worst_anti hg.2.2 (h_grids j hj) e).trans (((h_risks g hg.2.2).resolve_left (by omega)).resolve_left hg.2.1 j hj)
  --> h : ∀ j < ngrid + 1, grid j ≤ z → worst g z ≤ if j < ngrid then risk g (grid (j + 1)) else least g
  by_contra hn
  --> hn : ¬worst g z ≤ risk g z  ⊢ False
  have (j : ℕ) (hj : j ≤ ngrid) : grid j ≤ z := by
    induction j with
    --> hj : 0 ≤ ngrid  ⊢ grid 0 ≤ z
    | zero => rwa [h_odds.1]
    | succ j ih =>
      --> ih : j ≤ ngrid → grid j ≤ z;  hj : j + 1 ≤ ngrid  ⊢ grid (j + 1) ≤ z
      refine le_of_not_ge fun e => hn ?_
      --> e : z ≤ grid (j + 1)  ⊢ worst g z ≤ risk g z
      grw [h j (by omega) (ih (by omega)), if_pos (by omega), risk_anti (by omega) e]
  apply hn
  --> ⊢ worst g z ≤ risk g z
  grw [h ngrid (by omega) (this _ le_rfl)]
  --> ⊢ (if ngrid < ngrid then risk g (grid (ngrid + 1)) else least g) ≤ risk g z
  simpa [risk_sum] using rnonneg (amount_nonneg (by omega) z)

lemma Spr.expected {q : (ℕ → ℕ) → ℝ} (h : Spr g q z) (hg : g < 13) :
    𝔼 a : Fin 16 → Sample g, risk (g + 1) (boost g * ∑ b ∈ range (loose g), q (stage a b)) ≤ expected g z := by
  obtain ⟨-, -, _, hl, -, -, hb, -⟩ := h_stages g (by omega)
  --> left✝ : 0 < boost g;  hl : loose g ≤ bond g;  hb : bond g ≤ 16
  simp only [risk_sum, expected_lap, expect_add_distrib, expect_sum_comm, ← mul_expect, Fintype.expect_const]
  --> ⊢ least (g + 1) + ∑ x ∈ range nrate, amount (g + 1) x * 𝔼 i, Real.exp (-(rate x * (boost g * ∑ b ∈ range (loose g), q (stage i b)))) ≤ least (g + 1) + ∑ i ∈ range nrate, amount (g + 1) i * lap (4 * ↑(flips g)) (cap g) (rate i * boost g * z) ^ loose g
  refine add_le_add le_rfl (rle fun i hi => ?_)
  --> i : ℕ;  hi : i < nrate
  --> ⊢ amount (g + 1) i * 𝔼 i_1, Real.exp (-(rate i * (boost g * ∑ b ∈ range (loose g), q (stage i_1 b)))) ≤ …
  obtain ⟨h1, _⟩ := h_amounts (g + 1) (by omega) i hi
  --> h1 : 0 ≤ amount (g + 1) i;  right✝ : 0 ≤ rate i
  refine mul_le_mul_of_nonneg_left ?_ h1
  --> ⊢ 𝔼 i_1, Real.exp (-(rate i * (boost g * ∑ b ∈ range (loose g), q (stage i_1 b)))) ≤ lap (4 * ↑(flips g)) (cap g) (rate i * boost g * z) ^ loose g
  simpa only [mul_assoc, stage] using h.copies (hl.trans hb) (l := rate i * boost g) (by positivity)

lemma risk_convex (hg : g < 14) {s t : ℝ} (hs : 0 ≤ s) (ht : 0 ≤ t) (e : s + t = 1) (x y : ℝ) : risk g (s * x + t * y) ≤ s * risk g x + t * risk g y := by
  simp only [risk_sum, mul_add s, mul_add t, mul_sum]
  --> ⊢ least g + ∑ i ∈ range nrate, amount g i * Real.exp (-(rate i * (s * x + t * y))) ≤ s * least g + ∑ i ∈ range nrate, s * (amount g i * Real.exp (-(rate i * x))) + (t * least g + ∑ i ∈ range nrate, t * (amount g i * Real.exp (-(rate i * y))))
  rw [add_add_add_comm, ← add_mul, e, one_mul, ← sum_add_distrib]
  --> ⊢ … ≤ least g + ∑ x_1 ∈ range nrate, (s * (amount g x_1 * Real.exp (-(rate x_1 * x))) + t * (amount g x_1 * Real.exp (-(rate x_1 * y))))
  refine add_le_add le_rfl (rle fun i hi => ?_)
  --> i : ℕ;  hi : i < nrate
  --> ⊢ … ≤ s * (amount g i * Real.exp (-(rate i * x))) + t * (amount g i * Real.exp (-(rate i * y)))
  have := mul_le_mul_of_nonneg_left (convexOn_exp.2 (Set.mem_univ (-(rate i * x))) (Set.mem_univ (-(rate i * y))) hs ht e) (h_amounts g hg i hi).1
  --> this : amount g i * Real.exp (s • -(rate i * x) + t • -(rate i * y)) ≤ amount g i * (s • Real.exp (-(rate i * x)) + t • Real.exp (-(rate i * y)))
  refine le_of_eq_of_le ?_ (this.trans_eq ?_) <;> simp only [smul_eq_mul] <;> ring_nf

/-- One part of `z` is kept, and the rest is sketched. -/
def Mixed (g : ℕ) (Y : (ℕ → ℕ → ℕ) → ℝ) (z : ℝ) : Prop :=
  ∃ x y q, Spr g q y ∧ 0 ≤ x ∧ z ≤ x + y ∧ ∀ a, x + boost g * ∑ b ∈ range (loose g), q (a b) ≤ Y a

section
variable {Y Y' : (ℕ → ℕ → ℕ) → ℝ} {z' τ : ℝ}

lemma Mixed.const (hg : g < 14) (h : 0 ≤ z) : Mixed g (fun _ => z) z := ⟨z, 0, fun _ => 0, Spread.const (h_stages g hg).2.1 le_rfl, h, by simp⟩

lemma Spr.mixed {q : (ℕ → ℕ) → ℝ} (h : Spr g q z) (e : ∀ a, boost g * ∑ b ∈ range (loose g), q (a b) ≤ Y a) : Mixed g Y z := ⟨0, z, q, h, by simpa⟩

lemma Mixed.mono (h : Mixed g Y z) (hY : ∀ a, Y a ≤ Y' a) (hz : z' ≤ z) : Mixed g Y' z' :=
  let ⟨x, y, q, h1, h2, h3, h4⟩ := h; ⟨x, y, q, h1, h2, hz.trans h3, fun a => (h4 a).trans (hY a)⟩

lemma Mixed.add : Mixed g Y z → Mixed g Y' z' → Mixed g (fun a => Y a + Y' a) (z + z') := fun ⟨x, _, q, h1, _, _, h⟩ ⟨y, _, r, h2, _, _, e⟩ =>
  ⟨x + y, _, fun c => q c + r c, h1.add h2, by positivity, by linarith, fun a => by rw [sum_add_distrib]; /-> ⊢ x + y + boost g * (∑ x ∈ range (loose g), q (a x) + ∑ x ∈ range (loose g), r (a x)) ≤ (fun a => Y a + Y' a) a -/ linarith [h a, e a]⟩

lemma Mixed.smul (hτ : 0 ≤ τ) : Mixed g Y z → Mixed g (τ * Y ·) (τ * z) := fun ⟨x, _, q, h1, _, _, h⟩ =>
  ⟨τ * x, _, (τ * q ·), h1.smul hτ, by positivity, by nlinarith, fun a => by rw [← mul_sum]; /-> ⊢ τ * x + boost g * (τ * ∑ i ∈ range (loose g), q (a i)) ≤ (fun x => τ * Y x) a -/ nlinarith [h a]⟩

lemma Mixed.sum (hg : g < 14) (n : ℕ) {Y : ℕ → (ℕ → ℕ → ℕ) → ℝ} {z : ℕ → ℝ} (h : ∀ i < n, Mixed g (Y i) (z i)) :
    Mixed g (∑ i ∈ range n, Y i ·) (∑ i ∈ range n, z i) := by
  induction n with
  --> h : ∀ i < 0, Mixed g (Y i) (z i)  ⊢ Mixed g (fun x => ∑ i ∈ range 0, Y i x) (∑ i ∈ range 0, z i)
  | zero => exact .const hg le_rfl
  --> ih : (∀ i < n, Mixed g (Y i) (z i)) → Mixed g (fun x => ∑ i ∈ range n, Y i x) (∑ i ∈ range n, z i)
  --> h : ∀ i < n + 1, Mixed g (Y i) (z i)
  --> ⊢ Mixed g (fun x => ∑ i ∈ range (n + 1), Y i x) (∑ i ∈ range (n + 1), z i)
  | succ n ih => simpa only [sum_range_succ] using (ih fun i _ => h i (by omega)).add (h n (by simp))

lemma Mixed.step (h : Mixed g Y z) (hg : g < 13) (hτ : 0 < τ) (hz : 0 ≤ z) : Step g (Y · / τ) (z / τ) := by
  obtain ⟨x, y, q, h, hx, h1, h2⟩ := h.smul (inv_pos.2 hτ).le
  --> x y : ℝ;  q : (ℕ → ℕ) → ℝ;  h : Spr g q y;  hx : 0 ≤ x;  h1 : τ⁻¹ * z ≤ x + y
  --> h2 : ∀ (a : ℕ → ℕ → ℕ), x + boost g * ∑ b ∈ range (loose g), q (a b) ≤ (fun x => τ⁻¹ * Y x) a
  simp only [inv_mul_eq_div] at h1 h2
  --> h1 : z / τ ≤ x + y;  h2 : ∀ (a : ℕ → ℕ → ℕ), x + boost g * ∑ b ∈ range (loose g), q (a b) ≤ Y a / τ
  refine ⟨by positivity, (ex_mono fun a => risk_anti (by omega) (h2 _)).trans (le_trans ?_ (worst_anti hg (by positivity) h1))⟩
  --> ⊢ 𝔼 ω, risk (g + 1) (x + boost g * ∑ b ∈ range (loose g), q (stage ω b)) ≤ worst g (x + y)
  obtain ⟨w1, w2⟩ := max_le_iff.1 (worst_eq g (x + y)).ge
  --> w1 : risk (g + 1) (x + y) ≤ worst g (x + y);  w2 : expected g (x + y) ≤ worst g (x + y)
  obtain rfl | hy := h.1.eq_or_lt
  --> h : Spr g q 0;  h1 : z / τ ≤ x + 0;  w1 : risk (g + 1) (x + 0) ≤ worst g (x + 0)
  --> w2 : expected g (x + 0) ≤ worst g (x + 0)
  --> ⊢ 𝔼 ω, risk (g + 1) (x + boost g * ∑ b ∈ range (loose g), q (stage ω b)) ≤ worst g (x + 0)
  · exact expect_le univ_nonempty fun _ _ => w1.trans' <| risk_anti (by omega) <|
      add_le_add le_rfl (mul_nonneg (h_stages g (by omega)).2.2.1.le (rnonneg fun _ _ => h.2 _))
  --> hy : 0 < y
  have s : Spr g ((x + y) / y * q ·) (x + y) := (h.smul (by positivity)).mono (fun _ => le_rfl) (by field_simp)
  refine (ex_mono fun a => le_of_eq_of_le (congrArg _ ?_) (risk_convex (by omega) (s := x / (x + y)) (t := y / (x + y)) (by positivity) (by positivity)
    (by field_simp) (x + y) (boost g * ∑ b ∈ range (loose g), (x + y) / y * q (stage a b)))).trans ?_
  --> a : Fin 16 → Sample g
  --> ⊢ x + boost g * ∑ b ∈ range (loose g), q (stage a b) = x / (x + y) * (x + y) + y / (x + y) * (boost g * ∑ b ∈ range (loose g), (x + y) / y * q (stage a b))
  · rw [← mul_sum]; /-> ⊢ … = x / (x + y) * (x + y) + y / (x + y) * (boost g * ((x + y) / y * ∑ i ∈ range (loose g), q (stage a i))) -/ field_simp
  --> ⊢ 𝔼 ω, (x / (x + y) * risk (g + 1) (x + y) + y / (x + y) * risk (g + 1) (boost g * ∑ b ∈ range (loose g), (x + y) / y * q (stage ω b))) ≤ worst g (x + y)
  grw [expect_add_distrib, Fintype.expect_const, ← mul_expect, s.expected hg, w1, w2]
  --> ⊢ x / (x + y) * worst g (x + y) + y / (x + y) * worst g (x + y) ≤ worst g (x + y)
  apply le_of_eq; /-> ⊢ x / (x + y) * worst g (x + y) + y / (x + y) * worst g (x + y) = worst g (x + y) -/ field_simp
end

abbrev Runs (g : ℕ) := Fin (repeats g) → ∀ g : Fin 13, Fin 16 → Sample g
def Pass (g : ℕ) (T : Coins → ℝ) (ω : Runs g) : Prop := ∑ i, T (stages (ω i)) ≤ cutoff g
def Likely (g : ℕ) (T : Coins → ℝ) (L : ℝ) : Prop := 0 ≤ L ∧ Real.exp (cutoff g) * worst g L ^ repeats g < pr (Pass g T)
def Tested (g : ℕ) (T : Coins → ℝ) (s : Set Draw) : Prop := ∀ d ∈ s, ∑ i ∈ range (repeats g), T (tosses (part (part d g) i)) ≤ cutoff g

theorem likely {S T : Coins → ℝ} {s : Set Draw} (h1 : Tested 2 S s) (h2 : Tested 11 T s) (hp : 1 / 10 ^ 9 < law.real s) :
    ∃ L M, Likely 2 S L ∧ Likely 11 T M ∧ L * target 2 + √(M * target 11) ≤ radius := by
  have indep {Ω : Fin 12 → Type} [∀ i, Fintype (Ω i)] [∀ i, Nonempty (Ω i)] (p : Ω 2 → Prop) (q : Ω 11 → Prop) :
      pr (fun ω : ∀ i, Ω i => p (ω 2) ∧ q (ω 11)) = pr p * pr q := by
    rw [pr, ex_update 11, ex_update 2]
    --> ⊢ 𝔼 ω, 𝔼 a, 𝔼 a_1, ind (p (Function.update (Function.update ω 2 a) 11 a_1 2) ∧ q (Function.update (Function.update ω 2 a) 11 a_1 11)) = pr p * pr q
    simp [show ∀ a b, ind (a ∧ b) = ind a * ind b by unfold ind; grind, ← mul_expect, ← expect_mul, pr]
  have h := hp.trans_le <| ((Unif.parts 12 fun k => .parts (repeats k) fun _ => .parts 13 fun g => .parts 16 fun _ => .parts NC fun _ => unif_coins (flips g)).le
    (fun ω => Pass 2 S (ω 2) ∧ Pass 11 T (ω 11)) fun d hd => ⟨(sum_range _).ge.trans (h1 d hd), (sum_range _).ge.trans (h2 d hd)⟩).trans_eq (indep (Ω := (Runs ·)) ..)
  --> h : 1 / 10 ^ 9 < pr (Pass 2 S) * pr (Pass 11 T)
  change _ < pr (Pass 2 S) * pr (Pass 11 T) at h
  have b (g T) : 0 ≤ pr (Pass g T) ∧ pr (Pass g T) ≤ 1 :=
    ⟨expect_nonneg fun _ _ => ind_nonneg _, expect_le univ_nonempty fun _ _ => ind_le zero_le_one fun _ => le_rfl⟩
  have h0 := h.trans_le (mul_le_of_le_one_right (b ..).1 (b ..).2)
  --> h0 : 1 / 10 ^ 9 < pr (Pass 2 S)
  obtain ⟨j, j1, j2⟩ := exists_nat_pow_near_of_lt_one (h0.trans' (by norm_num)) (b ..).2 (y := 8 / 9) (by norm_num) (by norm_num)
  --> j : ℕ;  j1 : (8 / 9) ^ (j + 1) < pr (Pass 2 S);  j2 : pr (Pass 2 S) ≤ (8 / 9) ^ j
  have hj : j < 176 := (pow_lt_pow_iff_right_of_lt_one₀ (by norm_num) (by norm_num)).1 ((h0.trans_le j2).trans' (by norm_num))
  obtain ⟨l1, l2, l3⟩ := h_levels j hj
  --> l1 : 0 ≤ level 2 j;  l2 : 0 ≤ level 11 j
  --> l3 : level 2 j * target 2 + √(level 11 j * target 11) ≤ radius
  obtain ⟨u1, u2⟩ := h_unlikely j hj
  --> u1 : Real.exp (cutoff 2) * worst 2 (level 2 j) ^ repeats 2 ≤ (8 / 9) ^ (j + 1)
  --> u2 : (8 / 9) ^ j * (Real.exp (cutoff 11) * worst 11 (level 11 j) ^ repeats 11) ≤ 1 / 10 ^ 9
  exact ⟨_, _, ⟨l1, u1.trans_lt j1⟩, ⟨l2, lt_of_mul_lt_mul_left ((u2.trans_lt h).trans_le (mul_le_mul_of_nonneg_right j2 (b ..).1)) (by positivity)⟩, l3⟩

theorem unlikely {lo hi : ℕ} (hl : lo = 2 ∧ hi = 10 ∨ lo = 11 ∧ hi = 13) (Z : ℕ → Coins → ℝ)
    (hs : ∀ g, lo ≤ g → g < hi → ∀ C, Step g (fun a => Z (g + 1) (Function.update C g a)) (Z g C)) (T : Coins → ℝ)
    (hT : ∀ C, 0 ≤ Z hi C ∧ min (Z hi C) (cutoff lo + 1) ≤ T C) {L : ℝ} (hp : Likely lo T L) : ∃ C, Z lo C ≤ L := by
  by_contra! h0
  --> h0 : ∀ (C : Coins), L < Z lo C  ⊢ False
  have step (g : ℕ) (h1 : lo ≤ g) (h2 : g < hi) : 𝔼 ω, risk (g + 1) (Z (g + 1) (stages ω)) ≤ 𝔼 ω, worst g (Z g (stages ω)) := by
    rw [ex_update (⟨g, by omega⟩ : Fin 13)]
    --> ⊢ 𝔼 ω, 𝔼 a, risk (g + 1) (Z (g + 1) (stages (Function.update ω ⟨g, ⋯⟩ a))) ≤ 𝔼 ω, worst g (Z g (stages ω))
    refine ex_mono fun ω => le_of_eq_of_le (expect_congr rfl fun a _ => congrArg _ (congrArg _ (funext fun i => ?_))) (hs g h1 h2 _).2
    --> ω : (a : Fin 13) → Fin 16 → Sample ↑a;  a : Fin 16 → Sample ↑⟨g, ⋯⟩;  x✝ : a ∈ univ;  i : ℕ
    --> ⊢ stages (Function.update ω ⟨g, ⋯⟩ a) i = Function.update (stages ω) g (stage a) i
    obtain rfl | e := eq_or_ne i g
    --> h1 : lo ≤ i;  h2 : i < hi;  a : Fin 16 → Sample ↑⟨i, ⋯⟩
    --> ⊢ stages (Function.update ω ⟨i, ⋯⟩ a) i = Function.update (stages ω) i (stage a) i
    · simp [stages, show i < 13 by omega]
    --> e : i ≠ g
    · simp [stages, e]
  have main (g : ℕ) (h1 : lo + 1 ≤ g) (h2 : g ≤ hi) : 𝔼 ω, risk g (Z g (stages ω)) ≤ worst lo L := by
    induction g, h1 using Nat.le_induction with
    --> h2 : lo + 1 ≤ hi  ⊢ 𝔼 ω, risk (lo + 1) (Z (lo + 1) (stages ω)) ≤ worst lo L
    | base => exact (step lo le_rfl h2).trans (expect_le univ_nonempty fun _ _ => worst_anti (by omega) hp.1 (h0 _).le)
    --> ih : g ≤ hi → 𝔼 ω, risk g (Z g (stages ω)) ≤ worst lo L;  h2 : g + 1 ≤ hi
    --> ⊢ 𝔼 ω, risk (g + 1) (Z (g + 1) (stages ω)) ≤ worst lo L
    | succ g h1 ih => exact (step g (by omega) h2).trans ((ex_mono fun _ => worst_le (by omega) (hs g (by omega) h2 _).1).trans (ih (by omega)))
  have top (z : ℝ) : Real.exp (-z) ≤ risk hi z := by
    simp only [risk_sum]
    --> ⊢ Real.exp (-z) ≤ least hi + ∑ i ∈ range nrate, amount hi i * Real.exp (-(rate i * z))
    grw [← rterm h_odds.2.1 (amount_nonneg (by omega) z)]
    --> ⊢ Real.exp (-z) ≤ least hi + amount hi 0 * Real.exp (-(rate 0 * z))
    obtain ⟨-, rfl⟩ | ⟨-, rfl⟩ := hl <;> simp [h_odds, h_stages]
  apply hp.2.not_ge
  --> ⊢ pr (Pass lo T) ≤ Real.exp (cutoff lo) * worst lo L ^ repeats lo
  grw [← pow_le_pow_left₀ (by positivity) ((ex_mono fun _ => top _).trans (main hi (by omega) le_rfl))]
  --> ⊢ pr (Pass lo T) ≤ Real.exp (cutoff lo) * (𝔼 ω, Real.exp (-Z hi (stages ω))) ^ repeats lo
  rw [← Fin.prod_const, ← ex_prod, mul_expect]
  --> ⊢ pr (Pass lo T) ≤ 𝔼 i, Real.exp (cutoff lo) * ∏ i_1, Real.exp (-Z hi (stages (i i_1)))
  refine ex_mono fun ω => ind_le (by positivity) fun hω => ?_
  --> ω : Runs lo;  hω : Pass lo T ω  ⊢ 1 ≤ Real.exp (cutoff lo) * ∏ i, Real.exp (-Z hi (stages (ω i)))
  rw [← Real.exp_sum, ← Real.exp_add, sum_neg_distrib]
  --> ⊢ 1 ≤ Real.exp (cutoff lo + -∑ x, Z hi (stages (ω x)))
  refine Real.one_le_exp (sub_nonneg.2 ((sum_le_sum fun i hi => ?_).trans hω))
  --> hl : lo = 2 ∧ hi✝ = 10 ∨ lo = 11 ∧ hi✝ = 13;  hs : ∀ (g : ℕ), lo ≤ g → g < hi✝ → …
  --> hT : ∀ (C : Coins), 0 ≤ Z hi✝ C ∧ min (Z hi✝ C) (cutoff lo + 1) ≤ T C
  --> step : ∀ (g : ℕ), lo ≤ g → g < hi✝ → 𝔼 ω, risk (g + 1) (Z (g + 1) (stages ω)) ≤ 𝔼 ω, worst g (Z g (stages ω))
  --> main : ∀ (g : ℕ), lo + 1 ≤ g → g ≤ hi✝ → 𝔼 ω, risk g (Z g (stages ω)) ≤ worst lo L
  --> top : ∀ (z : ℝ), Real.exp (-z) ≤ risk hi✝ z;  i : Fin (repeats lo);  hi : i ∈ univ
  --> ⊢ Z hi✝ (stages (ω i)) ≤ T (stages (ω i))
  have c0 := (h_stages lo (by omega)).2.2.2.2.2.2.2.2
  --> c0 : 0 ≤ cutoff lo
  have := (single_le_sum (fun i _ => (le_min (hT _).1 (by linarith)).trans (hT (stages (ω i))).2) hi).trans hω
  --> this : T (stages (ω i)) ≤ cutoff lo
  exact (min_le_iff.1 (hT _).2).resolve_right (by linarith)

end Poly

end
end

section -- P.SpecPlan





-- Written by tools/spec.py.
namespace Poly
set_option genInjectivity false in
set_option genSizeOf false in
class Plan [Words] [Auto] [Odds] where
  «seg» («c» : ℕ) : ℕ
  «steps» («c» : ℕ) : ℕ
  «nstep» : ℕ
  «tcoef» («c» : ℕ) («k» : ℕ) («e» : ℕ) : ℝ
  «root» («c» : ℕ) («k» : ℕ) («m» : ℕ) : ℝ
  «charge» («c» : ℕ) («k» : ℕ) : ℝ
  «spread» … (the rest restates the numerics in Lean)
export Plan («seg» «steps» «nstep» «tcoef» «root» «charge» «spread» «whole» «extra» «hunit» «hull» «stern» «gram» «nu» «tshare» «eid» «efrom» «eto» «tplanes» «tat» «tscale» «spot» «spot_eq» «lform» «lform_eq» «rm» «rm_eq» «onto» «onto_eq» «h_plan» «h_plan_ends» «h_bonds» «h_segs» «h_nus» «h_tshares» «h_charges» «h_stable» «h_hull» «h_gram»)
end Poly

end

section -- P.Norm




/-! The automaton for `P T - P`, and the norms of its functions. -/
open Finset Matrix Filter Topology
noncomputable section
set_option maxHeartbeats 200000
namespace Poly
variable [Words] [Auto] [Contract] [Odds] [Plan] {c d s t n : ℕ}

def Phi (t v : ℕ) : Vec := fun i => ∑' u, yes t u v * (suf u i * wt (weigh (kind t)) v)
def Fn (n t v : ℕ) (x : Vec) : ℝ := ps n t v fun u => x ⬝ᵥ suf u * wt (weigh (kind t)) v

lemma summable_Phi (ht : t < nn) (i : Fin D) : Summable fun p : ℕ × ℕ => yes t p.1 p.2 * (suf p.1 i * wt (weigh (kind t)) p.2) :=
  summable_yes ht fun p => by grw [abs_mul, suf_le, abs_of_nonneg (wt_weigh ..)]

lemma tendsto_Fn (ht : t < nn) (v : ℕ) (x : Vec) : Tendsto (Fn · t v x) atTop (𝓝 (x ⬝ᵥ Phi t v)) := by
  refine (Tendsto.comp (hasSum_sum fun i _ => ((summable_Phi ht i).prod_symm.prod_factor v).hasSum.mul_left (x i)) tendsto_box).congr
    fun n => rcongr fun u _ => ?_
  --> n u : ℕ;  x✝ : u < 16 ^ n
  --> ⊢ ∑ i, x i * (yes t (v, u).swap.1 (v, u).swap.2 * (suf (v, u).swap.1 i * wt (weigh (kind t)) (v, u).swap.2)) = yes t u v • (fun u => x ⬝ᵥ suf u * wt (weigh (kind t)) v) u
  simp [dotProduct, sum_mul, mul_sum, mul_assoc, mul_left_comm (yes ..)]

lemma Fn_succ (hs : s < nn) (v : ℕ) (x : Vec) : Fn (n + 1) s (cb s + 16 * v) x = (if ca s + cb s + v = 0 then x 0 else 0) +
    ∑ t ∈ range nn, arc s t * weigh (kind s) (cb s) (cb t) * Fn n t v (x ᵥ* Rm (ca s) (ca t)) := by
  obtain ⟨ha, hb, hk, -⟩ := h_nodes s hs
  --> ha : ca s < 16;  hb : cb s < 16;  hk : kind s < 4
  rw [Fn, ps_succ hs v (fun t u => weigh (kind s) (cb s) (cb t) * (x ᵥ* Rm (ca s) (ca t) ⬝ᵥ suf u * wt (weigh (kind t)) v)) fun t u h1 h2 h3 => by
    --> t u : ℕ;  h1 : kind t = kind s;  h2 : u % 16 = ca t;  h3 : v % 16 = cb t
    --> ⊢ x ⬝ᵥ suf (ca s + 16 * u) * wt (weigh (kind s)) (cb s + 16 * v) = weigh (kind s) (cb s) (cb t) * (x ᵥ* Rm (ca s) (ca t) ⬝ᵥ suf u * wt (weigh (kind t)) v)
    rw [suf_cons ha, wt_cons (h_weigh_end.1 _ hk) hb, h1, h2, h3, dotProduct_mulVec]; /-> ⊢ x ᵥ* Rm (ca s) (ca t) ⬝ᵥ suf u * (weigh (kind s) (cb s) (cb t) * wt (weigh (kind s)) v) = weigh (kind s) (cb s) (cb t) * (x ᵥ* Rm (ca s) (ca t) ⬝ᵥ suf u * wt (weigh (kind s)) v) -/ ring]
  --> ⊢ ((if ca s + cb s + v = 0 then x ⬝ᵥ suf 0 * wt (weigh (kind s)) (cb s + 16 * v) else 0) + ∑ t ∈ range nn, ↑(arc s t) • ps n t v fun u => weigh (kind s) (cb s) (cb t) * (x ᵥ* Rm (ca s) (ca t) ⬝ᵥ suf u * wt (weigh (kind t)) v)) = …
  congr 1
  --> ⊢ … = if ca s + cb s + v = 0 then x 0 else 0
  · simp +contextual [suf_zero, e0]
  --> ⊢ (∑ t ∈ range nn, …) = …
  · simp [Fn, ps, mul_sum, mul_assoc, mul_left_comm (yes ..)]

lemma Phi_off (ht : t < nn) {v : ℕ} (h : v % 16 ≠ cb t) (x : Vec) : x ⬝ᵥ Phi t v = 0 :=
  tendsto_nhds_unique (tendsto_Fn ht v x) (by simp [Fn, ps_off h])

lemma Phi_cons (hs : s < nn) (v : ℕ) (x : Vec) : x ⬝ᵥ Phi s (cb s + 16 * v) = (if ca s + cb s + v = 0 then x 0 else 0) +
    ∑ t ∈ range nn, arc s t * weigh (kind s) (cb s) (cb t) * (x ᵥ* Rm (ca s) (ca t) ⬝ᵥ Phi t v) :=
  tendsto_nhds_unique ((tendsto_Fn hs _ x).comp (tendsto_add_atTop_nat 1)) <| .congr (fun _ => (Fn_succ hs v x).symm) <|
    .const_add _ <| tendsto_finsetSum _ fun _ ht => (tendsto_Fn (mem_range.1 ht) ..).const_mul _

lemma low_iff : t < start 2 ↔ t < nn ∧ kind t < 2 :=
  ⟨fun h => ⟨h.trans (start_lt (by simp)), h_tshares.1 t h⟩, fun h => ((h_nus t h.1).resolve_left h.2.not_ge).1⟩

lemma nu_pos (h : t < start 2) : 0 < nu t ∧ 0 < tshare t := ((h_nus t (low_iff.1 h).1).resolve_left (low_iff.1 h).2.not_ge).2.imp_right (·.1)

lemma Fn_sq (n : ℕ) : ∀ s < nn, kind s < 2 → ∀ x, ∑ v ∈ range (16 ^ n), Fn n s v x ^ 2 ≤ nu s * nrm (ca s) x := by
  induction n using Nat.strong_induction_on with | _ n ih => ?_
  --> ih : ∀ m < n, ∀ s < nn, kind s < 2 → ∀ (x : Vec), ∑ v ∈ range (16 ^ m), Fn m s v x ^ 2 ≤ nu s * nrm (ca s) x
  intro s hs hk x
  --> s : ℕ;  hs : s < nn;  hk : kind s < 2;  x : Vec
  obtain ⟨-, n0, -, h⟩ := (h_nus s hs).resolve_left hk.not_ge
  --> n0 : 0 < nu s
  --> h : delta (ca s + cb s) 0 + ∑ e ∈ range (nnear 0 s), (wc (ca s) (ca (near 0 s e)) * weigh (kind s) (cb s) (cb (near 0 s e))) ^ 2 * nu (near 0 s e) ≤ nu s
  rw [sum_near two_pos hs fun t => (wc _ (ca t) * weigh _ _ (cb t)) ^ 2 * nu t, delta_eq] at h
  --> h : (if ca s + cb s = 0 then 1 else 0) + ∑ t ∈ range nn, ↑(feeds 0 s t) * ((wc (ca s) (ca t) * weigh (kind s) (cb s) (cb t)) ^ 2 * nu t) ≤ nu s
  have x0 := nrm_nonneg (ca s) x
  --> x0 : 0 ≤ nrm (ca s) x
  by_cases e : ca s + cb s = 0
  --> e : ca s + cb s = 0
  · have z (t : ℕ) (ht : t < nn) : arc s t = 0 := by have := arc_cases hs ht; /-> this : arc s t = 0 ∨ arc s t = 1 ∧ kind t = kind s ∧ edge (ca s) (ca t) = 1 ∧ edge (cb s) (cb t) = 1 ∧ ca s + cb s ≠ 0 -/ omega
    grw [← h, rzero (n := nn) (by simp +contextual [feeds_eq, z]), if_pos e, show ca s = 0 by omega, ← nrm_end]
    --> ⊢ ∑ v ∈ range (16 ^ n), Fn n s v x ^ 2 ≤ (1 + 0) * x 0 ^ 2
    obtain _ | n := n
    --> ih : ∀ m < 0, ∀ s < nn, kind s < 2 → ∀ (x : Vec), ∑ v ∈ range (16 ^ m), Fn m s v x ^ 2 ≤ nu s * nrm (ca s) x
    --> ⊢ ∑ v ∈ range (16 ^ 0), Fn 0 s v x ^ 2 ≤ (1 + 0) * x 0 ^ 2
    · simp [Fn, ps, yes_zero hs, e, suf_zero, e0]
    --> ih : ∀ m < n + 1, ∀ s < nn, kind s < 2 → ∀ (x : Vec), ∑ v ∈ range (16 ^ m), Fn m s v x ^ 2 ≤ nu s * nrm (ca s) x
    --> ⊢ ∑ v ∈ range (16 ^ (n + 1)), Fn (n + 1) s v x ^ 2 ≤ (1 + 0) * x 0 ^ 2
    rw [sum_cons16 (h_nodes s hs).2.1 fun v h => by simp [Fn, ps_off h]]
    --> ⊢ ∑ v ∈ range (16 ^ n), Fn (n + 1) s (cb s + 16 * v) x ^ 2 ≤ (1 + 0) * x 0 ^ 2
    simp +contextual only [Fn_succ hs, z _ (mem_range.1 _), e]; /-> ⊢ ∑ x_1 ∈ range (16 ^ n), ((if 0 + x_1 = 0 then x 0 else 0) + ∑ x_2 ∈ range nn, ↑0 * weigh (kind s) (cb s) (cb x_2) * Fn n x_2 x_1 (x ᵥ* Rm (ca s) (ca x_2))) ^ 2 ≤ (1 + 0) * x 0 ^ 2 -/ simp
  --> e : ¬ca s + cb s = 0
  obtain _ | n := n
  --> ih : ∀ m < 0, ∀ s < nn, kind s < 2 → ∀ (x : Vec), ∑ v ∈ range (16 ^ m), Fn m s v x ^ 2 ≤ nu s * nrm (ca s) x
  --> ⊢ ∑ v ∈ range (16 ^ 0), Fn 0 s v x ^ 2 ≤ nu s * nrm (ca s) x
  · simp only [Fn, ps, pow_zero, sum_range_one, yes_zero hs, e]; norm_num; /-> ⊢ 0 ≤ nu s * nrm (ca s) x -/ positivity
  --> ih : ∀ m < n + 1, ∀ s < nn, kind s < 2 → ∀ (x : Vec), ∑ v ∈ range (16 ^ m), Fn m s v x ^ 2 ≤ nu s * nrm (ca s) x
  --> ⊢ ∑ v ∈ range (16 ^ (n + 1)), Fn (n + 1) s v x ^ 2 ≤ nu s * nrm (ca s) x
  let A := {t ∈ range nn | arc s t = 1}
  have only (f : ℕ → ℝ) : ∑ t ∈ range nn, arc s t * f t = ∑ t ∈ A, f t := by simp [A, sum_filter, arc_eq]
  let θ (a : ℕ) := nrm a (x ᵥ* Rm (ca s) a) / wc (ca s) a ^ 2
  let G (t v : ℕ) := weigh (kind s) (cb s) (cb t) * Fn n t v (x ᵥ* Rm (ca s) (ca t))
  have θ0 (a : ℕ) : 0 ≤ θ a := div_nonneg (nrm_nonneg ..) (sq_nonneg _)
  have hG (t : ℕ) (ht : t ∈ A) : 0 < nu t ∧ ∑ v ∈ range (16 ^ n), G t v ^ 2 ≤ (wc (ca s) (ca t) * weigh (kind s) (cb s) (cb t)) ^ 2 * nu t * θ (ca t) := by
    simp only [A, mem_filter, mem_range] at ht
    --> ht : t < nn ∧ arc s t = 1
    have k : kind t < 2 := by have := arc_cases hs ht.1; omega
    have := wc_pos (h_nodes s hs).1 (h_nodes t ht.1).1
    --> this : 0 < wc (ca s) (ca t)
    use (nu_pos (low_iff.2 ⟨ht.1, k⟩)).1
    --> ⊢ ∑ v ∈ range (16 ^ n), G t v ^ 2 ≤ (wc (ca s) (ca t) * weigh (kind s) (cb s) (cb t)) ^ 2 * nu t * θ (ca t)
    simp only [G, θ, mul_pow, ← mul_sum]
    --> ⊢ weigh (kind s) (cb s) (cb t) ^ 2 * ∑ i ∈ range (16 ^ n), Fn n t i (x ᵥ* Rm (ca s) (ca t)) ^ 2 ≤ wc (ca s) (ca t) ^ 2 * weigh (kind s) (cb s) (cb t) ^ 2 * nu t * (nrm (ca t) (x ᵥ* Rm (ca s) (ca t)) / wc (ca s) (ca t) ^ 2)
    grw [ih n (by simp) t ht.1 k]; apply le_of_eq; /-> ⊢ weigh (kind s) (cb s) (cb t) ^ 2 * (nu t * nrm (ca t) (x ᵥ* Rm (ca s) (ca t))) = … -/ field_simp
  grw [sum_cons16 (h_nodes s hs).2.1 fun v h => by simp [Fn, ps_off h], ← h]
  --> ⊢ ∑ v ∈ range (16 ^ n), Fn (n + 1) s (cb s + 16 * v) x ^ 2 ≤ ((if ca s + cb s = 0 then 1 else 0) + ∑ t ∈ range nn, ↑(feeds 0 s t) * ((wc (ca s) (ca t) * weigh (kind s) (cb s) (cb t)) ^ 2 * nu t)) * nrm (ca s) x
  simp only [Fn_succ hs, e, mul_assoc, feeds_eq, if_true, only, show ∀ v, ca s + cb s + v ≠ 0 by omega, if_false, zero_add]
  --> ⊢ ∑ x_1 ∈ range (16 ^ n), (∑ t ∈ A, weigh (kind s) (cb s) (cb t) * Fn n t x_1 (x ᵥ* Rm (ca s) (ca t))) ^ 2 ≤ (∑ t ∈ A, … * nu t) * nrm (ca s) x
  grw [← sum_le_sum fun t ht => div_le_of_le_mul₀ (θ0 _) (mul_nonneg (sq_nonneg _) (hG t ht).1.le) (hG t ht).2]
  --> ⊢ … ≤ (∑ i ∈ A, (∑ v ∈ range (16 ^ n), G i v ^ 2) / θ (ca i)) * nrm (ca s) x
  simp only [sum_div]
  --> ⊢ … ≤ (∑ x ∈ A, ∑ i ∈ range (16 ^ n), G x i ^ 2 / θ (ca x)) * nrm (ca s) x
  rw [sum_comm, sum_mul]
  --> ⊢ … ≤ ∑ i ∈ range (16 ^ n), (∑ x ∈ A, G x i ^ 2 / θ (ca x)) * nrm (ca s) x
  refine rle fun v hv => ?_
  --> v : ℕ;  hv : v < 16 ^ n
  --> ⊢ (∑ t ∈ A, weigh (kind s) (cb s) (cb t) * Fn n t v (x ᵥ* Rm (ca s) (ca t))) ^ 2 ≤ (∑ x ∈ A, G x v ^ 2 / θ (ca x)) * nrm (ca s) x
  have g0 (t : ℕ) (_ : t ∈ A) := div_nonneg (sq_nonneg (G t v)) (θ0 (ca t))
  --> g0 : ∀ t ∈ A, 0 ≤ G t v ^ 2 / θ (ca t)
  refine (sum_sq_le_sum_mul_sum_of_sq_le_mul A (r := (G · v)) g0 (g := fun t => if v % 16 = cb t then θ (ca t) else 0)
    (fun _ _ => ite_nonneg (θ0 _) le_rfl) fun t ht => ?_).trans (mul_le_mul_of_nonneg_left ?_ (sum_nonneg g0))
  --> t : ℕ;  ht : t ∈ A  ⊢ G t v ^ 2 ≤ G t v ^ 2 / θ (ca t) * if v % 16 = cb t then θ (ca t) else 0
  · split_ifs with h1
    swap; /-> h1 : ¬v % 16 = cb t  ⊢ G t v ^ 2 ≤ G t v ^ 2 / θ (ca t) * 0 -/ · simp [G, Fn, ps_off h1]
    --> h1 : v % 16 = cb t  ⊢ G t v ^ 2 ≤ G t v ^ 2 / θ (ca t) * θ (ca t)
    by_cases h2 : θ (ca t) = 0
    --> h2 : θ (ca t) = 0
    · simpa [h2] using (rterm hv fun _ _ => sq_nonneg _).trans (hG t ht).2
    --> h2 : ¬θ (ca t) = 0
    · simp [h2]
  --> ⊢ (∑ i ∈ A, if v % 16 = cb i then θ (ca i) else 0) ≤ nrm (ca s) x
  · rw [← sum_filter, ← sum_image fun a ha b hb => by simp [A, arc_eq] at ha hb; clear * - ha hb; /-> a b : ℕ;  ha : (a < nn ∧ nx s (ca a) (cb a) = a) ∧ v % 16 = cb a;  hb : (b < nn ∧ nx s (ca b) (cb b) = b) ∧ v % 16 = cb b  ⊢ ca a = ca b → a = b -/ grind]
    --> ⊢ ∑ x ∈ image ca ({a ∈ A | v % 16 = cb a}), θ x ≤ nrm (ca s) x
    exact (sum_le_sum_of_subset_of_nonneg (image_subset_iff.2 (by simp +contextual [A, h_nodes])) fun a _ _ => θ0 a).trans (Contract.le _ (h_nodes s hs).1 x)

lemma Phi_sq (hs : s < start 2) (K : ℕ) (x : Vec) : ∑ v ∈ range K, (x ⬝ᵥ Phi s (cb s + 16 * v)) ^ 2 ≤ nu s * ∑ j, x j ^ 2 := by
  obtain ⟨h1, h2⟩ := low_iff.1 hs
  --> h1 : s < nn;  h2 : kind s < 2
  refine le_of_tendsto (tendsto_finsetSum _ fun v _ => ((tendsto_Fn h1 _ x).comp (tendsto_add_atTop_nat 1)).pow 2)
    ((tendsto_box.eventually_ge_atTop (range K)).mono fun n hn => (sum_le_sum_of_subset_of_nonneg hn fun _ _ _ => sq_nonneg _).trans ?_)
  --> n : ℕ;  hn : range K ⊆ range (16 ^ n)
  --> ⊢ ∑ i ∈ range (16 ^ n), ((fun x_1 => Fn x_1 s (cb s + 16 * i) x) ∘ fun a => a + 1) n ^ 2 ≤ nu s * ∑ j, x j ^ 2
  have := (nu_pos hs).1
  --> this : 0 < nu s
  grw [← nrm_le (h_nodes s h1).1, ← Fn_sq (n + 1) s h1 h2, sum_cons16 (h_nodes s h1).2.1 fun v h => by simp [Fn, ps_off h]]; /-> ⊢ … ≤ ∑ v ∈ range (16 ^ n), Fn (n + 1) s (cb s + 16 * v) x ^ 2 -/ rfl

abbrev Fam := ℕ → Vec
def nodes (c : ℕ) : Finset ℕ := {t ∈ range (start 2) | cb t = c}

lemma mem_nodes : t ∈ nodes c ↔ t < start 2 ∧ cb t = c := by simp [nodes]

def ev (c v : ℕ) : Fam →ₗ[ℝ] ℝ := ⟨⟨fun x => ∑ t ∈ nodes c, x t ⬝ᵥ Phi t (cb t + 16 * v), by simp [sum_add_distrib]⟩, by simp [mul_sum]⟩
def move (c : ℕ) : Fam →ₗ[ℝ] Fam :=
  .pi fun t => ∑ s ∈ nodes c, (arc s t * weigh (kind s) c (cb t)) • (Rm (ca s) (ca t)).vecMulLinear.comp (.proj s)
def final (x : Fam) : ℝ := ∑ t ∈ range (start 2), if ca t + cb t = 0 then x t 0 else 0

lemma move_dot (x : Fam) (y : Vec) : move c x t ⬝ᵥ y = ∑ s ∈ nodes c, arc s t * weigh (kind s) c (cb t) * (x s ᵥ* Rm (ca s) (ca t) ⬝ᵥ y) := by
  simp [move, sum_dotProduct]

lemma ev_move (c v : ℕ) (x : Fam) : ev c v x = (if c + v = 0 then final x else 0) + ev (v % 16) (v / 16) (move c x) := by
  simp only [ev, LinearMap.coe_mk, AddHom.coe_mk, move_dot]
  --> ⊢ ∑ t ∈ nodes c, x t ⬝ᵥ Phi t (cb t + 16 * v) = (if c + v = 0 then final x else 0) + ∑ x_1 ∈ nodes (v % 16), ∑ s ∈ nodes c, ↑(arc s x_1) * weigh (kind s) c (cb x_1) * x s ᵥ* Rm (ca s) (ca x_1) ⬝ᵥ Phi x_1 (cb x_1 + 16 * (v / 16))
  rw [sum_congr rfl fun s hs => Phi_cons (low_iff.1 (mem_nodes.1 hs).1).1 v _, sum_add_distrib, sum_comm (t := nodes c)]
  --> ⊢ (∑ x_1 ∈ nodes c, if ca x_1 + cb x_1 + v = 0 then x x_1 0 else 0) + ∑ x_1 ∈ nodes c, ∑ t ∈ range nn, ↑(arc x_1 t) * weigh (kind x_1) (cb x_1) (cb t) * x x_1 ᵥ* Rm (ca x_1) (ca t) ⬝ᵥ Phi t v = (if c + v = 0 then final x else 0) + ∑ y ∈ nodes c, ∑ x_1 ∈ nodes (v % 16), ↑(arc y x_1) * weigh (kind y) c (cb x_1) * x y ᵥ* Rm (ca y) (ca x_1) ⬝ᵥ Phi x_1 (cb x_1 + 16 * (v / 16))
  congr 1
  --> ⊢ (∑ x_1 ∈ nodes c, if ca x_1 + cb x_1 + v = 0 then x x_1 0 else 0) = if c + v = 0 then final x else 0
  · rw [final, ite_sum_zero, nodes, sum_filter]; /-> ⊢ (∑ a ∈ range (start 2), if cb a = c then if ca a + cb a + v = 0 then x a 0 else 0 else 0) = ∑ x_1 ∈ range (start 2), if c + v = 0 then if ca x_1 + cb x_1 = 0 then x x_1 0 else 0 else 0 -/ exact rcongr (by grind)
  --> ⊢ ∑ x_1 ∈ nodes c, ∑ t ∈ range nn, ↑(arc x_1 t) * weigh (kind x_1) (cb x_1) (cb t) * x x_1 ᵥ* Rm (ca x_1) (ca t) ⬝ᵥ Phi t v = ∑ y ∈ nodes c, ∑ x_1 ∈ nodes (v % 16), ↑(arc y x_1) * weigh (kind y) c (cb x_1) * x y ᵥ* Rm (ca y) (ca x_1) ⬝ᵥ Phi x_1 (cb x_1 + 16 * (v / 16))
  refine sum_congr rfl fun s hs => (sum_subset_zero_on_sdiff (by intro t; simp +contextual [mem_nodes, low_iff]) (fun t ht => ?_) fun t ht => ?_).symm
  --> s : ℕ;  hs : s ∈ nodes c;  t : ℕ;  ht : t ∈ range nn \ nodes (v % 16)
  --> ⊢ ↑(arc s t) * weigh (kind s) (cb s) (cb t) * x s ᵥ* Rm (ca s) (ca t) ⬝ᵥ Phi t v = 0
  · simp only [Finset.mem_sdiff, mem_range, mem_nodes, low_iff] at hs ht
    --> hs : (s < nn ∧ kind s < 2) ∧ cb s = c;  ht : t < nn ∧ ¬((t < nn ∧ kind t < 2) ∧ cb t = v % 16)
    obtain e | e := arc_cases hs.1.1 ht.1; · simp [e]
    --> e : arc s t = 1 ∧ kind t = kind s ∧ edge (ca s) (ca t) = 1 ∧ edge (cb s) (cb t) = 1 ∧ ca s + cb s ≠ 0
    rw [Phi_off ht.1 (by omega), mul_zero]
  --> s : ℕ;  hs : s ∈ nodes c;  t : ℕ;  ht : t ∈ nodes (v % 16)
  --> ⊢ ↑(arc s t) * weigh (kind s) c (cb t) * x s ᵥ* Rm (ca s) (ca t) ⬝ᵥ Phi t (cb t + 16 * (v / 16)) = ↑(arc s t) * weigh (kind s) (cb s) (cb t) * x s ᵥ* Rm (ca s) (ca t) ⬝ᵥ Phi t v
  · rw [(mem_nodes.1 hs).2, (mem_nodes.1 ht).2, Nat.mod_add_div]

lemma ev_edge (e : edge c d ≠ 1) (v : ℕ) (x : Fam) : ev d v (move c x) = 0 := by
  simp only [ev, LinearMap.coe_mk, AddHom.coe_mk, move_dot]
  --> ⊢ ∑ x_1 ∈ nodes d, ∑ s ∈ nodes c, ↑(arc s x_1) * weigh (kind s) c (cb x_1) * x s ᵥ* Rm (ca s) (ca x_1) ⬝ᵥ Phi x_1 (cb x_1 + 16 * v) = 0
  refine sum_eq_zero fun t ht => sum_eq_zero fun s hs => ?_
  --> t : ℕ;  ht : t ∈ nodes d;  s : ℕ;  hs : s ∈ nodes c
  --> ⊢ ↑(arc s t) * weigh (kind s) c (cb t) * x s ᵥ* Rm (ca s) (ca t) ⬝ᵥ Phi t (cb t + 16 * v) = 0
  simp only [mem_nodes, low_iff] at hs ht
  --> hs : (s < nn ∧ kind s < 2) ∧ cb s = c;  ht : (t < nn ∧ kind t < 2) ∧ cb t = d
  simp [(arc_cases hs.1.1 ht.1.1).resolve_right (by simp [hs, ht, e])]

lemma ev_end (v : ℕ) : v ≠ 0 → ∀ x, ev 0 v x = 0 := by
  induction v using word_induction with
  --> ⊢ 0 ≠ 0 → ∀ (x : Fam), (ev 0 0) x = 0
  | h0 => simp
  | h v hv ih =>
    --> hv : v ≠ 0;  ih : v / 16 ≠ 0 → ∀ (x : Fam), (ev 0 (v / 16)) x = 0
    intro _ x
    --> x : Fam
    rw [ev_move, if_neg (by omega), zero_add]
    --> ⊢ (ev (v % 16) (v / 16)) ((move 0) x) = 0
    by_cases e : v % 16 = 0; /-> e : v % 16 = 0 -/ · rw [e, ih (by omega)]
    --> e : ¬v % 16 = 0
    exact ev_edge ((h_edges 0 (by omega) _ (by omega)).2.2.resolve_right (by omega)) ..

variable (K : ℕ)
def mass (c : ℕ) (x : Fam) : ℝ := ∑ v ∈ range K, ev c v x ^ 2
def crude (c : ℕ) (f : Vec → ℝ) (x : Fam) : ℝ := ∑ t ∈ nodes c, tshare t * nu t * f (x t)
def sqs (x : Vec) : ℝ := ∑ j, x j ^ 2

lemma mass_nonneg (c : ℕ) (x : Fam) : 0 ≤ mass K c x := by unfold mass; /-> ⊢ 0 ≤ ∑ v ∈ range K, (ev c v) x ^ 2 -/ positivity

omit [Words] [Auto] [Contract] [Odds] [Plan] in
lemma shared {ι : Type} {F : Finset ι} {w : ι → ℝ} (h0 : ∀ i ∈ F, 0 < w i) (h : ∑ i ∈ F, 1 / w i ≤ 1) (f : ι → ℝ) :
    (∑ i ∈ F, f i) ^ 2 ≤ ∑ i ∈ F, w i * f i ^ 2 :=
  have p (i hi) := mul_nonneg (h0 i hi).le (sq_nonneg (f i))
  (sum_sq_le_sum_mul_sum_of_sq_le_mul F (fun i hi => (one_div_pos.2 (h0 i hi)).le) p fun i hi => by simp [(h0 i hi).ne']).trans
    (mul_le_of_le_one_left (sum_nonneg p) h)

lemma mass_le (hc : c < 16) (x : Fam) : mass K c x ≤ crude c sqs x := by
  have p (t : ℕ) (ht : t ∈ nodes c) := (nu_pos (mem_nodes.1 ht).1).2
  --> p : ∀ t ∈ nodes c, 0 < tshare t
  refine (rle fun v _ => shared p ((sum_filter ..).trans_le (h_tshares.2 c hc)) _).trans (sum_comm.trans_le (sum_le_sum fun t ht => ?_))
  --> t : ℕ;  ht : t ∈ nodes c
  --> ⊢ ∑ x_1 ∈ range K, tshare t * (x t ⬝ᵥ Phi t (cb t + 16 * x_1)) ^ 2 ≤ tshare t * nu t * sqs (x t)
  have := p t ht
  --> this : 0 < tshare t
  grw [← mul_sum, Phi_sq (mem_nodes.1 ht).1, mul_assoc, sqs]

def exits (c : ℕ) (x : Fam) : ℝ := ∑ d ∈ range 16, if edge c d = 1 ∧ c ≠ d then mass K d (move c x) else 0

lemma exits_ge (hc : c ≠ 0) (x : Fam) : ∑ v ∈ range (16 * K), (if v % 16 = c then 0 else ev c v x ^ 2) = exits K c x := by
  rw [sum_range_mul, sum_comm]
  --> ⊢ (∑ y ∈ range 16, ∑ x_1 ∈ range K, if (16 * x_1 + y) % 16 = c then 0 else (ev c (16 * x_1 + y)) x ^ 2) = exits K c x
  refine rcongr fun d hd => Eq.trans (rcongr fun v _ => ?_) (ite_sum_zero ..).symm
  --> d : ℕ;  hd : d < 16;  v : ℕ;  x✝ : v < K
  --> ⊢ (if (16 * v + d) % 16 = c then 0 else (ev c (16 * v + d)) x ^ 2) = if edge c d = 1 ∧ c ≠ d then (ev d v) ((move c) x) ^ 2 else 0
  rw [ev_move, add_comm _ d, cons_mod hd, cons_div hd]
  --> ⊢ (if d = c then 0 else ((if c + (d + 16 * v) = 0 then final x else 0) + (ev d v) ((move c) x)) ^ 2) = …
  by_cases e : edge c d = 1; /-> e : edge c d = 1 -/ · simp [e, hc, eq_comm (a := d)]
  --> e : ¬edge c d = 1
  simp [ev_edge e, e, hc]

lemma mass_move (h0 : c ≠ 0) (hc : c < 16) (x : Fam) : mass K c x - mass K c (move c x) ≤ exits K c x := by
  grw [mass, rmono (show K ≤ 16 * K by omega) fun _ => sq_nonneg _, ← exits_ge K h0, sub_le_comm, ← sum_sub_distrib, sum_range_mul]
  --> ⊢ ∑ y ∈ range K, ∑ a ∈ range 16, ((ev c (16 * y + a)) x ^ 2 - if (16 * y + a) % 16 = c then 0 else (ev c (16 * y + a)) x ^ 2) ≤ mass K c ((move c) x)
  refine rle fun v _ => ?_
  --> v : ℕ;  x✝ : v < K
  --> ⊢ ∑ a ∈ range 16, ((ev c (16 * v + a)) x ^ 2 - if (16 * v + a) % 16 = c then 0 else (ev c (16 * v + a)) x ^ 2) ≤ (ev c v) ((move c) x) ^ 2
  rw [rsingle hc fun d _ _ => by rw [if_neg (by omega), sub_self], ev_move, add_comm _ c, cons_mod hc, cons_div hc]
  --> ⊢ (((if c + (c + 16 * v) = 0 then final x else 0) + (ev c v) ((move c) x)) ^ 2 - if c = c then 0 else ((if c + (c + 16 * v) = 0 then final x else 0) + (ev c v) ((move c) x)) ^ 2) ≤ (ev c v) ((move c) x) ^ 2
  simp [h0]

def quant (c : ℕ) (x : Fam) (y : ℕ → Fam) (i : ℕ) : Fam := if i = 0 then x else if i % 2 = 1 then y (i / 2) else move c (y (i / 2 - 1))
def defect (c : ℕ) (f : Vec → ℝ) (x : Fam) (y : ℕ → Fam) : ℝ :=
  ∑ k ∈ range (steps c + 1), charge c k * crude c f (∑ e ∈ range 4, tcoef c k e • quant c x y (spot c k e))
def rooted (c : ℕ) (y : ℕ → Fam) (m : ℕ) : Fam := ∑ k ∈ range (steps c), root c k m • y k

lemma mass_inner (hc : c < 16) (h0 : c % 15 ≠ 0) (x : Fam) (y : ℕ → Fam) :
    mass K c x ≤ ∑ m ∈ range (steps c), exits K c (rooted c y m) + defect c sqs x y := by
  grw [defect, ← rle fun k hk => mul_le_mul_of_nonneg_left (mass_le K hc _) (h_charges c hc k hk), ← rle fun m _ => mass_move K (by omega) hc _]
  --> ⊢ mass K c x ≤ ∑ i ∈ range (steps c), (mass K c (rooted c y i) - mass K c ((move c) (rooted c y i))) + ∑ i ∈ range (steps c + 1), charge c i * mass K c (∑ e ∈ range 4, tcoef c i e • quant c x y (spot c i e))
  simp only [mass, mul_sum, ← sum_sub_distrib, sum_comm (t := range K), ← sum_add_distrib]
  --> ⊢ ∑ v ∈ range K, (ev c v) x ^ 2 ≤ ∑ x_1 ∈ range K, (∑ x ∈ range (steps c), ((ev c x_1) (rooted c y x) ^ 2 - (ev c x_1) ((move c) (rooted c y x)) ^ 2) + ∑ x_2 ∈ range (steps c + 1), charge c x_2 * (ev c x_1) (∑ e ∈ range 4, tcoef c x_2 e • quant c x y (spot c x_2 e)) ^ 2)
  refine rle fun v _ => ?_
  --> v : ℕ;  x✝ : v < K
  --> ⊢ (ev c v) x ^ 2 ≤ ∑ x ∈ range (steps c), ((ev c v) (rooted c y x) ^ 2 - (ev c v) ((move c) (rooted c y x)) ^ 2) + ∑ x_1 ∈ range (steps c + 1), charge c x_1 * (ev c v) (∑ e ∈ range 4, tcoef c x_1 e • quant c x y (spot c x_1 e)) ^ 2
  let X (i : ℕ) := ev c v (quant c x y i)
  have h := (h_stable c hc).resolve_left h0 X
  have sqr (f : ℕ → ℝ) (F : Finset ℕ) : ∑ i ∈ F, ∑ j ∈ F, X i * (f i * f j) * X j = (∑ i ∈ F, f i * X i) ^ 2 := by
    rw [sq, sum_mul_sum]; congr! 2; /-> a✝¹ : x✝¹ ∈ F;  a✝ : x✝ ∈ F  ⊢ X x✝¹ * (f x✝¹ * f x✝) * X x✝ = f x✝¹ * X x✝¹ * (f x✝ * X x✝) -/ ring
  have pick {n : ℕ} (f : ℕ → ℕ) (a : ℕ → ℝ) (hf : ∀ k < n, f k < 2 * steps c + 1) :
      ∑ i ∈ range (2 * steps c + 1), (∑ k ∈ range n, if f k = i then a k else 0) * X i = ∑ k ∈ range n, a k * X (f k) := by
    simp only [sum_mul]
    --> ⊢ ∑ x ∈ range (2 * steps c + 1), ∑ i ∈ range n, (if f i = x then a i else 0) * X x = ∑ k ∈ range n, a k * X (f k)
    exact sum_comm.trans (rcongr fun k hk => by simp only [ite_mul, zero_mul, sum_ite_eq, mem_range, hf k hk, if_true])
  have assoc (a b e : ℝ) (m : ℕ) : a * (charge c m * b) * e = charge c m * (a * b * e) := by ring
  simp only [mul_sub, mul_add, sub_mul, add_mul, mul_sum, sum_mul, sum_add_distrib, sum_sub_distrib, assoc,
    sum_comm (t := range (steps c)), sum_comm (t := range (steps c + 1))] at h
  simp only [← mul_sum, sqr, delta_eq] at h
  --> h : 0 ≤ ∑ x ∈ range (steps c), (∑ i ∈ range (2 * steps c + 1), lform c 1 x i * X i) ^ 2 - ∑ x ∈ range (steps c), (∑ i ∈ range (2 * steps c + 1), lform c 2 x i * X i) ^ 2 + ∑ x ∈ range (steps c + 1), charge c x * (∑ i ∈ range (2 * steps c + 1), lform c 0 x i * X i) ^ 2 - (∑ i ∈ range (2 * steps c + 1), (if i = 0 then 1 else 0) * X i) ^ 2
  simp (disch := first | omega | simp [spot_eq]) only [lform_eq, if_true, one_ne_zero, two_ne_zero, if_false, pick] at h
  --> h : 0 ≤ ∑ x ∈ range (steps c), (∑ k ∈ range (steps c), root c k x * X (2 * k + 1)) ^ 2 - ∑ x ∈ range (steps c), (∑ k ∈ range (steps c), root c k x * X (2 * k + 2)) ^ 2 + ∑ x ∈ range (steps c + 1), charge c x * (∑ k ∈ range 4, tcoef c x k * X (spot c x k)) ^ 2 - …
  simpa [rooted, X, show ∀ k, quant c x y (2 * k + 1) = y k by grind [quant], show ∀ k, quant c x y (2 * k + 2) = move c (y k) by grind [quant],
    show quant c x y 0 = x from rfl] using h

lemma defect_end {o : ℕ} (ho : o < 2) (x : Fam) (y : ℕ → Fam) :
    charge (15 * o) 0 * mass K (15 * o) (x - y 0 + (1 - o / 32 : ℝ) • move (15 * o) (y 0)) ≤ defect (15 * o) sqs x y := by
  have hc : 15 * o < 16 := by omega
  grw [defect, ← rle fun k hk => mul_le_mul_of_nonneg_left (mass_le K hc _) (h_charges _ hc k hk),
    ← rterm (a := 0) (by simp) fun k hk => mul_nonneg (h_charges _ hc k hk) (mass_nonneg ..)]
  --> ⊢ … ≤ charge (15 * o) 0 * mass K (15 * o) (∑ e ∈ range 4, tcoef (15 * o) 0 e • quant (15 * o) x y (spot (15 * o) 0 e))
  simp [sum_range_succ, h_plan_ends o ho, spot_eq, quant, sub_eq_add_neg]

lemma mass_end (x : Fam) : mass K 0 x ≤ ev 0 0 x ^ 2 :=
  (rmono K.le_succ fun _ => sq_nonneg _).trans (by simp [sum_range_succ', ev_end])

lemma ev_final (x : Fam) (y : ℕ → Fam) (z : ℝ) : 501 * (ev 0 0 x - z) ^ 2 ≤ 1002 * (final (y 0) - z) ^ 2 + defect 0 sqs x y := by
  have h := defect_end 1 two_pos x y
  --> h : charge (15 * 0) 0 * mass 1 (15 * 0) (x - y 0 + (1 - ↑0 / 32) • (move (15 * 0)) (y 0)) ≤ defect (15 * 0) sqs x y
  grw [mul_zero, ← h_plan.2.2.2.2.2.1] at h
  swap; /-> h : charge 0 0 * mass 1 0 (x - y 0 + (1 - ↑0 / 32) • (move 0) (y 0)) ≤ defect 0 sqs x y  ⊢ 0 ≤ mass 1 0 (x - y 0 + (1 - ↑0 / 32) • (move 0) (y 0)) -/ · exact mass_nonneg ..
  --> h : 1002 * mass 1 0 (x - y 0 + (1 - ↑0 / 32) • (move 0) (y 0)) ≤ defect 0 sqs x y
  have e := ev_move 0 0 (y 0)
  --> e : (ev 0 0) (y 0) = (if 0 + 0 = 0 then final (y 0) else 0) + (ev (0 % 16) (0 / 16)) ((move 0) (y 0))
  simp [mass] at e h
  --> e : (ev 0 0) (y 0) = final (y 0) + (ev 0 0) ((move 0) (y 0))
  --> h : 1002 * ((ev 0 0) x - (ev 0 0) (y 0) + (ev 0 0) ((move 0) (y 0))) ^ 2 ≤ defect 0 sqs x y
  rw [e] at h
  --> h : 1002 * ((ev 0 0) x - (final (y 0) + (ev 0 0) ((move 0) (y 0))) + (ev 0 0) ((move 0) (y 0))) ^ 2 ≤ defect 0 sqs x y
  linarith [sq_nonneg (ev 0 0 x + z - 2 * final (y 0))]

def fin (j : ℕ) : Fin D := Fin.ofNat D j
def carrier (d : ℕ) (x : ℕ → ℝ) : Fam := fun t => if d = 1 ∧ t = hull then ∑ j ∈ range 16, Pi.single (fin j) (x j) else 0
def quad (n : ℕ) (x : ℕ → ℝ) : ℝ := ∑ l ∈ range 32, (∑ j ∈ range n, x j * gram j l) ^ 2

lemma fin_val {j : ℕ} (h : j < 32) : (fin j : ℕ) = j := Nat.mod_eq_of_lt (by rw [D_def]; /-> ⊢ j < 4080 -/ omega)

lemma carrier_dot (x : ℕ → ℝ) (y : Vec) : carrier d x t ⬝ᵥ y = if d = 1 ∧ t = hull then ∑ j ∈ range 16, x j * y (fin j) else 0 := by
  unfold carrier; /-> ⊢ (if d = 1 ∧ t = hull then ∑ j ∈ range 16, Pi.single (fin j) (x j) else 0) ⬝ᵥ y = … -/ split_ifs <;> simp [sum_dotProduct]

lemma hull_sq (n : ℕ) (x : Vec) : ∑ v ∈ range (16 ^ n), (x ⬝ᵥ Phi hull v) ^ 2 ≤ quad 32 (x ∘ fin) := by
  obtain ⟨h1, h2, h3, h4, h5, h6, h7, h8, h9⟩ := h_hull
  --> h1 : hull < start 2;  h2 : ca hull = 1;  h3 : cb hull = 1;  h4 : kind hull = 1;  h5 : dim 1 ≤ 32
  --> h6 : stern < nn;  h7 : ca stern = 0;  h8 : cb stern = 0
  --> h9 : ∀ t < nn, ↑(arc hull t) = delta t hull + delta t stern
  replace h1 := (low_iff.1 h1).1
  --> h1 : hull < nn
  have z := Phi_off h1 (v := 0) (by omega)
  --> z : ∀ (x : Vec), x ⬝ᵥ Phi hull 0 = 0
  induction n generalizing x with
  --> ⊢ ∑ v ∈ range (16 ^ 0), (x ⬝ᵥ Phi hull v) ^ 2 ≤ quad 32 (x ∘ fin)
  | zero => simp [z, quad]; /-> ⊢ 0 ≤ ∑ x_1 ∈ range 32, (∑ x_2 ∈ range 32, x (fin x_2) * gram x_2 x_1) ^ 2 -/ positivity
  | succ n ih => ?_
  --> ih : ∀ (x : Vec), ∑ v ∈ range (16 ^ n), (x ⬝ᵥ Phi hull v) ^ 2 ≤ quad 32 (x ∘ fin)
  --> ⊢ ∑ v ∈ range (16 ^ (n + 1)), (x ⬝ᵥ Phi hull v) ^ 2 ≤ quad 32 (x ∘ fin)
  have last (v : ℕ) (y : Vec) : y ⬝ᵥ Phi stern v = if v = 0 then y 0 else 0 := by
    by_cases e : v % 16 = cb stern
    swap; /-> e : ¬v % 16 = cb stern -/ · rw [Phi_off h6 e, if_neg (by omega)]
    --> e : v % 16 = cb stern
    rw [← v.mod_add_div 16, e, Phi_cons h6, rzero fun t ht => by simp [(arc_cases h6 ht).resolve_right (by omega)]]
    --> ⊢ (if ca stern + cb stern + v / 16 = 0 then y 0 else 0) + 0 = if cb stern + 16 * (v / 16) = 0 then y 0 else 0
    simp [h7, h8]
  have small (d : ℕ) (hd : d < 16) (j : Fin D) : weigh 1 1 d * (x ᵥ* Rm 1 d) j = ∑ i ∈ range 32, x (fin i) * rm d i j := by
    rw [sum_subset (range_mono (show 32 ≤ D by rw [D_def]; omega)) fun i _ hi => by rw [rm_eq, if_neg (by simp at hi; omega), mul_zero],
      sum_range, vecMul, dotProduct, mul_sum]
    --> ⊢ ∑ i, weigh 1 1 d * (x i * Rm 1 d i j) = ∑ i, x (fin ↑i) * rm d ↑i ↑j
    simp [Rm, Zm_apply (c := 1) (by simp) hd, rm_eq, fin, ite_div, mul_left_comm]
  have h := h_gram (x ∘ fin)
  have sqr (f : ℕ → ℝ) (F : Finset ℕ) : ∑ i ∈ F, ∑ j ∈ F, x (fin i) * (f i * f j) * x (fin j) = (∑ i ∈ F, x (fin i) * f i) ^ 2 := by
    rw [sq, sum_mul_sum]; congr! 2; /-> a✝¹ : x✝¹ ∈ F;  a✝ : x✝ ∈ F  ⊢ x (fin x✝¹) * (f x✝¹ * f x✝) * x (fin x✝) = x (fin x✝¹) * f x✝¹ * (x (fin x✝) * f x✝) -/ ring
  simp only [mul_sub, sub_mul, mul_sum, sum_mul, sum_sub_distrib, Function.comp] at h
  --> h : 0 ≤ ∑ x_1 ∈ range 32, ∑ x_2 ∈ range 32, ∑ i ∈ range 32, x (fin x_1) * (gram x_1 i * gram x_2 i) * x (fin x_2) - ∑ x_1 ∈ range 32, ∑ x_2 ∈ range 32, ∑ i ∈ range 32, x (fin x_1) * (onto x_1 i * onto x_2 i) * x (fin x_2) - ∑ x_1 ∈ range 32, ∑ x_2 ∈ range 32, x (fin x_1) * (rm 0 x_1 0 * rm 0 x_2 0) * x (fin x_2)
  rw [sub_nonneg, le_sub_iff_add_le'] at h
  --> h : … + … ≤ ∑ x_1 ∈ range 32, ∑ x_2 ∈ range 32, ∑ i ∈ range 32, x (fin x_1) * (gram x_1 i * gram x_2 i) * x (fin x_2)
  replace h := (add_le_add sum_comm_cycle.ge le_rfl).trans (h.trans sum_comm_cycle.le)
  --> h : ∑ z ∈ range 32, ∑ x_1 ∈ range 32, ∑ y ∈ range 32, x (fin x_1) * (onto x_1 z * onto y z) * x (fin y) + … ≤ ∑ z ∈ range 32, ∑ x_1 ∈ range 32, ∑ y ∈ range 32, x (fin x_1) * (gram x_1 z * gram y z) * x (fin y)
  simp only [sqr] at h
  --> h : ∑ x_1 ∈ range 32, (∑ i ∈ range 32, x (fin i) * onto i x_1) ^ 2 + (∑ i ∈ range 32, x (fin i) * rm 0 i 0) ^ 2 ≤ ∑ x_1 ∈ range 32, (∑ i ∈ range 32, x (fin i) * gram i x_1) ^ 2
  refine le_trans (le_trans (le_of_eq ?_) (add_le_add ((ih (weigh 1 1 1 • (x ᵥ* Rm 1 1))).trans (rle fun l _ => le_of_eq ?_)) le_rfl)) h
  --> ⊢ … = ∑ v ∈ range (16 ^ n), (weigh 1 1 1 • x ᵥ* Rm 1 1 ⬝ᵥ Phi hull v) ^ 2 + (∑ i ∈ range 32, x (fin i) * rm 0 i 0) ^ 2
  · rw [sum_cons16 (h_nodes _ h1).2.1 fun v h => by simp [Phi_off h1 h]]
    --> ⊢ ∑ v ∈ range (16 ^ n), (x ⬝ᵥ Phi hull (cb hull + 16 * v)) ^ 2 = …
    simp +contextual only [Phi_cons h1, h9 _ (mem_range.1 _)]
    --> ⊢ ∑ x_1 ∈ range (16 ^ n), ((if ca hull + cb hull + x_1 = 0 then x 0 else 0) + ∑ x_2 ∈ range nn, (delta x_2 hull + delta x_2 stern) * weigh (kind hull) (cb hull) (cb x_2) * x ᵥ* Rm (ca hull) (ca x_2) ⬝ᵥ Phi x_2 x_1) ^ 2 = …
    simp [delta_eq, add_mul, sum_add_distrib, h1, h2, h3, h4, h6, h7, h8, last, add_sq, z, small]
  --> l : ℕ;  x✝ : l < 32
  --> ⊢ (∑ j ∈ range 32, ((weigh 1 1 1 • x ᵥ* Rm 1 1) ∘ fin) j * gram j l) ^ 2 = (∑ i ∈ range 32, x (fin i) * onto i l) ^ 2
  · simp only [Function.comp, Pi.smul_apply, smul_eq_mul, small 1 (by simp)]
    --> ⊢ (∑ x_1 ∈ range 32, (∑ i ∈ range 32, x (fin i) * rm 1 i ↑(fin x_1)) * gram x_1 l) ^ 2 = …
    simp only [sum_mul]; rw [sum_comm]
    --> ⊢ (∑ y ∈ range 32, ∑ x_1 ∈ range 32, x (fin y) * rm 1 y ↑(fin x_1) * gram x_1 l) ^ 2 = …
    simp +contextual only [fin_val (mem_range.1 _), onto_eq, mul_sum, mul_assoc]

lemma ev_carrier (d v : ℕ) (x : ℕ → ℝ) : ev d v (carrier d x) = if d = 1 then ∑ j ∈ range 16, x j * Phi hull (1 + 16 * v) (fin j) else 0 := by
  split_ifs with h <;> simp [ev, carrier_dot, h, mem_nodes, h_hull]

lemma mass_carrier (x : ℕ → ℝ) : mass K 1 (carrier 1 x) ≤ quad 16 x := by
  have h1 := (low_iff.1 h_hull.1).1
  --> h1 : hull < nn
  refine (rmono (K.lt_pow_self (a := 16) (by simp)).le fun _ => sq_nonneg _).trans (le_of_eq_of_le ?_ ((hull_sq (K + 1) (carrier 1 x hull)).trans_eq ?_))
  --> ⊢ ∑ i ∈ range (16 ^ K), (ev 1 i) (carrier 1 x) ^ 2 = ∑ v ∈ range (16 ^ (K + 1)), (carrier 1 x hull ⬝ᵥ Phi hull v) ^ 2
  · rw [sum_cons16 (h_nodes _ h1).2.1 fun v h => by simp [Phi_off h1 h]]
    --> ⊢ … = ∑ v ∈ range (16 ^ K), (carrier 1 x hull ⬝ᵥ Phi hull (cb hull + 16 * v)) ^ 2
    simp [ev_carrier, carrier_dot, h_hull]
  --> ⊢ quad 32 (carrier 1 x hull ∘ fin) = quad 16 x
  refine rcongr fun l _ => congrArg (· ^ 2) ?_
  --> l : ℕ;  x✝ : l < 32
  --> ⊢ ∑ j ∈ range 32, (carrier 1 x hull ∘ fin) j * gram j l = ∑ j ∈ range 16, x j * gram j l
  simp only [carrier, and_self, if_true, Function.comp, Finset.sum_apply, sum_mul]
  --> ⊢ ∑ x_1 ∈ range 32, ∑ i ∈ range 16, Pi.single (fin i) (x i) (fin x_1) * gram x_1 l = ∑ j ∈ range 16, x j * gram j l
  refine sum_comm.trans (rcongr fun j hj => (rsingle (a := j) (by omega) fun i hi h => ?_).trans (by simp))
  --> j : ℕ;  hj : j < 16;  i : ℕ;  hi : i < 32;  h : i ≠ j
  --> ⊢ Pi.single (fin j) (x j) (fin i) * gram i l = 0
  simp [Fin.ext_iff, fin_val hi, fin_val (j := j) (by omega), h]

def src : Fam := fun t => (delta t (start 0) - delta t (start 1)) • e0

lemma mass_start {F : Finset State} {ρ : State → ℝ} {ε : ℝ} (y : ℕ → Fam)
    (hρ : ∀ s, HasSum (fun d => (31 / 32) ^ d * ev 15 (s.word d / 16) src) (ρ s))
    (h : ∀ K, ∑ m ∈ range (steps 15), exits K 15 (rooted 15 y m) + defect 15 sqs src y ≤ ε) : ∑ s ∈ F, ρ s ^ 2 ≤ ε := by
  let e := src - y 0 + (31 / 32 : ℝ) • move 15 (y 0)
  let a (s : State) (x : Fam) (d : ℕ) := ev 15 (s.word d / 16) x
  have lim (s : State) : Tendsto (fun n => (31 / 32) ^ n * a s (y 0) n) atTop (𝓝 0) :=
    (tendsto_pow_atTop_nhds_zero_of_lt_one (by norm_num) (by norm_num)).zero_mul_isBoundedUnder_le <| isBoundedUnder_of ⟨√(crude 15 sqs (y 0)), fun n =>
      Real.abs_le_sqrt (x := a s (y 0) n) ((rterm (f := (ev 15 · (y 0) ^ 2)) (lt_add_one (s.word n / 16)) fun _ _ => sq_nonneg _).trans (mass_le _ (by simp) _))⟩
  have tel (s : State) (n : ℕ) : ∑ d ∈ range n, (31 / 32) ^ d * a s src d + (31 / 32) ^ n * a s (y 0) n =
      a s (y 0) 0 + ∑ d ∈ range n, (31 / 32) ^ d * a s e d := by
    induction n with
    --> ⊢ ∑ d ∈ range 0, (31 / 32) ^ d * a s src d + (31 / 32) ^ 0 * a s (y 0) 0 = a s (y 0) 0 + ∑ d ∈ range 0, (31 / 32) ^ d * a s e d
    | zero => simp
    | succ n ih =>
      --> ih : ∑ d ∈ range n, (31 / 32) ^ d * a s src d + (31 / 32) ^ n * a s (y 0) n = a s (y 0) 0 + ∑ d ∈ range n, (31 / 32) ^ d * a s e d
      --> ⊢ ∑ d ∈ range (n + 1), (31 / 32) ^ d * a s src d + (31 / 32) ^ (n + 1) * a s (y 0) (n + 1) = a s (y 0) 0 + ∑ d ∈ range (n + 1), (31 / 32) ^ d * a s e d
      simp only [sum_range_succ, a, e, State.word_div, ev_move 15 (s.word n), State.word_mod] at ih ⊢
      --> ih : ∑ x ∈ range n, (31 / 32) ^ x * (ev 15 (s.word x / 16)) src + (31 / 32) ^ n * (ev 15 (s.word n / 16)) (y 0) = (ev 15 (s.word 0 / 16)) (y 0) + ∑ x ∈ range n, (31 / 32) ^ x * (ev 15 (s.word x / 16)) (src - y 0 + (31 / 32) • (move 15) (y 0))
      --> ⊢ (long)
      simp at ih ⊢; /-> ih : … = (ev 15 (s.word 0 / 16)) (y 0) + ∑ x ∈ range n, (31 / 32) ^ x * ((ev 15 (s.word x / 16)) src - (ev 15 (s.word x / 16)) (y 0) + 31 / 32 * (ev 15 (s.word x / 16)) ((move 15) (y 0)))  ⊢ (long) -/ linear_combination ih
  refine le_of_tendsto' (tendsto_finsetSum _ fun s _ => Tendsto.pow (add_zero (ρ s) ▸ ((hρ s).tendsto_sum_nat.add (lim s)).congr (tel s)) 2) fun n => ?_
  --> n : ℕ  ⊢ ∑ c ∈ F, (a c (y 0) 0 + ∑ d ∈ range n, (31 / 32) ^ d * a c e d) ^ 2 ≤ ε
  have inj : Function.Injective fun p : State × ℕ => p.1.word p.2 / 16 := fun p q e =>
    word_inj (by have := p.1.word_mod p.2; have := q.1.word_mod q.2; dsimp at *; /-> tel : ∀ (s : State) (n : ℕ), … = a s (y 0) 0 + ∑ d ∈ range n, (31 / 32) ^ d * a s e✝ d;  p q : State × ℕ;  e : p.1.word p.2 / 16 = q.1.word q.2 / 16;  this✝ : p.1.word p.2 % 16 = 15;  this : q.1.word q.2 % 16 = 15  ⊢ p.1.word p.2 = q.1.word q.2 -/ omega)
  obtain ⟨K, hK⟩ := exists_nat_subset_range ((F ×ˢ range n).map ⟨_, inj⟩ ∪ (F ×ˢ {0}).map ⟨_, inj⟩)
  --> K : ℕ
  --> hK : Finset.map { toFun := fun p => p.1.word p.2 / 16, inj' := inj } (F ×ˢ range n) ∪ Finset.map { toFun := fun p => p.1.word p.2 / 16, inj' := inj } (F ×ˢ {0}) ⊆ range K
  have h1 : ∑ s ∈ F, ∑ d ∈ range n, a s e d ^ 2 ≤ mass K 15 e :=
    le_trans (by simp [sum_product, a]) (sum_le_sum_of_subset_of_nonneg (union_subset_left hK) fun _ _ _ => sq_nonneg _)
  have h2 : root 15 0 0 ^ 2 * ∑ s ∈ F, a s (y 0) 0 ^ 2 ≤ ∑ m ∈ range (steps 15), exits K 15 (rooted 15 y m) := by
    have (s : State) : s.word 0 / 16 % 16 ≠ 15 := by simp [State.word, Col.ctl, pat_start s.1.hp, s.2]
    simp only [(h_plan_ends 1 one_lt_two).1, sum_range_one, rooted, ← exits_ge K (c := 15) (by simp)]
    --> ⊢ … ≤ ∑ v ∈ range (16 * K), if v % 16 = 15 then 0 else (ev 15 v) (root 15 0 0 • y 0) ^ 2
    exact le_trans (by simp [sum_product, a, this, mul_pow, mul_sum])
      (sum_le_sum_of_subset_of_nonneg ((union_subset_right hK).trans (range_mono (by omega))) fun _ _ _ => by positivity)
  have h3 := defect_end K one_lt_two src y
  --> h3 : charge (15 * 1) 0 * mass K (15 * 1) (src - y 0 + (1 - ↑1 / 32) • (move (15 * 1)) (y 0)) ≤ defect (15 * 1) sqs src y
  rw [mul_one, show src - y 0 + _ = e by norm_num [e]] at h3
  --> h3 : charge 15 0 * mass K 15 e ≤ defect 15 sqs src y
  have geo : ∑ d ∈ range n, ((31 / 32 : ℝ) ^ d) ^ 2 ≤ 17 := by
    simp only [pow_right_comm _ _ 2]
    --> ⊢ ∑ x ∈ range n, ((31 / 32) ^ 2) ^ x ≤ 17
    exact (sum_le_hasSum _ (fun _ _ => by positivity) (hasSum_geometric_of_lt_one (by norm_num) (by norm_num))).trans (by norm_num)
  have := mass_nonneg K 15 e
  --> this : 0 ≤ mass K 15 e
  grw [← h K, ← h2, ← h3, ← h_plan.2.2.2.2.1, ← h_plan.2.2.2.2.2.2.1, ← h1, mul_sum, mul_sum, ← sum_add_distrib]
  --> ⊢ … ≤ ∑ x ∈ F, (1.002 * a x (y 0) 0 ^ 2 + 8517 * ∑ d ∈ range n, a x e d ^ 2)
  gcongr
  --> c : State;  a✝ : c ∈ F  ⊢ … ≤ 1.002 * a c (y 0) 0 ^ 2 + 8517 * ∑ d ∈ range n, a c e d ^ 2
  grw [sq_add_le, sum_mul_sq_le_sq_mul_sq, geo]; /-> ⊢ 1.002 * a c (y 0) 0 ^ 2 + 501 * (17 * ∑ i ∈ range n, a c e i ^ 2) ≤ … -/ linarith

end Poly

end
end

section -- P.SpecSketch







-- Written by tools/spec.py.
namespace Poly
set_option genInjectivity false in
set_option genSizeOf false in
class Sketch [Words] [Auto] [Odds] [Plan] [Probe] where
  «word0» («a» : ℕ) : ℕ
  «traw0» («h» : ℕ) («g» : ℕ) : ℕ
  «traw0_eq» («h» : ℕ) («g» : ℕ) : «traw0» «h» «g» = (let «term» («j» : ℕ) : ℕ := (let «x» : ℕ := («word0» ((«h» / (256 … (the rest restates the numerics in Lean)
export Sketch («word0» «traw0» «traw0_eq» «word1» «traw1» «traw1_eq» «word2» «traw2» «traw2_eq» «word3» «traw3» «traw3_eq» «word4» «traw4» «traw4_eq» «word5» «traw5» «traw5_eq» «word6» «traw6» «traw6_eq» «word10» «traw10» «traw10_eq» «word7» «traw7» «traw7_eq» «word8» «traw8» «traw8_eq» «word9» «traw9» «traw9_eq» «coin» «tword» «tword_eq» «traw» «traw_eq» «eword» «eword_eq» «edigit» «edigit_eq» «tline» «tline_eq» «hunch» «hunch_eq» «factors» «factors_eq» «gauss» «gauss_eq» «mix» «mix_eq» «ghost» «ghost_eq» «ghosts» «ghosts_eq» «heft» «heft_eq» «defects» «defects_eq» «tverdict» «tverdict_eq»)
end Poly

end

section -- P.Sketch



/-! If the sketch is often short, so is `P T - P`. -/
open Finset Matrix Prob
noncomputable section
set_option maxHeartbeats 200000
namespace Poly
variable [Odds] {c d g t : ℕ}

def centred (g : ℕ) (c : ℕ → ℕ) : Vec := fun j => c j - 8 * flips g

lemma spr_dot (hg : g < 14) (x : Vec) : Spr g (fun c => (x ⬝ᵥ centred g c) ^ 2) (4 * flips g * sqs x) :=
  spr_sq hg univ Fin.val Fin.val_injective.injOn (fun j _ => j.2.trans (show D < 65536 by rw [D_def]; omega)) x

lemma flips_pos (hg : g < 14) : (0 : ℝ) < flips g := by simp [h_stages g hg]

variable [Words] [Auto] [Contract] [Plan]

section
variable (K : ℕ) (C : Coins) (W : ℕ → ℕ → ℕ)

def trow (w : ℕ → ℕ) (b k t : ℕ) : Vec := ∑ p ∈ range (tplanes t b k), tscale t k p • fun j : Fin D => dg w (tat t b k p) j
def trows (w : ℕ → ℕ) (b k t : ℕ) : Vec := trow w b k t ᵥ* Sg (ca t)
def ins (d : ℕ) : Finset (Σ _ : ℕ, ℕ × ℕ) := {c ∈ range 16 | edge c d = 1 ∧ c ≠ d}.sigma fun c => range (bond (seg c)) ×ˢ range (steps c)
def outflow (i : Σ _ : ℕ, ℕ × ℕ) : Fam := move i.1 (rooted i.1 (trows (W (seg i.1)) i.2.1) i.2.2)
def label (i : Σ _ : ℕ, ℕ × ℕ) : ℕ := 4096 * i.1 + 256 * i.2.1 + i.2.2
abbrev Kept (g j : ℕ) : Prop := 57344 + loose g ≤ j ∧ j < 57344 + bond g
def rigged (g b j x : ℕ) : ℝ := if Kept g j then if j = 57344 + b then whole g else 0 else if b < loose g then spread g * (x - 8 * flips g) else 0
def blend (d : ℕ) (e : (Σ _ : ℕ, ℕ × ℕ) → ℝ) (a : ℕ → ℕ → ℕ) (b : ℕ) : ℝ := ∑ i ∈ ins d, rigged (seg d) b (label i) (a b (label i)) * e i
def shadow (i : Σ _ : ℕ, ℕ × ℕ) (j : ℕ) : ℝ := hunit * signed (W 10 (16 * label i + j)) 4294967296
def cargo (d : ℕ) : ℝ := if d = 1 then 1.143 * ∑ i ∈ ins 1, quad 16 (shadow W i) else 0
def inflow (a : ℕ → ℕ → ℕ) (b d : ℕ) : Fam := src + ∑ i ∈ ins d, (if seg d = 1 then 1 else rigged (seg d) b (label i) (a b (label i))) • outflow W i -
  carrier d fun j => blend 1 (shadow W · j) a b
def lost (f : Vec → ℝ) (d : ℕ) : ℝ := ∑ b ∈ range (bond (seg d)), defect d f (inflow W (C (seg d)) b d) (trows (W (seg d)) b)
def guess (i : Σ _ : ℕ, ℕ × ℕ) : ℝ := hunit * signed (W 9 (label i)) 4294967296
def ending : ℝ := 1.002 * ∑ i ∈ ins 0, guess W i ^ 2 + 1002 * ∑ b ∈ range (bond 8), (final (trows (W 8) b 0) - blend 0 (guess W) (C 8) b) ^ 2
def entered (a : ℕ → ℕ → ℕ) (d : ℕ) : ℝ :=
  if d = 0 then 1.002 * ∑ i ∈ ins 0, guess W i ^ 2 + ∑ b ∈ range (bond 8), 501 * (ev 0 0 (inflow W a b 0) - blend 0 (guess W) a b) ^ 2
  else cargo W d + ∑ b ∈ range (bond (seg d)), mass K d (inflow W a b d)
def owed (g d : ℕ) : ℝ :=
  if seg d < g then lost C W sqs d + cargo W d + if d = 0 then ending C W else 0 else ∑ i ∈ ins d, if seg i.1 < g then mass K d (outflow W i) else 0
def passed (c : ℕ) : ℝ := ∑ b ∈ range (bond (seg c)), ∑ m ∈ range (steps c), exits K c (rooted c (trows (W (seg c)) b) m)
def outcome : ℝ := cargo W 1 + ending C W + boost 9 * ∑ r ∈ range (loose 9), (∑ d ∈ range 16, lost C W (fun x => (x ⬝ᵥ centred 9 (C 9 r)) ^ 2) d) / (4 * flips 9)

lemma mem_ins {i : Σ _ : ℕ, ℕ × ℕ} (hd : d < 16) (h : i ∈ ins d) :
    seg i.1 < seg d ∧ i.1 < 16 ∧ i.2.1 < bond (seg i.1) ∧ i.2.2 < steps i.1 ∧ i.2.1 < 16 ∧ i.2.2 < 256 := by
  simp only [ins, mem_sigma, mem_filter, mem_range, mem_product] at h
  --> h : (i.fst < 16 ∧ edge i.fst d = 1 ∧ i.fst ≠ d) ∧ i.snd.1 < bond (seg i.fst) ∧ i.snd.2 < steps i.fst
  have := h_segs _ h.1.1 d hd; have := (h_segs d hd d hd).1; have := h_plan.1; have := h_plan.2.1
  --> this✝² : (i.fst % 15 = 0 ∨ 0 < seg i.fst ∧ seg i.fst < 8) ∧ (edge i.fst d ≠ 1 ∨ i.fst = d ∨ seg i.fst < seg d ∧ efrom (eid i.fst d) = i.fst ∧ eto (eid i.fst d) = d) ∧ steps i.fst ≤ 256
  --> this✝¹ : d % 15 = 0 ∨ 0 < seg d ∧ seg d < 8;  this✝ : seg 15 = 0;  this : seg 0 = 8
  have := (h_stages (seg i.1) (by grind)).2.2.2.2.2.2.1
  --> this : bond (seg i.fst) ≤ 16
  omega

lemma seg_cases (hc : c < 16) : c = 15 ∧ seg c = 0 ∨ c = 0 ∧ seg c = 8 ∨ c % 15 ≠ 0 ∧ 0 < seg c ∧ seg c < 8 := by
  have := (h_segs c hc c hc).1; have := h_plan.1; have := h_plan.2.1
  --> this✝¹ : c % 15 = 0 ∨ 0 < seg c ∧ seg c < 8;  this✝ : seg 15 = 0;  this : seg 0 = 8
  obtain rfl | rfl | _ : c = 0 ∨ c = 15 ∨ c % 15 ≠ 0 := by omega
  --> ⊢ 0 = 15 ∧ seg 0 = 0 ∨ 0 = 0 ∧ seg 0 = 8 ∨ 0 % 15 ≠ 0 ∧ 0 < seg 0 ∧ seg 0 < 8
  all_goals omega

lemma ev_src (hd : d ≠ 15) (v : ℕ) : ev d v src = 0 := by
  simp only [ev, LinearMap.coe_mk, AddHom.coe_mk]
  --> ⊢ ∑ t ∈ nodes d, src t ⬝ᵥ Phi t (cb t + 16 * v) = 0
  refine sum_eq_zero fun t ht => ?_
  --> t : ℕ;  ht : t ∈ nodes d
  have (k : ℕ) (hk : k < 4) : t ≠ start k := fun e => by simp [mem_nodes, e, h_starts k hk, hd.symm] at ht
  simp [src, delta_eq, this]

lemma shares_pos (ht : t ∈ nodes d) : 0 < tshare t * nu t := mul_pos (nu_pos (mem_nodes.1 ht).1).2 (nu_pos (mem_nodes.1 ht).1).1

lemma lost_nonneg (hd : d < 16) {f : Vec → ℝ} (h : ∀ x, 0 ≤ f x) : 0 ≤ lost C W f d :=
  rnonneg fun _ _ => rnonneg fun k hk => mul_nonneg (h_charges d hd k hk) (sum_nonneg fun _ ht => mul_nonneg (shares_pos ht).le (h _))

lemma owed_nonneg (hd : d < 16) : 0 ≤ owed K C W g d := by
  have := lost_nonneg C W hd (f := sqs) fun _ => by unfold sqs; /-> x✝ : Vec  ⊢ 0 ≤ ∑ j, x✝ j ^ 2 -/ positivity
  --> this : 0 ≤ lost C W sqs d
  unfold owed ending mass cargo quad; /-> ⊢ 0 ≤ if seg d < g then (lost C W sqs d + if d = 1 then 1.143 * ∑ i ∈ ins 1, ∑ l ∈ range 32, (∑ j ∈ range 16, shadow W i j * gram j l) ^ 2 else 0) + if d = 0 then 1.002 * ∑ i ∈ ins 0, guess W i ^ 2 + 1002 * ∑ b ∈ range (bond 8), (final (trows (W 8) b 0) - blend 0 (guess W) (C 8) b) ^ 2 else 0 else ∑ i ∈ ins d, if seg i.fst < g then ∑ v ∈ range K, (ev d v) (outflow W i) ^ 2 else 0 -/ positivity

lemma owed_succ (g : ℕ) : ∑ d ∈ range 16, owed K C W (g + 1) d =
    ∑ d ∈ range 16, if seg d = g then owed K C W (g + 1) d + passed K W d else owed K C W g d := by
  have : ∑ c ∈ range 16, (if seg c = g then passed K W c else 0) = ∑ d ∈ range 16, ∑ i ∈ ins d, if seg i.1 = g then mass K d (outflow W i) else 0 := by
    simp only [ins, sum_sigma, sum_filter, sum_product, passed, exits, ite_sum_zero]
    --> ⊢ (∑ c ∈ range 16, ∑ x ∈ range (bond (seg c)), ∑ x_1 ∈ range (steps c), ∑ x_2 ∈ range 16, if seg c = g then if edge c x_2 = 1 ∧ c ≠ x_2 then mass K x_2 ((move c) (rooted c (trows (W (seg c)) x) x_1)) else 0 else 0) = ∑ d ∈ range 16, ∑ x ∈ range 16, ∑ x_1 ∈ range (bond (seg x)), ∑ x_2 ∈ range (steps x), if edge x d = 1 ∧ x ≠ d then if seg x = g then mass K d (outflow W ⟨x, (x_1, x_2)⟩) else 0 else 0
    refine (rcongr fun c _ => ?_).trans sum_comm
    --> c : ℕ;  x✝ : c < 16
    --> ⊢ (∑ x ∈ range (bond (seg c)), …) = ∑ y ∈ range 16, ∑ x ∈ range (bond (seg c)), ∑ x_1 ∈ range (steps c), if edge c y = 1 ∧ c ≠ y then if seg c = g then mass K y (outflow W ⟨c, (x, x_1)⟩) else 0 else 0
    simp only [sum_comm (t := range 16), ← ite_and, and_comm (a := seg c = g), outflow]
  rw [← add_left_inj (∑ c ∈ range 16, _), ← sum_add_distrib (g := fun c => if seg c = g then passed K W c else 0), this, ← sum_add_distrib]
  --> ⊢ ∑ x ∈ range 16, (owed K C W (g + 1) x + if seg x = g then passed K W x else 0) = ∑ x ∈ range 16, ((if seg x = g then owed K C W (g + 1) x + passed K W x else owed K C W g x) + ∑ i ∈ ins x, if seg i.fst = g then mass K x (outflow W i) else 0)
  refine rcongr fun d hd => ?_
  --> d : ℕ;  hd : d < 16
  --> ⊢ (owed K C W (g + 1) d + if seg d = g then passed K W d else 0) = (if seg d = g then owed K C W (g + 1) d + passed K W d else owed K C W g d) + ∑ i ∈ ins d, if seg i.fst = g then mass K d (outflow W i) else 0
  by_cases h : seg d ≤ g
  --> h : seg d ≤ g
  · rw [sum_eq_zero fun i hi => if_neg (by have := mem_ins hd hi; /-> i : (_ : ℕ) × ℕ × ℕ;  hi : i ∈ ins d;  this : seg i.fst < seg d ∧ i.fst < 16 ∧ i.snd.1 < bond (seg i.fst) ∧ i.snd.2 < steps i.fst ∧ i.snd.1 < 16 ∧ i.snd.2 < 256  ⊢ ¬seg i.fst = g -/ omega)]
    --> ⊢ (owed K C W (g + 1) d + if seg d = g then passed K W d else 0) = (if seg d = g then owed K C W (g + 1) d + passed K W d else owed K C W g d) + 0
    split_ifs <;> simp [owed, h]; /-> h✝ : ¬seg d = g  ⊢ g ≤ seg d → (lost C W sqs d + cargo W d + if d = 0 then ending C W else 0) = ∑ i ∈ ins d, if seg i.fst < g then mass K d (outflow W i) else 0 -/ omega
  --> h : ¬seg d ≤ g
  · simp (disch := omega) only [owed, if_neg, add_zero, ← sum_add_distrib]
    --> ⊢ (∑ i ∈ ins d, if seg i.fst < g + 1 then mass K d (outflow W i) else 0) = ∑ x ∈ ins d, ((if seg x.fst < g then mass K d (outflow W x) else 0) + if seg x.fst = g then mass K d (outflow W x) else 0)
    exact sum_congr rfl (by grind)

lemma owed_ge (hg : 0 < g) : ∑ d ∈ range 16, (if seg d = g then entered K W (C g) d else owed K C W g d) ≤
    ∑ d ∈ range 16, owed K C W (g + 1) d := by
  rw [owed_succ]
  --> ⊢ … ≤ ∑ d ∈ range 16, if seg d = g then owed K C W (g + 1) d + passed K W d else owed K C W g d
  refine rle fun d hd => ?_
  --> d : ℕ;  hd : d < 16  ⊢ (if seg d = g then entered K W (C g) d else owed K C W g d) ≤ …
  split_ifs with h; swap; /-> h : ¬seg d = g  ⊢ owed K C W g d ≤ owed K C W g d -/ · rfl
  --> h : seg d = g  ⊢ entered K W (C g) d ≤ owed K C W (g + 1) d + passed K W d
  subst h
  --> hg : 0 < seg d  ⊢ entered K W (C (seg d)) d ≤ owed K C W (seg d + 1) d + passed K W d
  rw [owed, if_pos (by simp), lost, entered]
  --> ⊢ (if d = 0 then 1.002 * ∑ i ∈ ins 0, guess W i ^ 2 + ∑ b ∈ range (bond 8), 501 * ((ev 0 0) (inflow W (C (seg d)) b 0) - blend 0 (guess W) (C (seg d)) b) ^ 2 else cargo W d + ∑ b ∈ range (bond (seg d)), mass K d (inflow W (C (seg d)) b d)) ≤ (∑ b ∈ range (bond (seg d)), defect d sqs (inflow W (C (seg d)) b d) (trows (W (seg d)) b) + cargo W d + if d = 0 then ending C W else 0) + passed K W d
  obtain h | ⟨rfl, h⟩ | h := seg_cases hd
  --> h : d = 15 ∧ seg d = 0
  · omega
  --> hd : 0 < 16;  hg : 0 < seg 0;  h : seg 0 = 8
  --> ⊢ (if 0 = 0 then 1.002 * ∑ i ∈ ins 0, guess W i ^ 2 + ∑ b ∈ range (bond 8), 501 * ((ev 0 0) (inflow W (C (seg 0)) b 0) - blend 0 (guess W) (C (seg 0)) b) ^ 2 else cargo W 0 + ∑ b ∈ range (bond (seg 0)), mass K 0 (inflow W (C (seg 0)) b 0)) ≤ (∑ b ∈ range (bond (seg 0)), defect 0 sqs (inflow W (C (seg 0)) b 0) (trows (W (seg 0)) b) + cargo W 0 + if 0 = 0 then ending C W else 0) + passed K W 0
  · grw [if_pos rfl, rle fun b _ => ev_final _ (trows (W 8) b) _]
    --> ⊢ 1.002 * ∑ i ∈ ins 0, guess W i ^ 2 + ∑ i ∈ range (bond 8), (1002 * (final (trows (W 8) i 0) - blend 0 (guess W) (C (seg 0)) i) ^ 2 + defect 0 sqs (inflow W (C (seg 0)) i 0) (trows (W 8) i)) ≤ …
    exact le_add_of_le_of_nonneg (by simp [ending, cargo, h, sum_add_distrib, mul_sum]; linarith) (by unfold passed exits mass; /-> ⊢ 0 ≤ ∑ b ∈ range (bond (seg 0)), ∑ m ∈ range (steps 0), ∑ d ∈ range 16, if edge 0 d = 1 ∧ 0 ≠ d then ∑ v ∈ range K, (ev d v) ((move 0) (rooted 0 (trows (W (seg 0)) b) m)) ^ 2 else 0 -/ positivity)
  --> h : d % 15 ≠ 0 ∧ 0 < seg d ∧ seg d < 8
  · grw [if_neg (by omega), rle fun b _ => mass_inner K hd h.1 _ (trows (W (seg d)) b), if_neg (by omega)]
    --> ⊢ cargo W d + ∑ i ∈ range (bond (seg d)), (∑ m ∈ range (steps d), exits K d (rooted d (trows (W (seg d)) i) m) + defect d sqs (inflow W (C (seg d)) i d) (trows (W (seg d)) i)) ≤ … + 0 + passed K W d
    simp [passed, sum_add_distrib]; /-> ⊢ cargo W d + (∑ x ∈ range (bond (seg d)), ∑ m ∈ range (steps d), exits K d (rooted d (trows (W (seg d)) x) m) + ∑ x ∈ range (bond (seg d)), defect d sqs (inflow W (C (seg d)) x d) (trows (W (seg d)) x)) ≤ ∑ x ∈ range (bond (seg d)), defect d sqs (inflow W (C (seg d)) x d) (trows (W (seg d)) x) + cargo W d + ∑ x ∈ range (bond (seg d)), ∑ m ∈ range (steps d), exits K d (rooted d (trows (W (seg d)) x) m) -/ linarith

lemma carrier_zero (h : d ≠ 1) (x : ℕ → ℝ) : carrier d x = 0 := by ext; /-> x✝ : Fin D  ⊢ carrier d x x✝¹ x✝ = 0 x✝¹ x✝ -/ simp [carrier, h]

lemma owed_two : passed K W 15 + lost C W sqs 15 ≤ ∑ d ∈ range 16, owed K C W 2 d := by
  refine le_trans (le_of_eq (Eq.trans ?_ (rcongr (f := owed K C W 1) fun d hd => (ite_eq_right_iff.2 fun h => ?_).symm))) (owed_ge K C W one_pos)
  --> ⊢ passed K W 15 + lost C W sqs 15 = ∑ i ∈ range 16, owed K C W 1 i
  · rw [owed_succ, rsingle (a := 15) (by simp) fun d hd _ => by rw [if_neg (by have := seg_cases hd; omega)]; /-> d : ℕ;  hd : d < 16;  x✝ : d ≠ 15  ⊢ owed K C W 0 d = 0 -/ simp [owed]]
    --> ⊢ passed K W 15 + lost C W sqs 15 = if seg 15 = 0 then owed K C W (0 + 1) 15 + passed K W 15 else owed K C W 0 15
    simp [owed, cargo, h_plan, add_comm]
  --> d : ℕ;  hd : d < 16;  h : seg d = 1  ⊢ entered K W (C 1) d = owed K C W 1 d
  have : ins d ⊆ {⟨15, 0, 0⟩} := fun ⟨c, a, m⟩ hi => by
    --> x✝ : (_ : ℕ) × ℕ × ℕ;  c a m : ℕ;  hi : ⟨c, (a, m)⟩ ∈ ins d  ⊢ ⟨c, (a, m)⟩ ∈ {⟨15, (0, 0)⟩}
    have h1 := mem_ins hd hi
    --> h1 : seg ⟨c, (a, m)⟩.fst < seg d ∧ ⟨c, (a, m)⟩.fst < 16 ∧ ⟨c, (a, m)⟩.snd.1 < bond (seg ⟨c, (a, m)⟩.fst) ∧ ⟨c, (a, m)⟩.snd.2 < steps ⟨c, (a, m)⟩.fst ∧ ⟨c, (a, m)⟩.snd.1 < 16 ∧ ⟨c, (a, m)⟩.snd.2 < 256
    obtain rfl : c = 15 := by have := seg_cases h1.2.1; dsimp at *; /-> h1 : seg c < seg d ∧ c < 16 ∧ a < bond (seg c) ∧ m < steps c ∧ a < 16 ∧ m < 256;  this : c = 15 ∧ seg c = 0 ∨ c = 0 ∧ seg c = 8 ∨ ¬c % 15 = 0 ∧ 0 < seg c ∧ seg c < 8 -/ omega
    --> ⊢ ⟨15, (a, m)⟩ ∈ {⟨15, (0, 0)⟩}
    simp [h_plan, (h_plan_ends 1 one_lt_two).1] at h1; /-> h1 : 0 < seg d ∧ a = 0 ∧ m = 0 ∧ a < 16 ∧ m < 256 -/ simp [h1]
  have d0 : d ≠ 0 ∧ d ≠ 15 ∧ d ≠ 1 := by refine ⟨?_, ?_, ?_⟩ <;> rintro rfl <;> simp [h_plan] at h
  obtain e | e := subset_singleton_iff.1 this <;> simp [owed, entered, inflow, mass, e, h, h_plan, ev_src, d0, carrier_zero, cargo]

lemma mixed_blend (hd : d < 16) (e : (Σ _ : ℕ, ℕ × ℕ) → ℝ) : Mixed (seg d) (∑ b ∈ range (bond (seg d)), blend d e · b ^ 2) (extra (seg d) * ∑ i ∈ ins d, e i ^ 2) := by
  have h9 : seg d < 9 := by have := seg_cases hd; /-> this : d = 15 ∧ seg d = 0 ∨ d = 0 ∧ seg d = 8 ∨ d % 15 ≠ 0 ∧ 0 < seg d ∧ seg d < 8 -/ omega
  have inj : Set.InjOn label (ins d) := fun ⟨_, _, _⟩ hi ⟨_, _, _⟩ hj => by
    --> x✝¹ x✝ : (_ : ℕ) × ℕ × ℕ;  hi : ⟨fst✝³, (fst✝², snd✝¹)⟩ ∈ ↑(ins d)
    --> hj : ⟨fst✝¹, (fst✝, snd✝)⟩ ∈ ↑(ins d)
    --> ⊢ label ⟨fst✝³, (fst✝², snd✝¹)⟩ = label ⟨fst✝¹, (fst✝, snd✝)⟩ → ⟨fst✝³, (fst✝², snd✝¹)⟩ = ⟨fst✝¹, (fst✝, snd✝)⟩
    have h1 := mem_ins hd hi; have h2 := mem_ins hd hj
    --> h1 : seg ⟨fst✝³, (fst✝², snd✝¹)⟩.fst < seg d ∧ ⟨fst✝³, (fst✝², snd✝¹)⟩.fst < 16 ∧ ⟨fst✝³, (fst✝², snd✝¹)⟩.snd.1 < bond (seg ⟨fst✝³, (fst✝², snd✝¹)⟩.fst) ∧ ⟨fst✝³, (fst✝², snd✝¹)⟩.snd.2 < steps ⟨fst✝³, (fst✝², snd✝¹)⟩.fst ∧ ⟨fst✝³, (fst✝², snd✝¹)⟩.snd.1 < 16 ∧ ⟨fst✝³, (fst✝², snd✝¹)⟩.snd.2 < 256
    --> h2 : seg ⟨fst✝¹, (fst✝, snd✝)⟩.fst < seg d ∧ ⟨fst✝¹, (fst✝, snd✝)⟩.fst < 16 ∧ ⟨fst✝¹, (fst✝, snd✝)⟩.snd.1 < bond (seg ⟨fst✝¹, (fst✝, snd✝)⟩.fst) ∧ ⟨fst✝¹, (fst✝, snd✝)⟩.snd.2 < steps ⟨fst✝¹, (fst✝, snd✝)⟩.fst ∧ ⟨fst✝¹, (fst✝, snd✝)⟩.snd.1 < 16 ∧ ⟨fst✝¹, (fst✝, snd✝)⟩.snd.2 < 256
    simp [label] at h1 h2 ⊢; /-> h1 : seg fst✝³ < seg d ∧ fst✝³ < 16 ∧ fst✝² < bond (seg fst✝³) ∧ snd✝¹ < steps fst✝³ ∧ fst✝² < 16 ∧ snd✝¹ < 256;  h2 : seg fst✝¹ < seg d ∧ fst✝¹ < 16 ∧ fst✝ < bond (seg fst✝¹) ∧ snd✝ < steps fst✝¹ ∧ fst✝ < 16 ∧ snd✝ < 256  ⊢ 4096 * fst✝³ + 256 * fst✝² + snd✝¹ = 4096 * fst✝¹ + 256 * fst✝ + snd✝ → fst✝³ = fst✝¹ ∧ fst✝² = fst✝ ∧ snd✝¹ = snd✝ -/ omega
  unfold blend
  --> ⊢ Mixed (seg d) (fun x => ∑ b ∈ range (bond (seg d)), (∑ i ∈ ins d, rigged (seg d) b (label i) (x b (label i)) * e i) ^ 2) …
  generalize seg d = g at *
  --> g : ℕ;  h9 : g < 9
  --> ⊢ Mixed g (fun x => ∑ b ∈ range (bond g), (∑ i ∈ ins d, rigged g b (label i) (x b (label i)) * e i) ^ 2) (extra g * ∑ i ∈ ins d, e i ^ 2)
  have f0 := flips_pos (g := g) (by omega)
  --> f0 : 0 < ↑(flips g)
  obtain ⟨b1, b2, b3⟩ := h_bonds g h9
  --> b1 : 1 ≤ extra g;  b2 : extra g ≤ whole g ^ 2
  --> b3 : boost g * extra g = spread g ^ 2 * (4 * ↑(flips g))
  refine ⟨extra g * ∑ i ∈ ins d with Kept g (label i), e i ^ 2, _, fun c => extra g * (4 * flips g : ℝ)⁻¹ * (∑ i ∈ ins d with ¬Kept g (label i), e i * (c (label i) - 8 * flips g)) ^ 2,
    (spr_sq (by omega) _ label (inj.mono (filter_subset ..)) (fun i hi => ?_) e).smul (by positivity), by positivity, ?_, fun a => ?_⟩
  --> i : (_ : ℕ) × ℕ × ℕ;  hi : i ∈ {i ∈ ins d | ¬Kept g (label i)}  ⊢ label i < 65536
  · have := mem_ins hd (mem_filter.1 hi).1; unfold label; /-> this : seg i.fst < seg d ∧ i.fst < 16 ∧ i.snd.1 < bond (seg i.fst) ∧ i.snd.2 < steps i.fst ∧ i.snd.1 < 16 ∧ i.snd.2 < 256  ⊢ 4096 * i.fst + 256 * i.snd.1 + i.snd.2 < 65536 -/ omega
  --> ⊢ extra g * ∑ i ∈ ins d, e i ^ 2 ≤ extra g * ∑ i ∈ ins d with Kept g (label i), e i ^ 2 + extra g * (4 * ↑(flips g))⁻¹ * (4 * ↑(flips g) * ∑ k ∈ ins d with ¬Kept g (label k), e k ^ 2)
  · rw [mul_assoc, inv_mul_cancel_left₀ (by positivity), ← mul_add, sum_filter_add_sum_filter_not]
  --> a : ℕ → ℕ → ℕ
  --> ⊢ extra g * ∑ i ∈ ins d with Kept g (label i), e i ^ 2 + boost g * ∑ b ∈ range (loose g), (fun c => extra g * (4 * ↑(flips g))⁻¹ * (∑ i ∈ ins d with ¬Kept g (label i), e i * (↑(c (label i)) - 8 * ↑(flips g))) ^ 2) (a b) ≤ … a
  beta_reduce
  --> ⊢ … + boost g * ∑ b ∈ range (loose g), extra g * (4 * ↑(flips g))⁻¹ * (∑ i ∈ ins d with ¬Kept g (label i), e i * (↑(a b (label i)) - 8 * ↑(flips g))) ^ 2 ≤ ∑ b ∈ range (bond g), (∑ i ∈ ins d, rigged g b (label i) (a b (label i)) * e i) ^ 2
  rw [← sum_range_add_sum_Ico _ (h_stages g (by omega)).2.2.2.1, add_comm, mul_sum, mul_sum]
  --> ⊢ ∑ i ∈ range (loose g), boost g * (extra g * (4 * ↑(flips g))⁻¹ * (∑ i_1 ∈ ins d with ¬Kept g (label i_1), e i_1 * (↑(a i (label i_1)) - 8 * ↑(flips g))) ^ 2) + ∑ i ∈ ins d with Kept g (label i), extra g * e i ^ 2 ≤ ∑ k ∈ range (loose g), (∑ i ∈ ins d, rigged g k (label i) (a k (label i)) * e i) ^ 2 + ∑ k ∈ Ico (loose g) (bond g), (∑ i ∈ ins d, rigged g k (label i) (a k (label i)) * e i) ^ 2
  refine add_le_add (rle fun b hb => le_of_eq ?_) (le_trans ?_ (sum_le_sum_of_subset_of_nonneg
    (s := {i ∈ ins d | Kept g (label i)}.image (label · - 57344)) (by simp only [image_subset_iff, mem_filter, mem_Ico, Kept]; omega) fun _ _ _ => sq_nonneg _))
  --> b : ℕ;  hb : b < loose g
  --> ⊢ boost g * (extra g * (4 * ↑(flips g))⁻¹ * (∑ i ∈ ins d with ¬Kept g (label i), e i * (↑(a b (label i)) - 8 * ↑(flips g))) ^ 2) = (∑ i ∈ ins d, rigged g b (label i) (a b (label i)) * e i) ^ 2
  · rw [mul_assoc, ← mul_assoc, b3, mul_assoc, mul_inv_cancel_left₀ (by positivity), ← mul_pow, mul_sum, sum_filter]
    --> ⊢ (∑ a_1 ∈ ins d, if ¬Kept g (label a_1) then spread g * (e a_1 * (↑(a b (label a_1)) - 8 * ↑(flips g))) else 0) ^ 2 = …
    congr! 2; unfold rigged; /-> x✝ : (_ : ℕ) × ℕ × ℕ;  a✝ : x✝ ∈ ins d  ⊢ (if ¬Kept g (label x✝) then spread g * (e x✝ * (↑(a b (label x✝)) - 8 * ↑(flips g))) else 0) = (if Kept g (label x✝) then if label x✝ = 57344 + b then whole g else 0 else if b < loose g then spread g * (↑(a b (label x✝)) - 8 * ↑(flips g)) else 0) * e x✝ -/ split_ifs <;> first | omega | ring
  --> ⊢ … ≤ ∑ i ∈ image (fun x => label x - 57344) ({i ∈ ins d | Kept g (label i)}), (∑ i_1 ∈ ins d, rigged g i (label i_1) (a i (label i_1)) * e i_1) ^ 2
  · rw [sum_image fun i hi j hj _ => by simp [Kept] at *; /-> i j : (_ : ℕ) × ℕ × ℕ;  x✝ : label i - 57344 = label j - 57344;  f0 : 0 < flips g;  hi : i ∈ ins d ∧ 57344 + loose g ≤ label i ∧ label i < 57344 + bond g;  hj : j ∈ ins d ∧ 57344 + loose g ≤ label j ∧ label j < 57344 + bond g  ⊢ i = j -/ exact inj hi.1 hj.1 (by omega)]
    --> ⊢ … ≤ ∑ x ∈ ins d with Kept g (label x), (∑ i ∈ ins d, rigged g (label x - 57344) (label i) (a (label x - 57344) (label i)) * e i) ^ 2
    refine sum_le_sum fun i hi => ?_
    --> i : (_ : ℕ) × ℕ × ℕ;  hi : i ∈ {i ∈ ins d | Kept g (label i)}
    --> ⊢ extra g * e i ^ 2 ≤ (∑ i_1 ∈ ins d, rigged g (label i - 57344) (label i_1) (a (label i - 57344) (label i_1)) * e i_1) ^ 2
    simp only [mem_filter, Kept] at hi
    --> hi : i ∈ ins d ∧ 57344 + loose g ≤ label i ∧ label i < 57344 + bond g
    rw [sum_eq_single_of_mem i hi.1 fun j hj h => by have := inj.ne hj hi.1 h; simp (disch := omega) [rigged, if_neg], rigged, if_pos hi.2, if_pos (by omega), mul_pow]
    --> ⊢ extra g * e i ^ 2 ≤ whole g ^ 2 * e i ^ 2
    gcongr

lemma mixed_entered (hd : d < 16) (h2 : 2 ≤ seg d) : Mixed (seg d) (entered K W · d) (owed K C W (seg d) d) := by
  have := seg_cases hd
  --> this : d = 15 ∧ seg d = 0 ∨ d = 0 ∧ seg d = 8 ∨ d % 15 ≠ 0 ∧ 0 < seg d ∧ seg d < 8
  have h (v a b) : ev d v (inflow W a b d) = blend d (fun i => ev d v (outflow W i - carrier d (shadow W i))) a b := by
    simp [inflow, blend, ev_src (d := d) (by omega), show seg d ≠ 1 by omega, mul_sub, ev_carrier]
    --> ⊢ (if d = 1 then ∑ j ∈ range 16, (∑ x ∈ ins 1, rigged (seg 1) b (label x) (a b (label x)) * shadow W x j) * Phi hull (1 + 16 * v) (fin j) else 0) = if d = 1 then ∑ x ∈ ins d, rigged (seg d) b (label x) (a b (label x)) * ∑ j ∈ range 16, shadow W x j * Phi hull (1 + 16 * v) (fin j) else 0
    simp +contextual only [mul_sum, sum_mul, mul_assoc, sum_comm (t := range 16)]
  have m (e : _ → ℝ) := (mixed_blend hd e).mono (fun _ => le_rfl) (le_mul_of_one_le_left (by positivity) (h_bonds _ (by omega)).1)
  --> m : ∀ (e : (_ : ℕ) × ℕ × ℕ → ℝ), Mixed (seg d) (fun x => ∑ b ∈ range (bond (seg d)), blend d e x b ^ 2) (∑ i ∈ ins d, e i ^ 2)
  rw [owed, if_neg (by simp), sum_congr rfl fun i hi => if_pos (mem_ins hd hi).1]
  --> ⊢ Mixed (seg d) (fun x => entered K W x d) (∑ i ∈ ins d, mass K d (outflow W i))
  unfold entered
  --> ⊢ Mixed (seg d) (fun x => if d = 0 then 1.002 * ∑ i ∈ ins 0, guess W i ^ 2 + ∑ b ∈ range (bond 8), 501 * ((ev 0 0) (inflow W x b 0) - blend 0 (guess W) x b) ^ 2 else cargo W d + ∑ b ∈ range (bond (seg d)), mass K d (inflow W x b d)) …
  split_ifs with e
  --> e : d = 0  ⊢ Mixed (seg d) (fun x => …) …
  · subst e
    --> hd : 0 < 16;  h2 : 2 ≤ seg 0
    --> this : 0 = 15 ∧ seg 0 = 0 ∨ 0 = 0 ∧ seg 0 = 8 ∨ 0 % 15 ≠ 0 ∧ 0 < seg 0 ∧ seg 0 < 8
    --> h : ∀ (v : ℕ) (a : ℕ → ℕ → ℕ) (b : ℕ), (ev 0 v) (inflow W a b 0) = blend 0 (fun i => (ev 0 v) (outflow W i - carrier 0 (shadow W i))) a b
    --> m : ∀ (e : (_ : ℕ) × ℕ × ℕ → ℝ), Mixed (seg 0) (fun x => ∑ b ∈ range (bond (seg 0)), blend 0 e x b ^ 2) (∑ i ∈ ins 0, e i ^ 2)
    --> ⊢ Mixed (seg 0) … (∑ i ∈ ins 0, mass K 0 (outflow W i))
    refine ((Mixed.const (z := 1.002 * ∑ i ∈ ins 0, guess W i ^ 2) (by omega) (by positivity)).add
      ((m fun i => ev 0 0 (outflow W i) - guess W i).smul (τ := 501) (by simp))).mono (fun a => ?_) ?_
    --> a : ℕ → ℕ → ℕ
    --> ⊢ 1.002 * ∑ i ∈ ins 0, guess W i ^ 2 + 501 * ∑ b ∈ range (bond (seg 0)), blend 0 (fun i => (ev 0 0) (outflow W i) - guess W i) a b ^ 2 ≤ 1.002 * ∑ i ∈ ins 0, guess W i ^ 2 + ∑ b ∈ range (bond 8), 501 * ((ev 0 0) (inflow W a b 0) - blend 0 (guess W) a b) ^ 2
    · simp [h, blend, mul_sub, mul_sum, h_plan, ev_carrier]
    --> ⊢ ∑ i ∈ ins 0, mass K 0 (outflow W i) ≤ 1.002 * ∑ i ∈ ins 0, guess W i ^ 2 + 501 * ∑ i ∈ ins 0, ((ev 0 0) (outflow W i) - guess W i) ^ 2
    simp only [mul_sum, ← sum_add_distrib]
    --> ⊢ ∑ i ∈ ins 0, mass K 0 (outflow W i) ≤ ∑ x ∈ ins 0, (1.002 * guess W x ^ 2 + 501 * ((ev 0 0) (outflow W x) - guess W x) ^ 2)
    exact sum_le_sum fun i _ => by grw [mass_end, ← sq_add_le, add_sub_cancel]
  --> e : ¬d = 0  ⊢ Mixed (seg d) (fun x => …) …
  simp only [mass, h]
  --> ⊢ Mixed (seg d) (fun x => cargo W d + ∑ b ∈ range (bond (seg d)), ∑ x_1 ∈ range K, blend d (fun i => (ev d x_1) (outflow W i - carrier d (shadow W i))) x b ^ 2) (∑ i ∈ ins d, ∑ v ∈ range K, (ev d v) (outflow W i) ^ 2)
  refine ((Mixed.const (by omega) (by unfold cargo quad; positivity)).add (.sum (by omega) K fun v _ => mixed_blend hd fun i =>
    ev d v (outflow W i - carrier d (shadow W i)))).mono (fun _ => add_le_add (le_refl (cargo W d)) sum_comm.le) ?_
  --> ⊢ ∑ i ∈ ins d, … ≤ cargo W d + ∑ i ∈ range K, extra (seg d) * ∑ i_1 ∈ ins d, (ev d i) (outflow W i_1 - carrier d (shadow W i_1)) ^ 2
  rw [← mul_sum, sum_comm (t := ins d), cargo]
  --> ⊢ … ≤ (if d = 1 then 1.143 * ∑ i ∈ ins 1, quad 16 (shadow W i) else 0) + extra (seg d) * ∑ y ∈ ins d, ∑ x ∈ range K, (ev d x) (outflow W y - carrier d (shadow W y)) ^ 2
  split_ifs with e
  swap; /-> e : ¬d = 1  ⊢ ∑ i ∈ ins d, ∑ v ∈ range K, (ev d v) (outflow W i) ^ 2 ≤ 0 + extra (seg d) * ∑ y ∈ ins d, ∑ x ∈ range K, (ev d x) (outflow W y - carrier d (shadow W y)) ^ 2 -/ · grw [← (h_bonds _ (by omega)).1]; /-> ⊢ ∑ i ∈ ins d, ∑ v ∈ range K, (ev d v) (outflow W i) ^ 2 ≤ 0 + 1 * ∑ y ∈ ins d, ∑ x ∈ range K, (ev d x) (outflow W y - carrier d (shadow W y)) ^ 2 -/ simp [ev_carrier, e]
  --> e : d = 1
  --> ⊢ ∑ i ∈ ins d, ∑ v ∈ range K, (ev d v) (outflow W i) ^ 2 ≤ 1.143 * ∑ i ∈ ins 1, quad 16 (shadow W i) + extra (seg d) * ∑ y ∈ ins d, ∑ x ∈ range K, (ev d x) (outflow W y - carrier d (shadow W y)) ^ 2
  obtain ⟨e1, e2⟩ := h_plan.2.2.2.2.2.2.2
  --> e1 : seg 1 = 7;  e2 : 8 ≤ extra 7
  grw [e, e1, ← e2, ← sum_le_sum fun i _ => mass_carrier K (shadow W i)]
  --> ⊢ ∑ i ∈ ins 1, ∑ v ∈ range K, (ev 1 v) (outflow W i) ^ 2 ≤ 1.143 * ∑ i ∈ ins 1, mass K 1 (carrier 1 (shadow W i)) + 8 * ∑ y ∈ ins 1, ∑ x ∈ range K, (ev 1 x) (outflow W y - carrier 1 (shadow W y)) ^ 2
  simp only [mass, mul_sum, ← sum_add_distrib, map_sub]
  --> ⊢ … ≤ ∑ x ∈ ins 1, ∑ x_1 ∈ range K, (1.143 * (ev 1 x_1) (carrier 1 (shadow W x)) ^ 2 + 8 * ((ev 1 x_1) (outflow W x) - (ev 1 x_1) (carrier 1 (shadow W x))) ^ 2)
  gcongr with i _ v
  --> i : (_ : ℕ) × ℕ × ℕ;  a✝¹ : i ∈ ins 1;  v : ℕ;  a✝ : v ∈ range K
  --> ⊢ (ev 1 v) (outflow W i) ^ 2 ≤ 1.143 * (ev 1 v) (carrier 1 (shadow W i)) ^ 2 + 8 * ((ev 1 v) (outflow W i) - (ev 1 v) (carrier 1 (shadow W i))) ^ 2
  linarith [sq_nonneg (7 * ev 1 v (outflow W i) - 8 * ev 1 v (carrier 1 (shadow W i))), sq_nonneg (ev 1 v (carrier 1 (shadow W i)))]
end

def Causal (W : Coins → ℕ → ℕ → ℕ) : Prop := ∀ C C', ∀ g < 11, (∀ i, 2 ≤ i ∧ i ≤ g ∧ i + g ≤ 16 → C i = C' i) → W C g = W C' g

variable {W : Coins → ℕ → ℕ → ℕ} (hW : Causal W)

include hW in
lemma Causal.same (C : Coins) (a : ℕ → ℕ → ℕ) (hd : d < 16) : let C' := Function.update C g a
    (∀ i ∈ ins d, seg i.1 < g → outflow (W C') i = outflow (W C) i) ∧ (seg d = g → ∀ K, entered K (W C') a d = entered K (W C) a d) ∧
      (seg d < g → (∀ f, lost C' (W C') f d = lost C (W C) f d) ∧ cargo (W C') d = cargo (W C) d ∧ (d = 0 → ending C' (W C') = ending C (W C))) := by
  intro C'
  --> C' : ℕ → ℕ → ℕ → ℕ
  --> ⊢ (∀ i ∈ ins d, seg i.fst < g → outflow (W C') i = outflow (W C) i) ∧ (seg d = g → ∀ (K : ℕ), entered K (W C') a d = entered K (W C) a d) ∧ (seg d < g → (∀ (f : Vec → ℝ), lost C' (W C') f d = lost C (W C) f d) ∧ cargo (W C') d = cargo (W C) d ∧ (d = 0 → ending C' (W C') = ending C (W C)))
  have := seg_cases hd
  --> this : d = 15 ∧ seg d = 0 ∨ d = 0 ∧ seg d = 8 ∨ d % 15 ≠ 0 ∧ 0 < seg d ∧ seg d < 8
  have h1 (i : ℕ) (hi : (i < g ∨ 16 < i + g) ∧ i < 11) := hW C' C i hi.2 fun j _ => Function.update_of_ne (by omega) ..
  --> h1 : ∀ (i : ℕ), (i < g ∨ 16 < i + g) ∧ i < 11 → W C' i = W C i
  have h2 (i) (hi : i ∈ ins d) (h : seg i.1 < g) : outflow (W C') i = outflow (W C) i := by rw [outflow, outflow, h1 _ (by have := mem_ins hd hi; /-> this : seg i.fst < seg d ∧ i.fst < 16 ∧ i.snd.1 < bond (seg i.fst) ∧ i.snd.2 < steps i.fst ∧ i.snd.1 < 16 ∧ i.snd.2 < 256  ⊢ (seg i.fst < g ∨ 16 < seg i.fst + g) ∧ seg i.fst < 11 -/ omega)]
  have h0 (h : seg d ≤ g) (e : d = 1) : shadow (W C') = shadow (W C) := by simp [e, h_plan] at h; unfold shadow; /-> h : 7 ≤ g  ⊢ (fun i j => hunit * signed (W C' 10 (16 * label i + j)) 4294967296) = fun i j => hunit * signed (W C 10 (16 * label i + j)) 4294967296 -/ rw [h1 10 (by omega)]
  have h5 (h : seg d ≤ g) : cargo (W C') d = cargo (W C) d := by simp +contextual only [cargo, h0 h]
  have h3 (h : seg d ≤ g) (c b) : inflow (W C') c b d = inflow (W C) c b d :=
    congrArg₂ (src + · - ·) (sum_congr rfl fun i hi => by rw [h2 i hi ((mem_ins hd hi).1.trans_le h)]) (by unfold carrier; /-> h : seg d ≤ g;  c : ℕ → ℕ → ℕ;  b : ℕ  ⊢ (fun t => if d = 1 ∧ t = hull then ∑ j ∈ range 16, Pi.single (fin j) ((fun j => blend 1 (fun x => shadow (W C') x j) c b) j) else 0) = fun t => if d = 1 ∧ t = hull then ∑ j ∈ range 16, Pi.single (fin j) ((fun j => blend 1 (fun x => shadow (W C) x j) c b) j) else 0 -/ simp +contextual only [h0 h])
  have h4 (h : 8 ≤ g) : guess (W C') = guess (W C) := by unfold guess; /-> ⊢ (fun i => hunit * signed (W C' 9 (label i)) 4294967296) = fun i => hunit * signed (W C 9 (label i)) 4294967296 -/ rw [h1 9 (by omega)]
  refine ⟨h2, fun h K => ite_congr rfl (fun e => ?_) (by simp [h3 h.le, h5 h.le]), fun h => ⟨fun f => ?_, h5 h.le, fun _ => ?_⟩⟩
  --> h : seg d = g;  K : ℕ;  e : d = 0
  --> ⊢ 1.002 * ∑ i ∈ ins 0, guess (W C') i ^ 2 + ∑ b ∈ range (bond 8), 501 * ((ev 0 0) (inflow (W C') a b 0) - blend 0 (guess (W C')) a b) ^ 2 = 1.002 * ∑ i ∈ ins 0, guess (W C) i ^ 2 + ∑ b ∈ range (bond 8), 501 * ((ev 0 0) (inflow (W C) a b 0) - blend 0 (guess (W C)) a b) ^ 2
  · subst e; /-> hd : 0 < 16;  this : 0 = 15 ∧ seg 0 = 0 ∨ 0 = 0 ∧ seg 0 = 8 ∨ 0 % 15 ≠ 0 ∧ 0 < seg 0 ∧ seg 0 < 8;  h2 : ∀ i ∈ ins 0, seg i.fst < g → outflow (W C') i = outflow (W C) i;  h0 : seg 0 ≤ g → 0 = 1 → shadow (W C') = shadow (W C);  h5 : seg 0 ≤ g → cargo (W C') 0 = cargo (W C) 0;  h3 : seg 0 ≤ g → ∀ (c : ℕ → ℕ → ℕ) (b : ℕ), inflow (W C') c b 0 = inflow (W C) c b 0;  h : seg 0 = g -/ simp only [h3 h.le, h4 (by omega)]
  --> h : seg d < g;  f : Vec → ℝ  ⊢ lost C' (W C') f d = lost C (W C) f d
  · simp only [lost, h3 h.le, h1 (seg d) (by omega)]; /-> ⊢ ∑ x ∈ range (bond (seg d)), defect d f (inflow (W C) (C' (seg d)) x d) (trows (W C (seg d)) x) = ∑ b ∈ range (bond (seg d)), defect d f (inflow (W C) (C (seg d)) b d) (trows (W C (seg d)) b) -/ simp [C', h.ne]
  --> h : seg d < g;  x✝ : d = 0  ⊢ ending C' (W C') = ending C (W C)
  · rw [ending, ending, h1 8 (by omega), h4 (by omega), show C' 8 = C 8 from Function.update_of_ne (by omega) ..]

include hW in
lemma Causal.step (K : ℕ) (C : Coins) (h2 : 2 ≤ g) (h9 : g < 9) :
    Mixed g (fun a => ∑ d ∈ range 16, owed K (Function.update C g a) (W (Function.update C g a)) (g + 1) d) (∑ d ∈ range 16, owed K C (W C) g d) := by
  refine (Mixed.sum (Y := fun d a => if seg d = g then entered K (W C) a d else owed K C (W C) g d) (by omega) 16 fun d hd => ?_).mono
    (fun a => le_trans (rle fun d hd => ?_) (owed_ge _ _ _ (by omega))) le_rfl <;> split_ifs with h
  --> d : ℕ;  hd : d < 16;  h : seg d = g  ⊢ Mixed g (fun a => entered K (W C) a d) (owed K C (W C) g d)
  · subst h; /-> h2 : 2 ≤ seg d;  h9 : seg d < 9  ⊢ Mixed (seg d) (fun a => entered K (W C) a d) (owed K C (W C) (seg d) d) -/ exact mixed_entered _ _ _ hd h2
  --> d : ℕ;  hd : d < 16;  h : ¬seg d = g  ⊢ Mixed g (fun a => owed K C (W C) g d) (owed K C (W C) g d)
  · exact .const (by omega) (owed_nonneg _ _ _ hd)
  --> a : ℕ → ℕ → ℕ;  d : ℕ;  hd : d < 16;  h : seg d = g
  --> ⊢ entered K (W C) a d ≤ entered K (W (Function.update C g a)) (Function.update C g a g) d
  · rw [Function.update_self, (hW.same C a hd).2.1 h]
  --> a : ℕ → ℕ → ℕ;  d : ℕ;  hd : d < 16;  h : ¬seg d = g
  --> ⊢ owed K C (W C) g d ≤ owed K (Function.update C g a) (W (Function.update C g a)) g d
  refine (ite_congr rfl (fun h => ?_) fun _ => sum_congr rfl fun i hi => ite_congr rfl (fun h => ?_) fun _ => rfl).le
  --> h : seg d < g
  --> ⊢ (lost C (W C) sqs d + cargo (W C) d + if d = 0 then ending C (W C) else 0) = lost (Function.update C g a) (W (Function.update C g a)) sqs d + cargo (W (Function.update C g a)) d + if d = 0 then ending (Function.update C g a) (W (Function.update C g a)) else 0
  · simp +contextual only [(hW.same C a hd).2.2 h]
  --> x✝ : ¬seg d < g;  i : (_ : ℕ) × ℕ × ℕ;  hi : i ∈ ins d;  h : seg i.fst < g
  --> ⊢ mass K d (outflow (W C) i) = mass K d (outflow (W (Function.update C g a)) i)
  · rw [(hW.same C a hd).1 i hi h]

include hW in
lemma Causal.last (K : ℕ) (C : Coins) :
    Mixed 9 (fun a => outcome (Function.update C 9 a) (W (Function.update C 9 a))) (∑ d ∈ range 16, owed K C (W C) 9 d) := by
  have f0 := flips_pos (g := 9) (by omega)
  --> f0 : 0 < ↑(flips 9)
  have c0 := (h_stages 9 (by omega)).2.1
  --> c0 : 0 < cap 9
  have lt {d : ℕ} (hd : d < 16) : seg d < 9 := by have := seg_cases hd; omega
  have same (a) {d : ℕ} (hd : d < 16) := (hW.same C a hd).2.2 (lt hd)
  --> same : ∀ (a : ℕ → ℕ → ℕ) {d : ℕ}, d < 16 → (∀ (f : Vec → ℝ), lost (Function.update C 9 a) (W (Function.update C 9 a)) f d = lost C (W C) f d) ∧ cargo (W (Function.update C 9 a)) d = cargo (W C) d ∧ (d = 0 → ending (Function.update C 9 a) (W (Function.update C 9 a)) = ending C (W C))
  have : Spr 9 (fun c => (4 * flips 9 : ℝ)⁻¹ * ∑ d ∈ range 16, lost C (W C) (fun x => (x ⬝ᵥ centred 9 c) ^ 2) d) (∑ d ∈ range 16, lost C (W C) sqs d) := by
    simp only [lost, defect, crude]
    refine ((Spread.sum c0 _ fun d hd => .sum c0 _ fun b _ => .sum c0 _ fun k hk => .smul (.sum c0 _ fun t ht => .smul (spr_dot (by simp) _)
      (shares_pos ht).le) (h_charges d (mem_range.1 hd) k (mem_range.1 hk))).smul (by positivity)).mono (fun _ => le_rfl) ?_
    simp only [mul_left_comm _ (4 * flips 9 : ℝ), ← mul_sum]; field_simp
  refine ((Mixed.const (z := cargo (W C) 1 + ending C (W C)) (by simp) (by unfold ending cargo quad; positivity)).add (this.mixed fun _ => le_rfl)).mono (fun a => le_of_eq ?_) ?_
  --> a : ℕ → ℕ → ℕ
  --> ⊢ cargo (W C) 1 + ending C (W C) + boost 9 * ∑ b ∈ range (loose 9), (4 * ↑(flips 9))⁻¹ * ∑ d ∈ range 16, lost C (W C) (fun x => (x ⬝ᵥ centred 9 (a b)) ^ 2) d = …
  · simp only [outcome, (same a (d := 0) (by simp)).2, (same a (d := 1) (by simp)).2, rcongr fun d hd => (same a hd).1 _, Function.update_self, inv_mul_eq_div]
  --> ⊢ ∑ d ∈ range 16, owed K C (W C) 9 d ≤ cargo (W C) 1 + ending C (W C) + ∑ d ∈ range 16, lost C (W C) sqs d
  · rw [rcongr (f := owed _ _ _ _) fun d hd => if_pos (lt hd)]; simp [sum_add_distrib, cargo]; /-> ⊢ ∑ x ∈ range 16, lost C (W C) sqs x + 1.143 * ∑ i ∈ ins 1, quad 16 (shadow (W C) i) + ending C (W C) ≤ 1.143 * ∑ i ∈ ins 1, quad 16 (shadow (W C) i) + ending C (W C) + ∑ x ∈ range 16, lost C (W C) sqs x -/ linarith

lemma delta_self [Probe] (r t : ℕ) : (delta t (start 0) - delta t (start 1)) * signed (noise r 0) centre = src t ⬝ᵥ nz r := by
  simp [src, e0, nz, signed_sub]

lemma factors_rigged [Probe] [Sketch] (g b j x : ℕ) : factors g b j x = rigged g b j x := by simp [factors_eq, rigged, signed_sub]

set_option maxHeartbeats 400000 in
lemma defects_lost [Probe] [Sketch] (h : probed = 0) {r : ℕ} (hr : r < nvec) :
    defects r = ∑ d ∈ range 16, lost coin tword (fun x => (x ⬝ᵥ nz r) ^ 2) d := by
  have raw (g h v : ℕ) : traw g h v = rawdot (tword g) vword h v := by
    rw [traw_eq, funext (tword_eq g)]
    split_ifs
    --> h✝ : g = 0  ⊢ traw0 h v = rawdot (fun x => word0 x) vword h v
    exacts [traw0_eq .., traw1_eq .., traw2_eq .., traw3_eq .., traw4_eq .., traw5_eq .., traw6_eq .., traw7_eq .., traw8_eq .., traw9_eq .., traw10_eq ..]
  rw [defects_eq]
  extract_lets seen node
  --> seen : ℕ → ℕ → ℕ → ℕ → ℝ;  node : ℕ → ℕ → ℝ
  --> ⊢ ∑ t ∈ range (start 2), tshare t * nu t * node t (cb t) = …
  have hseen {t e : ℕ} (ht : t < nn) (he : e < 7) (b k : ℕ) : seen t b k e = trow (tword (seg (cb t))) b k t ᵥ* Zk (ca t) e ⬝ᵥ nz r := by
    simp only [seen, tline_eq, line_eq h hr (h_nodes t ht).1 he _ (raw _ _), ← dotProduct_mulVec, trow, sum_dotProduct, smul_dotProduct, smul_eq_mul]
  clear_value seen
  rw [← sum_fiberwise_of_maps_to fun t ht => mem_range.2 (h_nodes t (low_iff.1 (mem_range.1 ht)).1).2.1]
  --> ⊢ ∑ j ∈ range 16, ∑ i ∈ range (start 2) with cb i = j, tshare i * nu i * node i (cb i) = …
  refine rcongr fun d hd => ?_
  --> d : ℕ;  hd : d < 16  ⊢ ∑ i ∈ range (start 2) with cb i = d, tshare i * nu i * node i (cb i) = …
  simp only [lost, defect, crude, mul_sum, sum_comm (t := nodes d), mul_left_comm (charge ..)]
  --> ⊢ … = ∑ y ∈ nodes d, ∑ x ∈ range (bond (seg d)), ∑ x_1 ∈ range (steps d + 1), tshare y * nu y * (charge d x_1 * ((∑ e ∈ range 4, tcoef d x_1 e • quant d (inflow tword (coin (seg d)) x d) (trows (tword (seg d)) x) (spot d x_1 e)) y ⬝ᵥ nz r) ^ 2)
  refine sum_congr rfl fun t ht => ?_
  --> t : ℕ;  ht : t ∈ nodes d
  --> ⊢ tshare t * nu t * node t (cb t) = ∑ x ∈ range (bond (seg d)), ∑ x_1 ∈ range (steps d + 1), tshare t * nu t * (charge d x_1 * (… t ⬝ᵥ nz r) ^ 2)
  rw [mem_nodes, low_iff] at ht
  --> ht : (t < nn ∧ kind t < 2) ∧ cb t = d
  obtain ⟨⟨ht, hk⟩, rfl⟩ := ht
  --> ht : t < nn;  hk : kind t < 2;  hd : cb t < 16
  --> ⊢ tshare t * nu t * node t (cb t) = ∑ x ∈ range (bond (seg (cb t))), ∑ x_1 ∈ range (steps (cb t) + 1), tshare t * nu t * (charge (cb t) x_1 * ((∑ e ∈ range 4, tcoef (cb t) x_1 e • quant (cb t) (inflow tword (coin (seg (cb t))) x (cb t)) (trows (tword (seg (cb t))) x) (spot (cb t) x_1 e)) t ⬝ᵥ nz r) ^ 2)
  simp only [← mul_sum]
  --> ⊢ tshare t * nu t * node t (cb t) = tshare t * nu t * ∑ i ∈ range (bond (seg (cb t))), ∑ i_1 ∈ range (steps (cb t) + 1), charge (cb t) i_1 * ((∑ e ∈ range 4, tcoef (cb t) i_1 e • quant (cb t) (inflow tword (coin (seg (cb t))) i (cb t)) (trows (tword (seg (cb t))) i) (spot (cb t) i_1 e)) t ⬝ᵥ nz r) ^ 2
  congr 1
  --> ⊢ node t (cb t) = …
  unfold node
  extract_lets moved quantity
  --> moved : ℕ → ℕ → ℕ → ℝ;  quantity : ℕ → ℕ → ℝ
  --> ⊢ ∑ b ∈ range (bond (seg (cb t))), ∑ k ∈ range (steps (cb t) + 1), charge (cb t) k * (∑ e ∈ range 4, tcoef (cb t) k e * quantity b (spot (cb t) k e)) ^ 2 = …
  have hmoved {c : ℕ} (hc : edge c (cb t) = 1) (a k : ℕ) : moved c a k = move c (trows (tword (seg c)) a k) t ⬝ᵥ nz r := by
    simp only [moved, hc, if_true, move_dot, nodes, sum_filter]
    --> ⊢ (∑ e ∈ range (nnear 1 t), if cb (near 1 t e) = c then weigh (kind (near 1 t e)) c (cb t) * seen (near 1 t e) a k (slot (ca (near 1 t e)) (ca t)) else 0) = ∑ a_1 ∈ range (start 2), if cb a_1 = c then ↑(arc a_1 t) * weigh (kind a_1) c (cb t) * trows (tword (seg c)) a k a_1 ᵥ* Rm (ca a_1) (ca t) ⬝ᵥ nz r else 0
    rw [sum_near one_lt_two ht fun s => if cb s = c then weigh (kind s) _ _ * seen s a k (slot (ca s) _) else 0]
    --> ⊢ (∑ t_1 ∈ range nn, ↑(feeds 1 t t_1) * if cb t_1 = c then weigh (kind t_1) c (cb t) * seen t_1 a k (slot (ca t_1) (ca t)) else 0) = …
    refine (sum_subset_zero_on_sdiff (range_mono (start_lt (by simp)).le) (fun s hs => ?_) fun s hs => ?_).symm <;>
      simp only [Finset.mem_sdiff, mem_range, low_iff] at hs <;> obtain e | e := arc_cases hs.1 ht <;> try (first | omega | (simp [feeds_eq, e]; done))
    --> s : ℕ;  hs : s < nn ∧ kind s < 2
    --> e : arc s t = 1 ∧ kind t = kind s ∧ edge (ca s) (ca t) = 1 ∧ edge (cb s) (cb t) = 1 ∧ ca s + cb s ≠ 0
    --> ⊢ (if cb s = c then ↑(arc s t) * weigh (kind s) c (cb t) * trows (tword (seg c)) a k s ᵥ* Rm (ca s) (ca t) ⬝ᵥ nz r else 0) = ↑(feeds 1 t s) * if cb s = c then weigh (kind s) c (cb t) * seen s a k (slot (ca s) (ca t)) else 0
    have sl := h_slots _ (h_nodes s hs.1).1 _ (h_nodes t ht).1
    --> sl : 0 < wc (ca s) (ca t) ∧ edge (turn (ca t)) (turn (ca s)) = edge (ca s) (ca t) ∧ slot (ca s) (ca t) ≠ 0 ∧ slot (ca s) (ca t) < 7
    simp +contextual [feeds_eq, e, hseen hs.1 sl.2.2.2, trows, Sg_Rm (h_nodes s hs.1).1 (h_nodes t ht).1, Zm]
  clear_value moved
  refine rcongr fun b hb => rcongr fun k _ => ?_
  --> b : ℕ;  hb : b < bond (seg (cb t));  k : ℕ;  x✝ : k < steps (cb t) + 1
  --> ⊢ … = charge (cb t) k * ((∑ e ∈ range 4, tcoef (cb t) k e • quant (cb t) (inflow tword (coin (seg (cb t))) b (cb t)) (trows (tword (seg (cb t))) b) (spot (cb t) k e)) t ⬝ᵥ nz r) ^ 2
  suffices ∀ i, quantity b i = quant (cb t) (inflow tword (coin (seg (cb t))) b (cb t)) (trows (tword (seg (cb t))) b) i t ⬝ᵥ nz r by
    --> this : ∀ (i : ℕ), quantity b i = quant (cb t) (inflow tword (coin (seg (cb t))) b (cb t)) (trows (tword (seg (cb t))) b) i t ⬝ᵥ nz r
    simp only [this, Finset.sum_apply, sum_dotProduct, Pi.smul_apply, smul_dotProduct, smul_eq_mul]
  intro i
  --> i : ℕ
  unfold quantity quant
  by_cases i0 : i = 0 <;> simp only [i0, if_true, if_false]
  swap; /-> i0 : ¬i = 0  ⊢ (if i % 2 = 1 then seen t b (i / 2) 0 else moved (cb t) b (i / 2 - 1)) = (if i % 2 = 1 then trows (tword (seg (cb t))) b (i / 2) else (move (cb t)) (trows (tword (seg (cb t))) b (i / 2 - 1))) t ⬝ᵥ nz r -/ · split_ifs; /-> h✝ : i % 2 = 1  ⊢ seen t b (i / 2) 0 = trows (tword (seg (cb t))) b (i / 2) t ⬝ᵥ nz r -/ exacts [by simp [hseen ht, Zk, trows], hmoved (h_loops _ hd).2 ..]
  --> i0 : i = 0
  --> ⊢ (((delta t (start 0) - delta t (start 1)) * signed (noise r 0) centre + ∑ c ∈ range 16, if edge c (cb t) = 1 ∧ c ≠ cb t then ∑ a ∈ range (bond (seg c)), ∑ k ∈ range (steps c), mix (eid c (cb t)) b a k * moved c a k else 0) - if cb t = 1 ∧ t = hull then ∑ j ∈ range 16, ghosts b j * signed (noise r j) centre else 0) = inflow tword (coin (seg (cb t))) b (cb t) t ⬝ᵥ nz r
  rw [inflow, Pi.sub_apply, sub_dotProduct, carrier_dot]
  --> ⊢ … = (src + ∑ i ∈ ins (cb t), (if seg (cb t) = 1 then 1 else rigged (seg (cb t)) b (label i) (coin (seg (cb t)) b (label i))) • outflow tword i) t ⬝ᵥ nz r - if cb t = 1 ∧ t = hull then ∑ j ∈ range 16, blend 1 (fun x => shadow tword x j) (coin (seg (cb t))) b * nz r (fin j) else 0
  refine congrArg₂ _ ?_ (ite_congr rfl (fun h => rcongr fun j hj => ?_) fun _ => rfl)
  swap
  --> h : cb t = 1 ∧ t = hull;  j : ℕ;  hj : j < 16
  --> ⊢ ghosts b j * signed (noise r j) centre = blend 1 (fun x => shadow tword x j) (coin (seg (cb t))) b * nz r (fin j)
  · simp only [nz, fin_val (j := j) (by omega), signed_sub, ghosts_eq, blend, ins, sum_sigma, sum_product, ← sum_filter]
    refine congrArg (· * _) (sum_congr rfl fun c hc => rcongr fun a ha => rcongr fun m hm => ?_)
    --> c : ℕ;  hc : c ∈ {a ∈ range 16 | edge a 1 = 1 ∧ a ≠ 1};  a : ℕ;  ha : a < bond (seg c);  m : ℕ
    --> hm : m < steps c
    --> ⊢ gauss (eid c 1) b a m * ghost (4096 * c + 256 * a + m) j = rigged (seg 1) b (label ⟨c, (a, m)⟩) (coin (seg (cb t)) b (label ⟨c, (a, m)⟩)) * shadow tword ⟨c, (a, m)⟩ j
    have s7 := h_plan.2.2.2.2.2.2.2.1
    --> s7 : seg 1 = 7
    rw [mem_filter, mem_range] at hc
    --> hc : c < 16 ∧ edge c 1 = 1 ∧ c ≠ 1
    rw [h.1, s7] at hb
    --> hb : b < bond 7
    have e := ((h_segs c hc.1 1 (by omega)).2.1.neg_resolve_left hc.2.1).resolve_left hc.2.2
    --> e : seg c < seg 1 ∧ efrom (eid c 1) = c ∧ eto (eid c 1) = 1
    rw [gauss_eq, e.2.1, e.2.2, h.1, s7, if_neg (not_or_intro hb.not_ge (not_or_intro ha.not_ge hm.not_ge)), if_neg (by decide), factors_rigged, ghost_eq]; /-> ⊢ rigged 7 b (4096 * c + 256 * a + m) (coin 7 b (4096 * c + 256 * a + m)) * (hunit * signed (tword 10 (16 * (4096 * c + 256 * a + m) + j)) 4294967296) = rigged 7 b (label ⟨c, (a, m)⟩) (coin 7 b (label ⟨c, (a, m)⟩)) * shadow tword ⟨c, (a, m)⟩ j -/ rfl
  --> ⊢ ((delta t (start 0) - delta t (start 1)) * signed (noise r 0) centre + ∑ c ∈ range 16, if edge c (cb t) = 1 ∧ c ≠ cb t then ∑ a ∈ range (bond (seg c)), ∑ k ∈ range (steps c), mix (eid c (cb t)) b a k * moved c a k else 0) = (src + ∑ i ∈ ins (cb t), (if seg (cb t) = 1 then 1 else rigged (seg (cb t)) b (label i) (coin (seg (cb t)) b (label i))) • outflow tword i) t ⬝ᵥ nz r
  simp only [delta_self, Pi.add_apply, add_dotProduct, Finset.sum_apply, sum_dotProduct, ins, sum_sigma, sum_product, ← sum_filter]
  refine congrArg _ (sum_congr rfl fun c hc => rcongr fun a ha => ?_)
  --> c : ℕ;  hc : c ∈ {a ∈ range 16 | edge a (cb t) = 1 ∧ a ≠ cb t};  a : ℕ;  ha : a < bond (seg c)
  --> ⊢ … = ∑ i ∈ range (steps c), ((if seg (cb t) = 1 then 1 else rigged (seg (cb t)) b (label ⟨c, (a, i)⟩) (coin (seg (cb t)) b (label ⟨c, (a, i)⟩))) • outflow tword ⟨c, (a, i)⟩) t ⬝ᵥ nz r
  simp only [mem_filter, mem_range] at hc
  --> hc : c < 16 ∧ edge c (cb t) = 1 ∧ c ≠ cb t
  have e := ((h_segs c hc.1 _ hd).2.1.neg_resolve_left hc.2.1).resolve_left hc.2.2
  --> e : seg c < seg (cb t) ∧ efrom (eid c (cb t)) = c ∧ eto (eid c (cb t)) = cb t
  simp only [hmoved hc.2.1, mix_eq, e, ha.not_ge, hb.not_ge, or_self, if_false, outflow, rooted, map_sum, map_smul, Finset.sum_apply,
    sum_dotProduct, Pi.smul_apply, smul_dotProduct, smul_eq_mul, sum_mul, mul_sum]
  --> ⊢ ∑ x ∈ range (steps c), ∑ i ∈ range (steps c), gauss (eid c (cb t)) b a i * root c x i * (move c) (trows (tword (seg c)) a x) t ⬝ᵥ nz r = ∑ x ∈ range (steps c), ∑ i ∈ range (steps c), (if seg (cb t) = 1 then 1 else rigged (seg (cb t)) b (label ⟨c, (a, x)⟩) (coin (seg (cb t)) b (label ⟨c, (a, x)⟩))) * (root c i x * (move c) (trows (tword (seg c)) a i) t ⬝ᵥ nz r)
  refine sum_comm.trans (rcongr fun m hm => rcongr fun k _ => ?_)
  --> x✝¹ : k✝ < steps (cb t) + 1;  m : ℕ;  hm : m < steps c;  x✝ : k < steps c
  --> ⊢ gauss (eid c (cb t)) b a m * root c k m * (move c) (trows (tword (seg c)) a k) t ⬝ᵥ nz r = (if seg (cb t) = 1 then 1 else rigged (seg (cb t)) b (label ⟨c, (a, m)⟩) (coin (seg (cb t)) b (label ⟨c, (a, m)⟩))) * (root c k m * (move c) (trows (tword (seg c)) a k) t ⬝ᵥ nz r)
  simp only [gauss_eq, e, ha.not_ge, hb.not_ge, hm.not_ge, or_self, if_false, factors_rigged, mul_assoc, label]

def Sketches (W : Coins → ℕ → ℕ → ℕ) (T : Coins → ℝ) : Prop := ∀ C, ∃ (_ : Probe) (_ : Sketch),
  T C = tverdict ∧ coin = C ∧ tword = W C ∧ nvec = loose 9 ∧ centre = 8 * flips 9 ∧ noise = C 9

include hW in
theorem Causal.small {T : Coins → ℝ} (hT : Sketches W T) {L : ℝ} (hp : Likely 2 T L) {ρ : State → ℝ}
    (hρ : ∀ s, HasSum (fun d => (31 / 32) ^ d * ev 15 (s.word d / 16) src) (ρ s)) (F : Finset State) : ∑ s ∈ F, ρ s ^ 2 ≤ L * target 2 := by
  refine mass_start (trows (W 0 0) 0) hρ fun K => ?_
  --> K : ℕ
  --> ⊢ ∑ m ∈ range (steps 15), exits K 15 (rooted 15 (trows (W 0 0) 0) m) + defect 15 sqs src (trows (W 0 0) 0) ≤ L * target 2
  have t0 : 0 < target 2 := by simp [h_stages]
  obtain ⟨C, hC⟩ := unlikely (.inl ⟨rfl, rfl⟩) (fun g C => if g = 10 then outcome C (W C) / target 2 else (∑ d ∈ range 16, owed K C (W C) g d) / target 2)
    (fun g h2 h9 C => by
      --> g : ℕ;  h2 : 2 ≤ g;  h9 : g < 10;  C : ℕ → ℕ → ℕ → ℕ
      --> ⊢ Step g (fun a => if g + 1 = 10 then outcome (Function.update C g a) (W (Function.update C g a)) / target 2 else (∑ d ∈ range 16, owed K (Function.update C g a) (W (Function.update C g a)) (g + 1) d) / target 2) (if g = 10 then outcome C (W C) / target 2 else (∑ d ∈ range 16, owed K C (W C) g d) / target 2)
      have p := rnonneg fun _ => owed_nonneg (g := g) K C (W C)
      --> p : 0 ≤ ∑ i ∈ range 16, owed K C (W C) g i
      obtain rfl | e := eq_or_ne g 9
      --> h2 : 2 ≤ 9;  h9 : 9 < 10;  p : 0 ≤ ∑ i ∈ range 16, owed K C (W C) 9 i
      --> ⊢ Step 9 (fun a => if 9 + 1 = 10 then outcome (Function.update C 9 a) (W (Function.update C 9 a)) / target 2 else (∑ d ∈ range 16, owed K (Function.update C 9 a) (W (Function.update C 9 a)) (9 + 1) d) / target 2) (if 9 = 10 then outcome C (W C) / target 2 else (∑ d ∈ range 16, owed K C (W C) 9 d) / target 2)
      · simpa using (hW.last K C).step (by simp) t0 p
      --> e : g ≠ 9
      · simpa [e, h9.ne] using (hW.step K C h2 (by omega)).step (by omega) t0 p) T (fun C => by
      --> C : Coins
      --> ⊢ (0 ≤ if 10 = 10 then outcome C (W C) / target 2 else (∑ d ∈ range 16, owed K C (W C) 10 d) / target 2) ∧ min (if 10 = 10 then outcome C (W C) / target 2 else (∑ d ∈ range 16, owed K C (W C) 10 d) / target 2) (cutoff 2 + 1) ≤ T C
      obtain ⟨_, _, e1, e2, e3, e4, e5, e6⟩ := hT C
      --> w✝¹ : Probe;  w✝ : Sketch;  e1 : T C = tverdict;  e2 : coin = C;  e3 : tword = W C
      --> e4 : nvec = loose 9;  e5 : centre = 8 * flips 9;  e6 : noise = C 9
      have b0 : 0 < boost 9 := by simp [h_stages]
      rw [if_pos rfl, e1, tverdict_eq]
      refine ⟨div_nonneg (add_nonneg (by unfold ending cargo quad; positivity) (mul_nonneg b0.le (rnonneg fun r _ =>
        div_nonneg (rnonneg fun d hd => lost_nonneg _ _ hd fun _ => sq_nonneg _) (by simp)))) t0.le, ?_⟩
      split_ifs with h; swap; /-> h : ¬probed = 0  ⊢ min (outcome C (W C) / target 2) (cutoff 2 + 1) ≤ cutoff 2 + 1 -/ · simp
      --> h : probed = 0  ⊢ (long)
      rw [rcongr (n := loose 9) fun r hr => by rw [defects_lost h (e4 ▸ hr)], ← add_div, ← add_div, ← add_div, add_assoc (1.143 * _)]
      refine (min_le_left ..).trans (le_of_eq ?_)
      unfold nz outcome centred
      simp only [cargo, quad, shadow, heft_eq, ghost_eq, ending, blend, ins, sum_sigma, sum_filter, sum_product, guess, label, hunch_eq, factors_rigged, h_plan]
      simp +contextual [e2, ← e3, e5, e6, ending, final, trows, Sg, vecMul_diagonal, h_auto_ends, trow, signed_sub, edigit_eq, eword_eq, dg, dig]) hp
  --> C : Coins
  --> hC : (if 2 = 10 then outcome C (W C) / target 2 else (∑ d ∈ range 16, owed K C (W C) 2 d) / target 2) ≤ L
  rw [if_neg (by simp), div_le_iff₀ t0] at hC
  --> hC : ∑ d ∈ range 16, owed K C (W C) 2 d ≤ L * target 2
  refine le_trans ?_ ((owed_two ..).trans hC)
  --> ⊢ … ≤ passed K (W C) 15 + lost C (W C) sqs 15
  have : ins 15 = ∅ := eq_empty_of_forall_notMem fun i hi => by simpa [h_plan] using (mem_ins (by simp) hi).1
  simp [passed, lost, h_plan, inflow, this, carrier_zero, hW C 0 0 (by simp) (by omega)]

end Poly

end
end

section -- P.SpecForm




-- Written by tools/spec.py.
namespace Poly
set_option genInjectivity false in
set_option genSizeOf false in
class Form [Words] [Auto] where
  «nhint» : ℕ
  «ha» («h» : ℕ) : ℕ
  «hb» («h» : ℕ) : ℕ
  «upper» («t» : ℕ) : ℕ
  «swapped» («t» : ℕ) : ℕ
  «nterm» («o» : ℕ) («t» : ℕ) : ℕ
  «hid» («o» : ℕ) («t» : ℕ) («k» : ℕ) : ℕ
  «coef» («o» : ℕ) … (the rest restates the numerics in Lean)
export Form («nhint» «ha» «hb» «upper» «swapped» «nterm» «hid» «coef» «gain» «fshare» «hword» «hplanes» «hat» «hscale» «nmeet» «met» «meet» «need» «hrows» «hrow» «owner» «pa» «pa_eq» «pb» «pb_eq» «fweight» «fweight_eq» «flow» «flow_eq» «spring» «spring_eq» «triple» «triple_eq» «cross» «cross_eq» «hprod» «hprod_eq» «hprods» «hprods_eq» «looked» «looked_eq» «estimate» «estimate_eq» «own» «own_eq» «onward» «onward_eq» «h_uppers» «h_hints» «h_gains» «h_fshares»)
end Poly

end

section -- P.SpecResid







-- Written by tools/spec.py.
namespace Poly
set_option genInjectivity false in
set_option genSizeOf false in
class Resid [Words] [Auto] [Odds] [Form] [Probe] where
  «hraw» («h» : ℕ) («g» : ℕ) : ℕ
  «hraw_eq» («h» : ℕ) («g» : ℕ) : «hraw» «h» «g» = (let «term» («j» : ℕ) : ℕ := (let «x» : ℕ := («hword» ((«h» / (256 : ℕ)) + «j»)); let «y» : ℕ … (the rest restates the numerics in Lean)
export Resid («hraw» «hraw_eq» «hline» «hline_eq» «hdot» «hdot_eq» «hdots» «hdots_eq» «hside» «hside_eq» «atom» «atom_eq» «atoms» «atoms_eq» «known» «known_eq» «combine» «combine_eq» «residue» «residue_eq» «fverdict» «fverdict_eq»)
end Poly

end

section -- P.Form



/-! The value of `⟨P, (T - 1) N P⟩`, from approximate solutions with small residuals. -/
open Finset Matrix Filter Topology Prob
noncomputable section
set_option maxHeartbeats 200000
namespace Poly
variable [Words] [Auto] [Contract] [Form] {a b o s t n : ℕ}

def ip : Mat →ₗ[ℝ] Mat →ₗ[ℝ] ℝ := .mk₂ ℝ (fun A B => trace (A * Bᵀ)) (by simp [add_mul]) (by simp) (by simp [mul_add]) (by simp)

lemma ip_apply (A B : Mat) : ip A B = ∑ i, ∑ j, A i j * B i j := rfl
lemma ip_comm (A B : Mat) : ip A B = ip B A := by simp only [ip_apply, mul_comm]
lemma ip_corner (A : Mat) : ip A (single 0 0 1) = A 0 0 := by simp [ip_apply, Matrix.single_apply, ite_and]

lemma ip_move (M A Y B : Mat) : ip M (A * Y * Bᵀ) = ip (Aᵀ * M * B) Y := by
  simp only [ip, LinearMap.mk₂_apply, transpose_mul, transpose_transpose, mul_assoc, trace_mul_comm Aᵀ]

def emb (a b : ℕ) : Mat →ₗ[ℝ] EuclideanSpace ℝ (Fin D × Fin D) :=
  ⟨⟨fun M => .toLp 2 fun p => M p.1 p.2 * gg b p.2 * gg a p.1, fun _ _ => by ext; simp [add_mul]⟩, fun _ _ => by ext; /-> i✝ : Fin D × Fin D  ⊢ ({ toFun := fun M => WithLp.toLp 2 fun p => M p.1 p.2 * gg b ↑p.2 * gg a ↑p.1, map_add' := ⋯ }.toFun (x✝¹ • x✝)).ofLp i✝ = ((RingHom.id ℝ) x✝¹ • { toFun := fun M => WithLp.toLp 2 fun p => M p.1 p.2 * gg b ↑p.2 * gg a ↑p.1, map_add' := ⋯ }.toFun x✝).ofLp i✝ -/ simp [mul_assoc]⟩

lemma emb_sq (a b : ℕ) (M : Mat) : ‖emb a b M‖ ^ 2 = ∑ i, nrm b (M i) * gg a i ^ 2 := by
  simp [EuclideanSpace.norm_sq_eq, emb, nrm, Fintype.sum_prod_type, sum_mul, mul_pow]

lemma emb_swap (a b : ℕ) (M : Mat) : ‖emb a b M‖ ^ 2 = ‖emb b a Mᵀ‖ ^ 2 := by
  simp only [emb_sq, nrm, sum_mul, transpose_apply]; rw [sum_comm]; congr! 2; /-> x✝¹ : Fin D;  a✝¹ : x✝¹ ∈ univ;  x✝ : Fin D;  a✝ : x✝ ∈ univ  ⊢ (M x✝ x✝¹ * gg b ↑x✝¹) ^ 2 * gg a ↑x✝ ^ 2 = (M x✝ x✝¹ * gg a ↑x✝) ^ 2 * gg b ↑x✝¹ ^ 2 -/ ring

lemma emb_le (ha : a < 16) (hb : b < 16) (M : Mat) : ‖emb a b M‖ ^ 2 ≤ ∑ j, sqs (Mᵀ j) ∧ ip M M ≤ (‖emb a b M‖ / 0.36) ^ 2 := by
  rw [div_pow, emb_swap, emb_sq, ip_apply, sum_comm]
  --> ⊢ ∑ i, nrm a (Mᵀ i) * gg b ↑i ^ 2 ≤ ∑ j, sqs (Mᵀ j) ∧ ∑ y, ∑ x, M x y * M x y ≤ (∑ i, nrm a (Mᵀ i) * gg b ↑i ^ 2) / 0.36 ^ 2
  simp only [nrm, sqs, sum_mul, sum_div, mul_pow, transpose_apply]
  --> ⊢ ∑ x, ∑ i, M i x ^ 2 * gg a ↑i ^ 2 * gg b ↑x ^ 2 ≤ ∑ j, ∑ j_1, M j_1 j ^ 2 ∧ ∑ y, ∑ x, M x y * M x y ≤ ∑ x, ∑ i, M i x ^ 2 * gg a ↑i ^ 2 * gg b ↑x ^ 2 / 0.36 ^ 2
  constructor <;> gcongr with j _ i <;> obtain ⟨-, -, -, h1, h2⟩ := sig_facts ha i <;> obtain ⟨-, -, -, h3, h4⟩ := sig_facts hb j
  --> j : Fin D;  a✝¹ : j ∈ univ;  i : Fin D;  a✝ : i ∈ univ;  h1 : 0.6 ≤ gg a ↑i;  h2 : gg a ↑i ≤ 1
  --> h3 : 0.6 ≤ gg b ↑j;  h4 : gg b ↑j ≤ 1  ⊢ M i j ^ 2 * gg a ↑i ^ 2 * gg b ↑j ^ 2 ≤ M i j ^ 2
  · grw [h2, h4]; /-> ⊢ M i j ^ 2 * 1 ^ 2 * 1 ^ 2 ≤ M i j ^ 2 -/ simp
  --> j : Fin D;  a✝¹ : j ∈ univ;  i : Fin D;  a✝ : i ∈ univ;  h1 : 0.6 ≤ gg a ↑i;  h2 : gg a ↑i ≤ 1
  --> h3 : 0.6 ≤ gg b ↑j;  h4 : gg b ↑j ≤ 1
  --> ⊢ M i j * M i j ≤ M i j ^ 2 * gg a ↑i ^ 2 * gg b ↑j ^ 2 / 0.36 ^ 2
  · grw [← h1, ← h3]; norm_num; /-> ⊢ M i j * M i j ≤ M i j ^ 2 * (9 / 25) * (9 / 25) / (81 / 625) -/ linarith

lemma emb_half (hb : b < 16) (M : Mat) : ∑ d ∈ range 16, ‖emb a d (M * Rm b d)‖ ^ 2 / wc b d ^ 2 ≤ ‖emb a b M‖ ^ 2 := by
  simp only [emb_sq, sum_div, mul_div_right_comm]
  --> ⊢ ∑ x ∈ range 16, ∑ x_1, nrm x ((M * Rm b x) x_1) / wc b x ^ 2 * gg a ↑x_1 ^ 2 ≤ ∑ i, nrm b (M i) * gg a ↑i ^ 2
  refine sum_comm.trans_le (sum_le_sum fun i _ => ?_)
  --> i : Fin D;  x✝ : i ∈ univ
  --> ⊢ ∑ x ∈ range 16, nrm x ((M * Rm b x) i) / wc b x ^ 2 * gg a ↑i ^ 2 ≤ nrm b (M i) * gg a ↑i ^ 2
  grw [← Contract.le b hb (M i), sum_mul]; /-> ⊢ … ≤ ∑ i_1 ∈ range 16, nrm i_1 (M i ᵥ* Rm b i_1) / wc b i_1 ^ 2 * gg a ↑i ^ 2 -/ rfl

lemma pa_lt (o : ℕ) (ht : t < nn) : pa o t < 16 ∧ pb o t < 16 := by
  rw [pa_eq, pb_eq]; /-> ⊢ (if o = 0 then ca t else turn (ca t)) < 16 ∧ (if o = 0 then cb t else turn (cb t)) < 16 -/ split_ifs <;> simp [h_turns, h_nodes t ht]

def size (o t : ℕ) (M : Mat) : ℝ := ‖emb (pa o t) (pb o t) M‖
def carry (o s t : ℕ) (M : Mat) : Mat := (feeds o s t * flow o s t) • ((Rm (pa o s) (pa o t))ᵀ * M * Rm (pb o s) (pb o t))

lemma fweight_nonneg (hs : s < nn) (ht : t < nn) : 0 ≤ fweight s t :=
  fweight_eq s t ▸ div_nonneg (weigh_nonneg _ (h_nodes s hs).2.1 (h_nodes t ht).2.1) (wc_pos (h_nodes s hs).2.1 (h_nodes t ht).2.1).le

lemma carry_le (ho : o < 2) (hs : s < nn) (M : Mat) :
    own o s * size o s M + ∑ t ∈ range nn, gain o t * size o t (carry o s t M) ≤ gain o s * size o s M := by
  obtain ⟨ha, hb⟩ := pa_lt o hs
  --> ha : pa o s < 16;  hb : pb o s < 16
  let f (p : ℕ × ℕ) := ‖emb p.1 p.2 ((Rm (pa o s) p.1)ᵀ * M * Rm (pb o s) p.2)‖ / wc (pb o s) p.2 / wc (pa o s) p.1
  have h : √(∑ p ∈ range 16 ×ˢ range 16, f p ^ 2) ≤ size o s M := Real.sqrt_le_iff.2 ⟨norm_nonneg _, by
    --> ⊢ ∑ p ∈ range 16 ×ˢ range 16, f p ^ 2 ≤ size o s M ^ 2
    grw [size, emb_swap, ← emb_half ha, sum_product]
    --> ⊢ ∑ x ∈ range 16, ∑ y ∈ range 16, f (x, y) ^ 2 ≤ ∑ d ∈ range 16, ‖(emb (pb o s) d) (Mᵀ * Rm (pa o s) d)‖ ^ 2 / wc (pa o s) d ^ 2
    refine rle fun a _ => ?_
    --> a : ℕ;  x✝ : a < 16
    --> ⊢ ∑ y ∈ range 16, f (a, y) ^ 2 ≤ ‖(emb (pb o s) a) (Mᵀ * Rm (pa o s) a)‖ ^ 2 / wc (pa o s) a ^ 2
    simp only [f, div_pow]
    --> ⊢ ∑ x ∈ range 16, ‖(emb a x) ((Rm (pa o s) a)ᵀ * M * Rm (pb o s) x)‖ ^ 2 / wc (pb o s) x ^ 2 / wc (pa o s) a ^ 2 ≤ …
    grw [← sum_div, emb_half hb, emb_swap]; /-> ⊢ ‖(emb (pb o s) a) ((Rm (pa o s) a)ᵀ * M)ᵀ‖ ^ 2 / wc (pa o s) a ^ 2 ≤ … -/ simp⟩
  have : 0 ≤ size o s M := norm_nonneg _
  grw [← (h_gains o ho s hs).2.2, add_mul, add_le_add_iff_left, ← h, ← sum_product', ← Real.sum_mul_le_sqrt_mul_sqrt,
    ← sum_fiberwise_of_maps_to (g := fun t => (pa o t, pb o t)) (t := range 16 ×ˢ range 16) (by simpa using fun _ => pa_lt o)]
  --> ⊢ ∑ j ∈ range 16 ×ˢ range 16, ∑ i ∈ range nn with (pa o i, pb o i) = j, gain o i * size o i (carry o s i M) ≤ ∑ i ∈ range 16 ×ˢ range 16, wc (pa o s) i.1 * wc (pb o s) i.2 * onward o s i.1 i.2 * f i
  refine sum_le_sum fun ⟨a, b⟩ hp => ?_
  --> x✝ : ℕ × ℕ;  a b : ℕ;  hp : (a, b) ∈ range 16 ×ˢ range 16
  --> ⊢ ∑ i ∈ range nn with (pa o i, pb o i) = (a, b), gain o i * size o i (carry o s i M) ≤ wc (pa o s) (a, b).1 * wc (pb o s) (a, b).2 * onward o s (a, b).1 (a, b).2 * f (a, b)
  simp only [mem_product, mem_range] at hp
  --> hp : a < 16 ∧ b < 16
  rw [onward_eq, sum_near ho hs fun t => if pa o t = _ ∧ pb o t = _ then flow o s t * gain o t else 0, sum_filter, mul_sum, sum_mul]
  --> ⊢ (∑ a_1 ∈ range nn, if (pa o a_1, pb o a_1) = (a, b) then gain o a_1 * size o a_1 (carry o s a_1 M) else 0) ≤ ∑ i ∈ range nn, … * (↑(feeds o s i) * if pa o i = (a, b).1 ∧ pb o i = (a, b).2 then flow o s i * gain o i else 0) * f (a, b)
  refine rle fun t ht => ?_
  --> t : ℕ;  ht : t < nn
  --> ⊢ (if (pa o t, pb o t) = (a, b) then gain o t * size o t (carry o s t M) else 0) ≤ … * (↑(feeds o s t) * if pa o t = (a, b).1 ∧ pb o t = (a, b).2 then flow o s t * gain o t else 0) * f (a, b)
  have := wc_pos ha hp.1; have := wc_pos hb hp.2; have := fweight_nonneg hs ht; have := fweight_nonneg ht hs
  --> this✝² : 0 < wc (pa o s) a;  this✝¹ : 0 < wc (pb o s) b;  this✝ : 0 ≤ fweight s t
  --> this : 0 ≤ fweight t s
  simp only [Prod.mk.injEq]
  --> ⊢ (if pa o t = a ∧ pb o t = b then gain o t * size o t (carry o s t M) else 0) ≤ wc (pa o s) a * wc (pb o s) b * (↑(feeds o s t) * if pa o t = a ∧ pb o t = b then flow o s t * gain o t else 0) * f (a, b)
  split_ifs with e; swap; /-> e : ¬(pa o t = a ∧ pb o t = b)  ⊢ 0 ≤ wc (pa o s) a * wc (pb o s) b * (↑(feeds o s t) * 0) * f (a, b) -/ · simp
  --> e : pa o t = a ∧ pb o t = b
  --> ⊢ gain o t * size o t (carry o s t M) ≤ wc (pa o s) a * wc (pb o s) b * (↑(feeds o s t) * (flow o s t * gain o t)) * f (a, b)
  rw [size, carry, map_smul, norm_smul, Real.norm_of_nonneg (by rw [flow_eq]; positivity), e.1, e.2]
  --> ⊢ gain o t * (↑(feeds o s t) * flow o s t * ‖(emb a b) ((Rm (pa o s) a)ᵀ * M * Rm (pb o s) b)‖) ≤ …
  apply le_of_eq; unfold f; /-> ⊢ … = … * (‖(emb (a, b).1 (a, b).2) ((Rm (pa o s) (a, b).1)ᵀ * M * Rm (pb o s) (a, b).2)‖ / wc (pb o s) (a, b).2 / wc (pa o s) (a, b).1) -/ field_simp

def fw (k c d : ℕ) : ℝ := weigh k c d * (wc c d)⁻¹
def both (k u v : ℕ) : Mat := wt (fw k) v • vecMulVec (suf u) (suf v)
def Ym (t : ℕ) : Mat := ∑' p : ℕ × ℕ, yes t p.1 p.2 • both (kind t) p.1 p.2
def pull (Y : ℕ → Mat) (s : ℕ) : Mat :=
  delta (ca s + cb s) 0 • single 0 0 1 + ∑ t ∈ range nn, (arc s t * fweight s t) • (Rm (ca s) (ca t) * Y t * (Rm (cb s) (cb t))ᵀ)

lemma hasSum_Ym (ht : t < nn) : HasSum (fun p : ℕ × ℕ => yes t p.1 p.2 • both (kind t) p.1 p.2) (Ym t) :=
  Summable.hasSum <| Pi.summable.2 fun i => Pi.summable.2 fun j => summable_yes (f := fun p => wt (fw _) p.2 * (suf p.1 i * suf p.2 j)) ht fun p => by
    --> ⊢ |wt (fw (kind t)) p.2 * (suf p.1 i * suf p.2 j)| ≤ wt wc p.1 * wt (weigh (kind t)) p.2
    have := wt_wc p.1; have := wt_wc p.2; have := wt_weigh (kind t) p.2
    --> this✝¹ : 0 < wt wc p.1;  this✝ : 0 < wt wc p.2;  this : 0 ≤ wt (weigh (kind t)) p.2
    unfold fw
    --> ⊢ |wt (fun c d => weigh (kind t) c d * (wc c d)⁻¹) p.2 * (suf p.1 i * suf p.2 j)| ≤ wt wc p.1 * wt (weigh (kind t)) p.2
    grw [abs_mul, abs_mul, suf_le, suf_le, wt_mul, wt_inv, abs_of_nonneg (by positivity)]
    --> ⊢ wt (weigh (kind t)) p.2 * (wt wc p.2)⁻¹ * (wt wc p.1 * wt wc p.2) ≤ wt wc p.1 * wt (weigh (kind t)) p.2
    apply le_of_eq; /-> ⊢ wt (weigh (kind t)) p.2 * (wt wc p.2)⁻¹ * (wt wc p.1 * wt wc p.2) = wt wc p.1 * wt (weigh (kind t)) p.2 -/ field_simp

lemma tendsto_Ym (ht : t < nn) : Tendsto (pj · t (both (kind t))) atTop (𝓝 (Ym t)) :=
  (Tendsto.comp (hasSum_Ym ht) tendsto_boxes).congr fun _ => sum_product_right ..

lemma both_zero (k n : ℕ) : (if n = 0 then both k 0 0 else 0) = delta n 0 • single 0 0 1 := by
  simp [both, suf_zero, e0, single_eq_single_vecMulVec_single, delta_eq]

lemma both_succ (hs : s < nn) : pj (n + 1) s (both (kind s)) = pull (fun t => pj n t (both (kind t))) s := by
  obtain ⟨ha, hb, hk, -⟩ := h_nodes s hs
  --> ha : ca s < 16;  hb : cb s < 16;  hk : kind s < 4
  rw [pj_succ hs (fun t u v => fweight s t • (Rm (ca s) (ca t) * both (kind t) u v * (Rm (cb s) (cb t))ᵀ)) fun t u v h1 h2 h3 => ?_, both_zero]
  --> ⊢ (delta (ca s + cb s) 0 • single 0 0 1 + ∑ t ∈ range nn, ↑(arc s t) • pj n t fun u v => fweight s t • (Rm (ca s) (ca t) * both (kind t) u v * (Rm (cb s) (cb t))ᵀ)) = …
  · simp [pull, pj, ps, mul_sum, sum_mul, smul_sum, mul_smul, smul_comm (yes ..) (fweight ..)]
  --> t u v : ℕ;  h1 : kind t = kind s;  h2 : u % 16 = ca t;  h3 : v % 16 = cb t
  --> ⊢ both (kind s) (ca s + 16 * u) (cb s + 16 * v) = fweight s t • (Rm (ca s) (ca t) * both (kind t) u v * (Rm (cb s) (cb t))ᵀ)
  · rw [both, suf_cons ha, suf_cons hb, wt_cons (by simp [fw, h_weigh_end.1 _ hk, h_auto_ends]) hb, h1, h2, h3]
    --> ⊢ (fw (kind s) (cb s) (cb t) * wt (fw (kind s)) v) • vecMulVec (Rm (ca s) (ca t) *ᵥ suf u) (Rm (cb s) (cb t) *ᵥ suf v) = fweight s t • (Rm (ca s) (ca t) * both (kind s) u v * (Rm (cb s) (cb t))ᵀ)
    simp [both, fweight_eq, fw, mul_smul, div_eq_mul_inv, mul_vecMulVec, vecMulVec_mul, vecMul_transpose]

lemma Ym_eq (hs : s < nn) : Ym s = pull Ym s :=
  tendsto_nhds_unique ((tendsto_Ym hs).comp (tendsto_add_atTop_nat 1)) <| .congr (fun _ => (both_succ hs).symm) <|
    .const_add _ <| tendsto_finsetSum _ fun _ ht => (((tendsto_Ym (mem_range.1 ht)).const_mul _).mul_const _).const_smul _

lemma ip_pull (M : Mat) (Y : ℕ → Mat) : ip M (pull Y s) = delta (ca s + cb s) 0 * M 0 0 + ∑ t ∈ range nn, ip (carry 0 s t M) (Y t) := by
  simp [-smul_single, pull, ip_corner, ip_move, carry, feeds_eq, flow_eq, pa_eq, pb_eq]

lemma Ym_le (hs : s < nn) (M : Mat) : |ip M (Ym s)| ≤ gain 0 s * size 0 s M := by
  refine le_of_tendsto' (((ip M).continuous_of_finiteDimensional.tendsto _).comp (tendsto_Ym hs)).abs fun n => ?_
  --> n : ℕ  ⊢ |(⇑(ip M) ∘ fun x => pj x s (both (kind s))) n| ≤ gain 0 s * size 0 s M
  have h (s : ℕ) (M : Mat) : |delta (ca s + cb s) 0 * M 0 0| ≤ own 0 s * size 0 s M := by
    simp only [own_eq, if_true, delta_eq, size, pa_eq, pb_eq, Nat.add_eq_zero_iff]
    --> ⊢ |(if ca s = 0 ∧ cb s = 0 then 1 else 0) * M 0 0| ≤ (if ca s = 0 ∧ cb s = 0 then 1 else 0) * ‖(emb (ca s) (cb s)) M‖
    split_ifs with e; swap; /-> e : ¬(ca s = 0 ∧ cb s = 0)  ⊢ |0 * M 0 0| ≤ 0 * ‖(emb (ca s) (cb s)) M‖ -/ · simp
    --> e : ca s = 0 ∧ cb s = 0  ⊢ |1 * M 0 0| ≤ 1 * ‖(emb (ca s) (cb s)) M‖
    refine abs_le_of_sq_le_sq ?_ (by simp)
    --> ⊢ (1 * M 0 0) ^ 2 ≤ (1 * ‖(emb (ca s) (cb s)) M‖) ^ 2
    grw [one_mul, one_mul, emb_sq, ← single_le_sum (fun i _ => mul_nonneg (nrm_nonneg _ (M i)) (sq_nonneg (gg (ca s) i))) (mem_univ 0)]
    --> ⊢ M 0 0 ^ 2 ≤ nrm (cb s) (M 0) * gg (ca s) ↑0 ^ 2
    simp [e, h_auto_ends, nrm_end]
  induction n generalizing s M with grw [← carry_le two_pos hs, Function.comp]
  | zero =>
    --> ⊢ |(ip M) (pj 0 s (both (kind s)))| ≤ own 0 s * size 0 s M + ∑ t ∈ range nn, gain 0 t * size 0 t (carry 0 s t M)
    rw [pj_zero hs, both_zero, map_smul, ip_corner]
    --> ⊢ |delta (ca s + cb s) 0 • M 0 0| ≤ own 0 s * size 0 s M + ∑ t ∈ range nn, gain 0 t * size 0 t (carry 0 s t M)
    exact le_add_of_le_of_nonneg (h ..) (rnonneg fun t ht => mul_nonneg (h_gains 0 two_pos t ht).1.le (norm_nonneg _))
  | succ n ih =>
    --> ih : ∀ {s : ℕ}, s < nn → ∀ (M : Mat), |(⇑(ip M) ∘ fun x => pj x s (both (kind s))) n| ≤ gain 0 s * size 0 s M
    --> ⊢ |(ip M) (pj (n + 1) s (both (kind s)))| ≤ own 0 s * size 0 s M + ∑ t ∈ range nn, gain 0 t * size 0 t (carry 0 s t M)
    grw [both_succ hs, ip_pull, abs_add_le, abs_sum_le_sum_abs]
    --> ⊢ |delta (ca s + cb s) 0 * M 0 0| + ∑ i ∈ range nn, |(ip (carry 0 s i M)) (pj n i (both (kind i)))| ≤ …
    exact add_le_add (h ..) (rle fun t ht => ih ht _)

def Hm (h : ℕ) : Mat := of fun i j => if i < dim (ha h) then ∑ p ∈ range (hplanes h i), hscale h i p * dg hword (hat h i p) j else 0
def Hk (o t k : ℕ) : Mat := if swapped t = 0 then Hm (hid o t k) else (Hm (hid o t k))ᵀ
def Xm (o t : ℕ) : Mat := coef o t • ∑ k ∈ range (nterm o t), Hk o t k
def XS (o t : ℕ) : Mat := (Sg (pa o t))ᵀ * Xm o t * Sg (pb o t)
def Res (o t : ℕ) : Mat := spring o t • single 0 0 1 - XS o t + ∑ s ∈ range nn, if upper s = o then carry o s t (XS o s) else 0

lemma sd_split (a b : ℕ) : let c := a % 134217728 * (b % 134217728) + 13510798949220352 - 67108864 * (a % 134217728 + b % 134217728)
    sd c + 134217728 * sd (c / 134217728) = sd a * sd b := by
  intro c
  --> c : ℕ  ⊢ sd c + 134217728 * sd (c / 134217728) = sd a * sd b
  have h := abs_le.1 (sd_mul a b)
  --> h : -(67108864 * 67108864) ≤ sd a * sd b ∧ sd a * sd b ≤ 67108864 * 67108864
  have e : (c : ℝ) = sd a * sd b + 9007199321849856 := by
    unfold sd c at *; /-> h : -(67108864 * 67108864) ≤ (↑(a % 134217728) - 67108864) * (↑(b % 134217728) - 67108864) ∧ (↑(a % 134217728) - 67108864) * (↑(b % 134217728) - 67108864) ≤ 67108864 * 67108864  ⊢ ↑(a % 134217728 * (b % 134217728) + 13510798949220352 - 67108864 * (a % 134217728 + b % 134217728)) = (↑(a % 134217728) - 67108864) * (↑(b % 134217728) - 67108864) + 9007199321849856 -/ rw [Nat.cast_sub (Nat.cast_le (α := ℝ).1 _)] <;> push_cast <;> linarith
  clear_value c
  have : c < 134217728 * 134217728 := by rify; /-> ⊢ ↑c < 134217728 * 134217728 -/ linarith
  have := congrArg (Nat.cast (R := ℝ)) (show c % 134217728 + 134217728 * (c / 134217728 % 134217728) = c by omega)
  --> this : ↑(c % 134217728 + 134217728 * (c / 134217728 % 134217728)) = ↑c
  push_cast at this; rw [sd, sd]; /-> this : ↑(c % 134217728) + 134217728 * ↑(c / 134217728 % 134217728) = ↑c  ⊢ ↑(c % 134217728) - 67108864 + 134217728 * (↑(c / 134217728 % 134217728) - 67108864) = sd a * sd b -/ linarith

lemma cross_dg (h g c : ℕ) : cross h g c = ∑ j : Fin D, dg hword h j * dg hword g j * sig c j := by
  let f (e a b : ℕ) := let c := a % 134217728 * (b % 134217728) + 13510798949220352 - 67108864 * (a % 134217728 + b % 134217728)
    sd (if e = 0 then c else c / 134217728)
  let F (z e j : ℕ) := if j < 16 * min (h % 256) (g % 256) then f e (dig hword h j) (dig hword g j) * dg zword z j else 0
  have (z e : ℕ) : triple h g z e = ∑ j : Fin D, F z e j := (triple_eq ..).trans <|
    sum_dbl _ (by omega) (fun j hj => ite_eq_right_iff.2 fun _ => by rw [dg_zero (by omega), mul_zero]) fun j hj => (dbl_cast ..).trans <| by
      --> z e j : ℕ;  hj : j < 8 * min (min (h % 256) (g % 256)) (z % 256)  ⊢ (long)
      simp (disch := omega) only [F, f, dg_pair zword z (j := j), dig, if_pos, if_neg, Nat.mod_mod, show (2 * j + 1) / 2 = j by omega, show 2 * j / 2 = j by omega]
  simp only [cross_eq, this, sig_eq, zvalue_dg, mul_sum, ← sum_add_distrib]
  --> ⊢ ∑ x ∈ range 4, ∑ i, zscale x * (F (zat c 0 0 x) 0 ↑i + 134217728 * F (zat c 0 0 x) 1 ↑i) = ∑ x, ∑ i ∈ range 4, dg hword h ↑x * dg hword g ↑x * (zscale i * dg zword (zat c 0 0 i) ↑x)
  refine sum_comm.trans (sum_congr rfl fun j _ => rcongr fun q _ => ?_)
  --> j : Fin D;  x✝¹ : j ∈ univ;  q : ℕ;  x✝ : q < 4
  --> ⊢ zscale q * (F (zat c 0 0 q) 0 ↑j + 134217728 * F (zat c 0 0 q) 1 ↑j) = dg hword h ↑j * dg hword g ↑j * (zscale q * dg zword (zat c 0 0 q) ↑j)
  have e (h : ℕ) : dg hword h j = sd (dig hword h j) := by rw [sd, Nat.mod_eq_of_lt (by unfold dig; split_ifs <;> omega)]; /-> ⊢ dg hword h ↑j = ↑(dig hword h ↑j) - 67108864 -/ rfl
  unfold F
  --> ⊢ zscale q * ((if ↑j < 16 * min (h % 256) (g % 256) then f 0 (dig hword h ↑j) (dig hword g ↑j) * dg zword (zat c 0 0 q) ↑j else 0) + 134217728 * if ↑j < 16 * min (h % 256) (g % 256) then f 1 (dig hword h ↑j) (dig hword g ↑j) * dg zword (zat c 0 0 q) ↑j else 0) = …
  split_ifs
  --> h✝ : ↑j < 16 * min (h % 256) (g % 256)
  --> ⊢ zscale q * (… + 134217728 * (… * dg zword (zat c 0 0 q) ↑j)) = …
  · rw [e, e, ← sd_split]; simp only [f, if_true, one_ne_zero, if_false]; ring
  --> h✝ : ¬↑j < 16 * min (h % 256) (g % 256)
  --> ⊢ zscale q * (0 + 134217728 * 0) = dg hword h ↑j * dg hword g ↑j * (zscale q * dg zword (zat c 0 0 q) ↑j)
  · rw [show dg hword h j * dg hword g j = 0 from mul_eq_zero.2 (Or.imp dg_zero dg_zero (by omega))]; /-> ⊢ zscale q * (0 + 134217728 * 0) = 0 * (zscale q * dg zword (zat c 0 0 q) ↑j) -/ simp

lemma sum_dim (ha : a < 16) (f : ℕ → ℝ) : ∑ i ∈ range (dim a), f i = ∑ i : Fin D, if i < dim a then f i else 0 := by
  rw [← sum_range fun i => if i < dim a then f i else 0, rcut, min_eq_right (by have := h_turns a ha; rw [D_def]; /-> this : turn a < 16 ∧ turn (turn a) = a ∧ dim (turn a) = dim a ∧ dim a ≤ 16 * nchunk ∧ nchunk < 256  ⊢ dim a ≤ 4080 -/ omega)]

lemma recall_ip {h g : ℕ} (hh : ha h < 16) (hg : dim (ha g) = dim (ha h)) (e : ℕ) : looked h g e = ip (Hm h) (Sg (max (ha h) e) * Hm g * Sg (max (hb h) e)) := by
  rw [show looked h g e = hprod h g e by simp +contextual [looked_eq, hprods_eq], hprod_eq, sum_dim hh, ip_apply]
  --> ⊢ (∑ i, if ↑i < dim (ha h) then sig (max (ha h) e) ↑i * ∑ p ∈ range (hplanes h ↑i), ∑ q ∈ range (hplanes g ↑i), hscale h (↑i) p * hscale g (↑i) q * cross (hat h (↑i) p) (hat g (↑i) q) (max (hb h) e) else 0) = ∑ i, ∑ j, Hm h i j * … i j
  refine sum_congr rfl fun i _ => ?_
  --> i : Fin D;  x✝ : i ∈ univ  ⊢ (if ↑i < dim (ha h) then … else 0) = …
  simp only [Sg, mul_diagonal, diagonal_mul, Hm, of_apply]
  --> ⊢ … = ∑ j, (if ↑i < dim (ha h) then ∑ p ∈ range (hplanes h ↑i), hscale h (↑i) p * dg hword (hat h (↑i) p) ↑j else 0) * ((sig (max (ha h) e) ↑i * if ↑i < dim (ha g) then ∑ p ∈ range (hplanes g ↑i), hscale g (↑i) p * dg hword (hat g (↑i) p) ↑j else 0) * sig (max (hb h) e) ↑j)
  by_cases hi : i < dim (ha h); swap; /-> hi : ¬↑i < dim (ha h) -/ · simp [hi]
  --> hi : ↑i < dim (ha h)
  simp only [hi, hg, if_true, cross_dg, mul_sum, sum_mul, sum_comm (s := univ)]
  rw [sum_comm]; congr! 3; /-> a✝² : x✝² ∈ range (hplanes g ↑i);  a✝¹ : x✝¹ ∈ range (hplanes h ↑i);  a✝ : x✝ ∈ univ  ⊢ sig (max (ha h) e) ↑i * (hscale h (↑i) x✝¹ * hscale g (↑i) x✝² * (dg hword (hat h (↑i) x✝¹) ↑x✝ * dg hword (hat g (↑i) x✝²) ↑x✝ * sig (max (hb h) e) ↑x✝)) = hscale h (↑i) x✝¹ * dg hword (hat h (↑i) x✝¹) ↑x✝ * (sig (max (ha h) e) ↑i * (hscale g (↑i) x✝² * dg hword (hat g (↑i) x✝²) ↑x✝) * sig (max (hb h) e) ↑x✝) -/ ring

lemma Sg_side (ht : t < nn) (o : ℕ) : Sg (pa o t) = Sg (ca t) ∧ Sg (pb o t) = Sg (cb t) := by
  rw [pa_eq, pb_eq]; /-> ⊢ Sg (if o = 0 then ca t else turn (ca t)) = Sg (ca t) ∧ Sg (if o = 0 then cb t else turn (cb t)) = Sg (cb t) -/ split_ifs <;> simp [Sg, sig_facts, h_nodes t ht]

lemma Sg_symm (c : ℕ) : (Sg c)ᵀ = Sg c := diagonal_transpose _

lemma ip_swap (A B : Mat) : ip Aᵀ B = ip A Bᵀ := by rw [ip_apply, sum_comm]; /-> ⊢ ∑ y, ∑ x, Aᵀ x y * B x y = (ip A) Bᵀ -/ rfl

lemma recall_hint (ht : t < nn) {k : ℕ} (hk : k < nterm 0 t) :
    looked (hid 0 t k) (hid 0 t k) 16 = ip (Hk 0 t k) (Hk 0 t k) ∧ ∀ l < nterm 1 t, looked (hid 0 t k) (hid 1 t l) 0 = ip (Hk 0 t k) (Sg (ca t) * Hk 1 t l * Sg (cb t)) := by
  have h := h_hints 0 two_pos t ht k hk
  --> h : if swapped t = 0 then ha (hid 0 t k) = pa 0 t ∧ hb (hid 0 t k) = pb 0 t else ha (hid 0 t k) = pb 0 t ∧ hb (hid 0 t k) = pa 0 t
  have h' := h_hints 1 one_lt_two t ht
  --> h' : ∀ k < nterm 1 t, if swapped t = 0 then ha (hid 1 t k) = pa 1 t ∧ hb (hid 1 t k) = pb 1 t else ha (hid 1 t k) = pb 1 t ∧ hb (hid 1 t k) = pa 1 t
  obtain ⟨h1, h2⟩ := pa_lt 0 ht
  --> h1 : pa 0 t < 16;  h2 : pb 0 t < 16
  have e : dim (pa 1 t) = dim (pa 0 t) ∧ dim (pb 1 t) = dim (pb 0 t) := by simp [pa_eq, pb_eq, h_turns, h_nodes t ht]
  have : Sg 16 = 1 := by simp [Sg, sig_facts h1]
  unfold Hk
  --> ⊢ looked (hid 0 t k) (hid 0 t k) 16 = (ip (if swapped t = 0 then Hm (hid 0 t k) else (Hm (hid 0 t k))ᵀ)) (if swapped t = 0 then Hm (hid 0 t k) else (Hm (hid 0 t k))ᵀ) ∧ ∀ l < nterm 1 t, looked (hid 0 t k) (hid 1 t l) 0 = (ip (if swapped t = 0 then Hm (hid 0 t k) else (Hm (hid 0 t k))ᵀ)) ((Sg (ca t) * if swapped t = 0 then Hm (hid 1 t l) else (Hm (hid 1 t l))ᵀ) * Sg (cb t))
  split_ifs at h h' ⊢ <;> simp +contextual [recall_ip, h, h', e, h1, h2, h1.le, h2.le, this, Sg_side ht, ip_swap, Sg_symm, mul_assoc]

lemma own_le (ht : t < nn) (M : Mat) : |upper t * ip (Xm 0 t) M| ≤ own 1 t * size 1 t M := by
  obtain e | e := h_uppers t ht; swap; /-> e : upper t = 0 ∧ (nterm 0 t = 0 ∨ ca t + cb t ≠ 0) ∧ ∀ s < nn, upper s * arc s t = 0 -/ · simp [own_eq, e]
  --> e : upper t = 1
  simp only [own_eq, e, one_ne_zero, if_false, Nat.cast_one, one_mul, Xm, LinearMap.smul_apply, LinearMap.sum_apply, map_smul, map_sum, smul_eq_mul, abs_mul]
  --> ⊢ |coef 0 t| * |∑ d ∈ range (nterm 0 t), (ip (Hk 0 t d)) M| ≤ (|coef 0 t| * ∑ k ∈ range (nterm 0 t), √(looked (hid 0 t k) (hid 0 t k) 16)) / 0.36 * size 1 t M
  grw [abs_sum_le_sum_abs, div_mul_eq_mul_div, mul_div_assoc, mul_assoc, sum_mul]
  --> ⊢ |coef 0 t| * ∑ i ∈ range (nterm 0 t), |(ip (Hk 0 t i)) M| ≤ |coef 0 t| * ∑ i ∈ range (nterm 0 t), √(looked (hid 0 t i) (hid 0 t i) 16) * (size 1 t M / 0.36)
  gcongr with k hk
  --> k : ℕ;  hk : k ∈ range (nterm 0 t)
  --> ⊢ |(ip (Hk 0 t k)) M| ≤ √(looked (hid 0 t k) (hid 0 t k) 16) * (size 1 t M / 0.36)
  grw [(recall_hint ht (mem_range.1 hk)).1, size, ← Real.sqrt_le_iff.2 ⟨by positivity, (emb_le (pa_lt 1 ht).1 (pa_lt 1 ht).2 M).2⟩]
  --> ⊢ |(ip (Hk 0 t k)) M| ≤ √((ip (Hk 0 t k)) (Hk 0 t k)) * √((ip M) M)
  simp only [ip_apply, ← sum_product', ← sq]
  --> ⊢ |∑ x ∈ univ ×ˢ univ, Hk 0 t k x.1 x.2 * M x.1 x.2| ≤ √(∑ x ∈ univ ×ˢ univ, Hk 0 t k x.1 x.2 ^ 2) * √(∑ x ∈ univ ×ˢ univ, M x.1 x.2 ^ 2)
  rw [← Real.sqrt_mul (by positivity)]
  --> ⊢ … ≤ √(… * ∑ x ∈ univ ×ˢ univ, M x.1 x.2 ^ 2)
  exact Real.abs_le_sqrt (sum_mul_sq_le_sq_mul_sq ..)

lemma form_le : |Ym (start 3) 0 0 - Ym (start 2) 0 0 - estimate| ≤ ∑ o ∈ range 2, ∑ t ∈ range nn, gain o t * size o t (Res o t) := by
  let δ (t : ℕ) : Mat := (upper t : ℝ) • (Sg (ca t) * Ym t * (Sg (cb t))ᵀ - XS 1 t)
  have e0 : Ym (start 3) 0 0 - Ym (start 2) 0 0 - estimate = ∑ t ∈ range nn, ip (Res 0 t) (Ym t) + ∑ t ∈ range nn, upper t * ip (Xm 0 t) (δ t) := by
    have : Ym (start 3) 0 0 - Ym (start 2) 0 0 = ∑ t ∈ range nn, spring 0 t * Ym t 0 0 := by simp [spring_eq, delta_eq, sub_mul, start_lt]
    rw [rcongr fun t _ => ip_comm _ (Ym t)]
    --> ⊢ … = ∑ i ∈ range nn, (ip (Ym i)) (Res 0 i) + …
    simp only [Res, map_add, map_sub, map_smul, map_sum, ip_corner, sum_add_distrib]
    --> ⊢ … = ∑ x ∈ range nn, (spring 0 x • Ym x 0 0 - (ip (Ym x)) (XS 0 x)) + ∑ x ∈ range nn, ∑ x_1 ∈ range nn, (ip (Ym x)) (if upper x_1 = 0 then carry 0 x_1 x (XS 0 x_1) else 0) + …
    rw [this, estimate_eq, sum_comm, ← sum_sub_distrib, ← sum_add_distrib, ← sum_add_distrib]
    --> ⊢ ∑ x ∈ range nn, (spring 0 x * Ym x 0 0 - if upper x = 0 then 0 else coef 0 x * coef 1 x * ∑ k ∈ range (nterm 0 x), ∑ l ∈ range (nterm 1 x), looked (hid 0 x k) (hid 1 x l) 0) = ∑ x ∈ range nn, (spring 0 x • Ym x 0 0 - (ip (Ym x)) (XS 0 x) + ∑ x_1 ∈ range nn, (ip (Ym x_1)) (if upper x = 0 then carry 0 x x_1 (XS 0 x) else 0) + ↑(upper x) * (ip (Xm 0 x)) (δ x))
    refine rcongr fun t ht => ?_
    --> t : ℕ;  ht : t < nn
    --> ⊢ (spring 0 t * Ym t 0 0 - if upper t = 0 then 0 else coef 0 t * coef 1 t * ∑ k ∈ range (nterm 0 t), ∑ l ∈ range (nterm 1 t), looked (hid 0 t k) (hid 1 t l) 0) = spring 0 t • Ym t 0 0 - (ip (Ym t)) (XS 0 t) + ∑ x ∈ range nn, (ip (Ym x)) (if upper t = 0 then carry 0 t x (XS 0 t) else 0) + ↑(upper t) * (ip (Xm 0 t)) (δ t)
    obtain e | ⟨e, h, -⟩ := h_uppers t ht
    --> e : upper t = 1
    · rw [rcongr fun k hk => rcongr fun l hl => (recall_hint ht hk).2 l hl]
      --> ⊢ (spring 0 t * Ym t 0 0 - if upper t = 0 then 0 else coef 0 t * coef 1 t * ∑ i ∈ range (nterm 0 t), ∑ i_1 ∈ range (nterm 1 t), (ip (Hk 0 t i)) (Sg (ca t) * Hk 1 t i_1 * Sg (cb t))) = …
      simp [e, δ, ip_move, XS, Sg_side ht, ip_comm (Ym _)]
      --> ⊢ … = (ip (Xm 0 t)) ((Sg (ca t))ᵀ * Xm 1 t * Sg (cb t))
      simp [Xm, Sg_symm, mul_sum, sum_mul]
      --> ⊢ ∑ x ∈ range (nterm 0 t), ∑ i ∈ range (nterm 1 t), coef 0 t * coef 1 t * (ip (Hk 0 t x)) (Sg (ca t) * Hk 1 t i * Sg (cb t)) = ∑ x ∈ range (nterm 1 t), ∑ i ∈ range (nterm 0 t), coef 1 t * (coef 0 t * (ip (Hk 0 t i)) (Sg (ca t) * Hk 1 t x * Sg (cb t)))
      rw [sum_comm]; congr! 2; /-> a✝¹ : x✝¹ ∈ range (nterm 1 t);  a✝ : x✝ ∈ range (nterm 0 t)  ⊢ coef 0 t * coef 1 t * (ip (Hk 0 t x✝)) (Sg (ca t) * Hk 1 t x✝¹ * Sg (cb t)) = coef 1 t * (coef 0 t * (ip (Hk 0 t x✝)) (Sg (ca t) * Hk 1 t x✝¹ * Sg (cb t))) -/ ring
    --> e : upper t = 0;  h : nterm 0 t = 0 ∨ ca t + cb t ≠ 0
    · rw [ip_comm, Ym_eq ht, ip_pull, show delta (ca t + cb t) 0 * XS 0 t 0 0 = 0 by obtain h | h := h <;> simp [-Nat.add_eq_zero_iff, XS, Xm, delta_eq, h]]
      --> ⊢ (spring 0 t * pull Ym t 0 0 - …) = spring 0 t • pull Ym t 0 0 - (0 + ∑ t_1 ∈ range nn, (ip (carry 0 t t_1 (XS 0 t))) (Ym t_1)) + … + ↑(upper t) * (ip (Xm 0 t)) (δ t)
      simp [e, ip_comm (Ym _)]
  have e1 (t : ℕ) (ht : t < nn) : size 1 t (δ t) ≤ size 1 t (Res 1 t) + ∑ s ∈ range nn, size 1 t (carry 1 s t (δ s)) := by
    unfold size
    --> ⊢ ‖(emb (pa 1 t) (pb 1 t)) (δ t)‖ ≤ ‖(emb (pa 1 t) (pb 1 t)) (Res 1 t)‖ + ∑ s ∈ range nn, ‖(emb (pa 1 t) (pb 1 t)) (carry 1 s t (δ s))‖
    obtain e | e := h_uppers t ht; swap; · simp only [δ, e, Nat.cast_zero, zero_smul, map_zero, norm_zero]; /-> e : upper t = 0 ∧ (nterm 0 t = 0 ∨ ca t + cb t ≠ 0) ∧ ∀ s < nn, upper s * arc s t = 0  ⊢ 0 ≤ ‖(emb (pa 1 t) (pb 1 t)) (Res 1 t)‖ + ∑ x ∈ range nn, ‖(emb (pa 1 t) (pb 1 t)) (carry 1 x t (↑(upper x) • (Sg (ca x) * Ym x * (Sg (cb x))ᵀ - XS 1 x)))‖ -/ positivity
    --> e : upper t = 1
    grw [← norm_sum_le, ← norm_add_le, ← map_sum, ← map_add, Res, add_assoc, ← sum_add_distrib, sub_add_eq_add_sub]
    --> ⊢ ‖(emb (pa 1 t) (pb 1 t)) (δ t)‖ ≤ ‖(emb (pa 1 t) (pb 1 t)) (spring 1 t • single 0 0 1 + ∑ x ∈ range nn, ((if upper x = 1 then carry 1 x t (XS 1 x) else 0) + carry 1 x t (δ x)) - XS 1 t)‖
    apply le_of_eq; congr 2
    --> ⊢ δ t = … - XS 1 t
    simp only [δ, e, Nat.cast_one, one_smul, Ym_eq ht, pull, mul_add, add_mul, mul_sum, sum_mul]
    --> ⊢ Sg (ca t) * delta (ca t + cb t) 0 • single 0 0 1 * (Sg (cb t))ᵀ + ∑ i ∈ range nn, Sg (ca t) * (↑(arc t i) * fweight t i) • (Rm (ca t) (ca i) * Ym i * (Rm (cb t) (cb i))ᵀ) * (Sg (cb t))ᵀ - XS 1 t = spring 1 t • single 0 0 1 + ∑ x ∈ range nn, (… + carry 1 x t (↑(upper x) • (Sg (ca x) * Ym x * (Sg (cb x))ᵀ - XS 1 x))) - XS 1 t
    congr 2
    --> ⊢ Sg (ca t) * delta (ca t + cb t) 0 • single 0 0 1 * (Sg (cb t))ᵀ = spring 1 t • single 0 0 1
    · simp only [spring_eq, delta_eq, e, one_ne_zero, if_false, Nat.add_eq_zero_iff]
      --> ⊢ Sg (ca t) * (if ca t = 0 ∧ cb t = 0 then 1 else 0) • single 0 0 1 * (Sg (cb t))ᵀ = (↑1 * if ca t = 0 ∧ cb t = 0 then 1 else 0) • single 0 0 1
      split_ifs with h; swap; /-> h : ¬(ca t = 0 ∧ cb t = 0)  ⊢ Sg (ca t) * 0 • single 0 0 1 * (Sg (cb t))ᵀ = (↑1 * 0) • single 0 0 1 -/ · simp
      --> h : ca t = 0 ∧ cb t = 0  ⊢ Sg (ca t) * 1 • single 0 0 1 * (Sg (cb t))ᵀ = (↑1 * 1) • single 0 0 1
      ext i j; simp [Sg, h, Matrix.single_apply]; split_ifs with h; swap; /-> i j : Fin D;  h : ¬(0 = i ∧ 0 = j)  ⊢ 0 = 0 -/ · rfl
      --> i j : Fin D;  h : 0 = i ∧ 0 = j  ⊢ sig 0 ↑i * sig 0 ↑j = 1
      simp [← h.1, ← h.2, h_auto_ends]
    --> ⊢ ∑ i ∈ range nn, Sg (ca t) * (↑(arc t i) * fweight t i) • (Rm (ca t) (ca i) * Ym i * (Rm (cb t) (cb i))ᵀ) * (Sg (cb t))ᵀ = ∑ x ∈ range nn, ((if upper x = 1 then carry 1 x t (XS 1 x) else 0) + carry 1 x t (↑(upper x) • (Sg (ca x) * Ym x * (Sg (cb x))ᵀ - XS 1 x)))
    refine rcongr fun s hs => ?_
    --> s : ℕ;  hs : s < nn
    --> ⊢ Sg (ca t) * (↑(arc t s) * fweight t s) • (Rm (ca t) (ca s) * Ym s * (Rm (cb t) (cb s))ᵀ) * (Sg (cb t))ᵀ = (if upper s = 1 then carry 1 s t (XS 1 s) else 0) + carry 1 s t (↑(upper s) • (Sg (ca s) * Ym s * (Sg (cb s))ᵀ - XS 1 s))
    obtain h | h := h_uppers s hs; swap; /-> h : upper s = 0 ∧ (nterm 0 s = 0 ∨ ca s + cb s ≠ 0) ∧ ∀ s_1 < nn, upper s_1 * arc s_1 s = 0 -/ · simp [h.1, carry, show arc t s = 0 by simpa [e] using h.2.2 t ht]
    --> h : upper s = 1
    have key {c d : ℕ} (hc : c < 16) (hd : d < 16) : (Rm (turn d) (turn c))ᵀ * Sg d = Sg c * Rm c d := by
      rw [← transpose_inj, Sg_Rm hc hd, ← Zm_turn hc hd, ← Sg_Rm (h_turns d hd).1 (h_turns c hc).1]; /-> ⊢ ((Rm (turn d) (turn c))ᵀ * Sg d)ᵀ = Sg (turn d) * Rm (turn d) (turn c) -/ simp [Sg, sig_facts hd]
    have k1 := key (h_nodes t ht).1 (h_nodes s hs).1
    --> k1 : (Rm (turn (ca s)) (turn (ca t)))ᵀ * Sg (ca s) = Sg (ca t) * Rm (ca t) (ca s)
    have k2 := congrArg transpose (key (h_nodes t ht).2.1 (h_nodes s hs).2.1)
    --> k2 : ((Rm (turn (cb s)) (turn (cb t)))ᵀ * Sg (cb s))ᵀ = (Sg (cb t) * Rm (cb t) (cb s))ᵀ
    simpa [h, e, carry, feeds_eq, flow_eq, pa_eq, pb_eq, mul_sub, sub_mul, smul_sub, mul_assoc] using congr((arc t s * fweight t s) • ($k1.symm * Ym s * $k2.symm))
  have h1 := rle fun t ht => mul_le_mul_of_nonneg_left (e1 t ht) (h_gains 1 one_lt_two t ht).1.le
  --> h1 : ∑ i ∈ range nn, gain 1 i * size 1 i (δ i) ≤ ∑ i ∈ range nn, gain 1 i * (size 1 i (Res 1 i) + ∑ s ∈ range nn, size 1 i (carry 1 s i (δ s)))
  have h2 := rle fun s hs => carry_le one_lt_two hs (δ s)
  --> h2 : ∑ i ∈ range nn, (own 1 i * size 1 i (δ i) + ∑ t ∈ range nn, gain 1 t * size 1 t (carry 1 i t (δ i))) ≤ ∑ i ∈ range nn, gain 1 i * size 1 i (δ i)
  simp only [mul_add, mul_sum, sum_add_distrib] at h1 h2
  --> h1 : … ≤ ∑ x ∈ range nn, gain 1 x * size 1 x (Res 1 x) + ∑ x ∈ range nn, ∑ i ∈ range nn, gain 1 x * size 1 x (carry 1 i x (δ i))
  --> h2 : ∑ x ∈ range nn, own 1 x * size 1 x (δ x) + ∑ x ∈ range nn, ∑ t ∈ range nn, gain 1 t * size 1 t (carry 1 x t (δ x)) ≤ …
  rw [sum_comm] at h2
  --> h2 : … + ∑ y ∈ range nn, ∑ x ∈ range nn, gain 1 y * size 1 y (carry 1 x y (δ x)) ≤ …
  grw [e0, abs_add_le, abs_sum_le_sum_abs, abs_sum_le_sum_abs, rle fun t ht => Ym_le ht _, rle fun t ht => own_le ht _, sum_range_succ, sum_range_one]
  --> ⊢ ∑ i ∈ range nn, gain 0 i * size 0 i (Res 0 i) + ∑ i ∈ range nn, own 1 i * size 1 i (δ i) ≤ ∑ t ∈ range nn, gain 0 t * size 0 t (Res 0 t) + ∑ t ∈ range nn, gain 1 t * size 1 t (Res 1 t)
  linarith

variable [Odds]

lemma residue_Res [Probe] [Resid] (h : probed = 0) (hr : nvec = 2) (ho : o < 2) (ht : t < nn) : residue o t = nz 0 ᵥ* Res o t ⬝ᵥ nz 1 := by
  have k1 {g r a b : ℕ} (h1 : ha g < 16) (h2 : hb g < 16) (h3 : r < 2) (h4 : a < 7) (h5 : b < 7) :
      known g r a b = Zk (ha g) a *ᵥ nz r ⬝ᵥ Hm g *ᵥ Zk (hb g) b *ᵥ nz (1 - r) := by
    have (i : ℕ) : hside g r b i = hdot g r b i := by simp +contextual [hside_eq, hdots_eq, Nat.div_add_mod]
    rw [show known g r a b = atom g r a b by simp +contextual [known_eq, atoms_eq], atom_eq, sum_dim h1]
    --> ⊢ (∑ i, if ↑i < dim (ha g) then probe r (ha g) a ↑i * hside g r b ↑i else 0) = …
    refine sum_congr rfl fun i _ => ?_
    --> i : Fin D;  x✝ : i ∈ univ
    --> ⊢ (if ↑i < dim (ha g) then … else 0) = (Zk (ha g) a *ᵥ nz r) i * (Hm g *ᵥ Zk (hb g) b *ᵥ nz (1 - r)) i
    simp only [this, hdot_eq, hline_eq, line_eq h (r := 1 - r) (by omega) h2 h5 hword (hraw_eq _), probe_eq' h (hr ▸ h3) h1 h4]
    --> ⊢ (if ↑i < dim (ha g) then (Zk (ha g) a *ᵥ nz r) i * ∑ x ∈ range (hplanes g ↑i), hscale g (↑i) x * (fun j => dg hword (hat g (↑i) x) ↑j) ⬝ᵥ Zk (hb g) b *ᵥ nz (1 - r) else 0) = …
    rw [mulVec.eq_1 (Hm g)]
    --> ⊢ … = (Zk (ha g) a *ᵥ nz r) i * (fun j => Hm g i j) ⬝ᵥ Zk (hb g) b *ᵥ nz (1 - r)
    split_ifs with e <;> simp [Hm, dotProduct, e, mul_sum, sum_mul, sum_comm (s := univ), mul_assoc]
  have k2 {s a b : ℕ} (hs : s < nn) (h4 : a < 7) (h5 : b < 7) : combine o s a b = nz 0 ᵥ* ((Zk (pa o s) a)ᵀ * Xm o s * Zk (pb o s) b) ⬝ᵥ nz 1 := by
    simp only [combine_eq, ← vecMul_vecMul, vecMul_transpose, Xm, vecMul_smul, vecMul_sum, smul_vecMul, sum_vecMul, smul_dotProduct, sum_dotProduct, smul_eq_mul]
    --> ⊢ (coef o s * ∑ k ∈ range (nterm o s), if swapped s = 0 then known (hid o s k) 0 a b else known (hid o s k) 1 b a) = coef o s * ∑ i ∈ range (nterm o s), (Zk (pa o s) a *ᵥ nz 0) ᵥ* Hk o s i ᵥ* Zk (pb o s) b ⬝ᵥ nz 1
    refine congrArg _ (rcongr fun k hk => ?_)
    --> k : ℕ;  hk : k < nterm o s
    --> ⊢ (if swapped s = 0 then known (hid o s k) 0 a b else known (hid o s k) 1 b a) = (Zk (pa o s) a *ᵥ nz 0) ᵥ* Hk o s k ᵥ* Zk (pb o s) b ⬝ᵥ nz 1
    have e := h_hints o ho s hs k hk
    --> e : if swapped s = 0 then ha (hid o s k) = pa o s ∧ hb (hid o s k) = pb o s else ha (hid o s k) = pb o s ∧ hb (hid o s k) = pa o s
    unfold Hk
    --> ⊢ … = ((Zk (pa o s) a *ᵥ nz 0) ᵥ* if swapped s = 0 then Hm (hid o s k) else (Hm (hid o s k))ᵀ) ᵥ* Zk (pb o s) b ⬝ᵥ nz 1
    split_ifs at e ⊢ <;> simp [-mulVec_mulVec, -vecMul_vecMul, k1, e, pa_lt o hs, h4, h5, ← dotProduct_mulVec, vecMul_transpose]
    --> h✝ : ¬swapped s = 0;  e : ha (hid o s k) = pb o s ∧ hb (hid o s k) = pa o s
    --> ⊢ Zk (pb o s) b *ᵥ nz 1 ⬝ᵥ Hm (hid o s k) *ᵥ Zk (pa o s) a *ᵥ nz 0 = Hm (hid o s k) *ᵥ Zk (pa o s) a *ᵥ nz 0 ⬝ᵥ Zk (pb o s) b *ᵥ nz 1
    exact dotProduct_comm ..
  rw [residue_eq, sum_near (by omega) ht fun s => if upper s = o ∧ _ then flow o s t * combine o s (slot (pa o s) _) (slot (pb o s) _) else 0, k2 ht (by simp) (by simp)]
  --> ⊢ (spring o t * signed (noise 0 0) centre * signed (noise 1 0) centre - nz 0 ᵥ* ((Zk (pa o t) 0)ᵀ * Xm o t * Zk (pb o t) 0) ⬝ᵥ nz 1 + ∑ t_1 ∈ range nn, ↑(feeds (1 - o) t t_1) * if upper t_1 = o ∧ o ≤ upper t then flow o t_1 t * combine o t_1 (slot (pa o t_1) (pa o t)) (slot (pb o t_1) (pb o t)) else 0) = nz 0 ᵥ* Res o t ⬝ᵥ nz 1
  simp only [Res, vecMul_add, vecMul_sub, vecMul_sum, add_dotProduct, sub_dotProduct, sum_dotProduct]
  --> ⊢ … = nz 0 ᵥ* (spring o t • single 0 0 1) ⬝ᵥ nz 1 - nz 0 ᵥ* XS o t ⬝ᵥ nz 1 + ∑ i ∈ range nn, (nz 0 ᵥ* if upper i = o then carry o i t (XS o i) else 0) ⬝ᵥ nz 1
  refine congr($(?_) - _ + $(rcongr fun s hs => ?_))
  --> ⊢ spring o t * signed (noise 0 0) centre * signed (noise 1 0) centre = nz 0 ᵥ* (spring o t • single 0 0 1) ⬝ᵥ nz 1
  · simp [vecMul, dotProduct, Matrix.single_apply, ite_and, nz, signed_sub, mul_comm (spring ..)]
  --> s : ℕ;  hs : s < nn
  --> ⊢ (↑(feeds (1 - o) t s) * if upper s = o ∧ o ≤ upper t then flow o s t * combine o s (slot (pa o s) (pa o t)) (slot (pb o s) (pb o t)) else 0) = (nz 0 ᵥ* if upper s = o then carry o s t (XS o s) else 0) ⬝ᵥ nz 1
  obtain ⟨a1, b1, -⟩ := h_nodes s hs
  --> a1 : ca s < 16;  b1 : cb s < 16
  obtain ⟨a2, b2, -⟩ := h_nodes t ht
  --> a2 : ca t < 16;  b2 : cb t < 16
  rw [show feeds (1 - o) t s = feeds o s t by simp only [feeds_eq]; clear * - ho; /-> ⊢ (if 1 - o = 0 then arc t s else arc s t) = if o = 0 then arc s t else arc t s -/ grind]
  --> ⊢ (↑(feeds o s t) * …) = …
  by_cases e : feeds o s t = 0; /-> e : feeds o s t = 0 -/ · simp [carry, e]
  --> e : ¬feeds o s t = 0
  by_cases u : upper s = o; swap; /-> u : ¬upper s = o -/ · simp [u]
  --> u : upper s = o
  by_cases v : o ≤ upper t; swap; /-> v : ¬o ≤ upper t -/ · simp [carry, flow_eq, show o = 1 ∧ upper t = 0 by omega]
  --> v : o ≤ upper t
  have : edge (pa o s) (pa o t) = 1 ∧ edge (pb o s) (pb o t) = 1 := by
    simp only [pa_eq, pb_eq, feeds_eq] at e ⊢
    --> e : ¬(if o = 0 then arc s t else arc t s) = 0
    --> ⊢ edge (if o = 0 then ca s else turn (ca s)) (if o = 0 then ca t else turn (ca t)) = 1 ∧ edge (if o = 0 then cb s else turn (cb s)) (if o = 0 then cb t else turn (cb t)) = 1
    split_ifs at e ⊢
    --> h✝ : o = 0;  e : ¬arc s t = 0  ⊢ edge (ca s) (ca t) = 1 ∧ edge (cb s) (cb t) = 1
    exacts [by simp [(arc_cases hs ht).resolve_left e], by simp [(arc_cases ht hs).resolve_left e, h_slots, a1, a2, b1, b2]]
  rw [k2 hs (by simp [h_slots, pa_lt, hs, ht]) (by simp [h_slots, pa_lt, hs, ht]), carry, XS, ← mul_assoc _ _ (Sg _), mul_assoc _ (Sg _), ← mul_assoc _ _ (Xm o s),
    ← transpose_mul, Sg_Rm (pa_lt o hs).1 (pa_lt o ht).1, Sg_Rm (pa_lt o hs).2 (pa_lt o ht).2]
  --> ⊢ (↑(feeds o s t) * if upper s = o ∧ o ≤ upper t then flow o s t * nz 0 ᵥ* ((Zk (pa o s) (slot (pa o s) (pa o t)))ᵀ * Xm o s * Zk (pb o s) (slot (pb o s) (pb o t))) ⬝ᵥ nz 1 else 0) = (nz 0 ᵥ* if upper s = o then (↑(feeds o s t) * flow o s t) • ((Zm (pa o s) (pa o t))ᵀ * Xm o s * Zm (pb o s) (pb o t)) else 0) ⬝ᵥ nz 1
  simp [u, v, Zm, this, vecMul_smul, mul_assoc]

def Tests (T : Coins → ℝ) : Prop := ∀ C, ∃ (_ : Probe) (_ : Resid), T C = fverdict ∧ nvec = 2 ∧ centre = 8 * flips 11 ∧ noise 0 = C 11 0 ∧ noise 1 = C 12 0

theorem Tests.close {T : Coins → ℝ} (hT : Tests T) {L : ℝ} (hp : Likely 11 T L) : |Ym (start 3) 0 0 - Ym (start 2) 0 0 - estimate| ≤ √(L * target 11) := by
  let tot (f : Mat → ℝ) := ∑ p ∈ range 2 ×ˢ range nn, fshare p.1 p.2 * gain p.1 p.2 ^ 2 * f (Res p.1 p.2)
  have pos (p : ℕ × ℕ) (h : p ∈ range 2 ×ˢ range nn) : 0 < fshare p.1 p.2 := by simp at h; /-> h : p.1 ≤ 1 ∧ p.2 < nn -/ simp [h_gains, h]
  obtain ⟨-, c0, b0, -, t0, -⟩ := h_stages 11 (by simp)
  --> c0 : 0 < cap 11;  b0 : 0 < boost 11;  t0 : 0 < target 11
  have f0 := flips_pos (g := 11) (by simp)
  --> f0 : 0 < ↑(flips 11)
  have spr {g : ℕ} (hg : g < 14) {q : Mat → (ℕ → ℕ) → ℝ} {f : Mat → ℝ} (h : ∀ M, Spr g (q M) (4 * flips 11 * f M)) :
      Spr g (fun c => (4 * flips 11 : ℝ)⁻¹ * tot (q · c)) (tot f) :=
    ((Spread.sum (h_stages g hg).2.1 (range 2 ×ˢ range nn) fun p hp => (h (Res p.1 p.2)).smul (mul_nonneg (pos p hp).le (sq_nonneg (gain p.1 p.2)))).smul (c := (4 * flips 11 : ℝ)⁻¹) (by positivity)).mono (fun _ => le_rfl) <| by
      --> g : ℕ;  hg : g < 14;  q : Mat → (ℕ → ℕ) → ℝ;  f : Mat → ℝ
      --> h : ∀ (M : Mat), Spr g (q M) (4 * ↑(flips 11) * f M)
      --> ⊢ (4 * ↑(flips 11))⁻¹ * ∑ i ∈ range 2 ×ˢ range nn, fshare i.1 i.2 * gain i.1 i.2 ^ 2 * (4 * ↑(flips 11) * f (Res i.1 i.2)) = tot f
      simp only [mul_left_comm _ (4 * flips 11 : ℝ), ← mul_sum]; /-> ⊢ 4 * ↑(flips 11) * ((4 * ↑(flips 11))⁻¹ * ∑ i ∈ range 2 ×ˢ range nn, fshare i.1 i.2 * gain i.1 i.2 ^ 2 * f (Res i.1 i.2)) = tot f -/ rw [mul_inv_cancel_left₀ (by positivity)]
  have s1 := spr (g := 11) (by simp) (q := fun M c => sqs (centred 11 c ᵥ* M)) fun M =>
    (Spread.sum c0 univ fun j _ => spr_dot (by simp) (Mᵀ j)).mono (fun _ => by simp only [← mulVec_transpose]; rfl) (mul_sum ..).symm
  --> s1 : Spr 11 (fun c => (4 * ↑(flips 11))⁻¹ * tot fun x => sqs (centred 11 c ᵥ* x)) (tot fun M => ∑ i, sqs (Mᵀ i))
  have s2 (c : ℕ → ℕ) := ((spr (g := 12) (by simp) fun M => h_twice.2.2 ▸ spr_dot (by simp) (centred 11 c ᵥ* M)).smul
    (c := (4 * flips 11 : ℝ)⁻¹) (by positivity)).smul b0.le
  --> s2 : ∀ (c : ℕ → ℕ), Spread (4 * ↑(flips 12)) (cap 12) (fun ω => boost 11 * ((4 * ↑(flips 11))⁻¹ * (fun c_1 => (4 * ↑(flips 11))⁻¹ * tot fun x => (centred 11 c ᵥ* x ⬝ᵥ centred 12 c_1) ^ 2) (shown ω))) (boost 11 * ((4 * ↑(flips 11))⁻¹ * tot fun M => sqs (centred 11 c ᵥ* M)))
  have tot0 {f : Mat → ℝ} (h : ∀ M, 0 ≤ f M) : 0 ≤ tot f := sum_nonneg fun p hp => mul_nonneg (mul_nonneg (pos p hp).le (sq_nonneg _)) (h _)
  have sqs0 (x : Vec) : 0 ≤ sqs x := by unfold sqs; /-> ⊢ 0 ≤ ∑ j, x j ^ 2 -/ positivity
  obtain ⟨C, hC⟩ := unlikely (.inr ⟨rfl, rfl⟩) (fun g C => (if g = 11 then tot fun M => ∑ j, sqs (Mᵀ j) else if g = 12 then
      boost 11 * ((4 * flips 11 : ℝ)⁻¹ * tot fun M => sqs (centred 11 (C 11 0) ᵥ* M)) else
      boost 12 * (boost 11 * ((4 * flips 11 : ℝ)⁻¹ * ((4 * flips 11 : ℝ)⁻¹ * tot fun M => (centred 11 (C 11 0) ᵥ* M ⬝ᵥ centred 12 (C 12 0)) ^ 2)))) / target 11)
    (fun g h1 h2 C => by
      --> g : ℕ;  h1 : 11 ≤ g;  h2 : g < 13;  C : ℕ → ℕ → ℕ → ℕ  ⊢ (long)
      interval_cases g
      --> h1 : 11 ≤ 11;  h2 : 11 < 13  ⊢ (long)
      · exact (s1.mixed (by simp [h_twice])).step (by simp) t0 (tot0 fun _ => sum_nonneg fun _ _ => sqs0 _)
      --> h1 : 11 ≤ 12;  h2 : 12 < 13  ⊢ (long)
      · exact (Spr.mixed (q := fun c => _ * (_ * (_ * tot fun M => (_ ᵥ* M ⬝ᵥ centred 12 c) ^ 2))) (s2 (C 11 0)) (by simp [h_twice])).step (by simp) t0
          (mul_nonneg b0.le (mul_nonneg (by positivity) (tot0 fun _ => sqs0 _)))) T (fun C => by
      --> C : Coins  ⊢ (long)
      obtain ⟨_, _, e1, e2, e3, e4, e5⟩ := hT C
      --> w✝¹ : Probe;  w✝ : Resid;  e1 : T C = fverdict;  e2 : nvec = 2;  e3 : centre = 8 * flips 11
      --> e4 : noise 0 = C 11 0;  e5 : noise 1 = C 12 0  ⊢ (long)
      have : 0 < boost 12 := by simp [h_stages]
      rw [if_neg (by simp), if_neg (by simp), e1, fverdict_eq]
      refine ⟨by have := tot0 fun M => sq_nonneg (centred 11 (C 11 0) ᵥ* M ⬝ᵥ centred 12 (C 12 0)); positivity, ?_⟩
      --> ⊢ min (boost 12 * (boost 11 * ((4 * ↑(flips 11))⁻¹ * ((4 * ↑(flips 11))⁻¹ * tot fun M => (centred 11 (C 11 0) ᵥ* M ⬝ᵥ centred 12 (C 12 0)) ^ 2))) / target 11) (cutoff 11 + 1) ≤ if probed = 0 then (boost 11 * boost 12 * ∑ o ∈ range 2, ∑ t ∈ range nn, fshare o t * (gain o t * residue o t) ^ 2) / (4 * ↑(flips 11)) ^ 2 / target 11 else cutoff 11 + 1
      split_ifs with h; swap; /-> h : ¬probed = 0  ⊢ … ≤ cutoff 11 + 1 -/ · simp
      --> h : probed = 0
      --> ⊢ min (boost 12 * (boost 11 * ((4 * ↑(flips 11))⁻¹ * ((4 * ↑(flips 11))⁻¹ * tot fun M => (centred 11 (C 11 0) ᵥ* M ⬝ᵥ centred 12 (C 12 0)) ^ 2))) / target 11) (cutoff 11 + 1) ≤ (boost 11 * boost 12 * ∑ o ∈ range 2, ∑ t ∈ range nn, fshare o t * (gain o t * residue o t) ^ 2) / (4 * ↑(flips 11)) ^ 2 / target 11
      rw [rcongr fun o ho => rcongr fun t ht => by rw [residue_Res h e2 ho ht]]
      --> ⊢ … ≤ (boost 11 * boost 12 * ∑ i ∈ range 2, ∑ i_1 ∈ range nn, fshare i i_1 * (gain i i_1 * nz 0 ᵥ* Res i i_1 ⬝ᵥ nz 1) ^ 2) / (4 * ↑(flips 11)) ^ 2 / target 11
      refine (min_le_left ..).trans (le_of_eq ?_)
      --> ⊢ … / target 11 = …
      unfold nz centred
      --> ⊢ boost 12 * (boost 11 * ((4 * ↑(flips 11))⁻¹ * ((4 * ↑(flips 11))⁻¹ * tot fun M => ((fun j => ↑(C 11 0 ↑j) - 8 * ↑(flips 11)) ᵥ* M ⬝ᵥ fun j => ↑(C 12 0 ↑j) - 8 * ↑(flips 12)) ^ 2))) / target 11 = (boost 11 * boost 12 * ∑ i ∈ range 2, ∑ i_1 ∈ range nn, fshare i i_1 * (gain i i_1 * (fun j => ↑(noise 0 ↑j) - ↑centre) ᵥ* Res i i_1 ⬝ᵥ fun j => ↑(noise 1 ↑j) - ↑centre) ^ 2) / (4 * ↑(flips 11)) ^ 2 / target 11
      simp only [tot, sum_product, e3, e4, e5, h_twice, mul_pow, mul_assoc]; push_cast; ring) hp
  --> C : Coins
  --> hC : (if 11 = 11 then tot fun M => ∑ j, sqs (Mᵀ j) else if 11 = 12 then boost 11 * ((4 * ↑(flips 11))⁻¹ * tot fun M => sqs (centred 11 (C 11 0) ᵥ* M)) else boost 12 * (boost 11 * ((4 * ↑(flips 11))⁻¹ * ((4 * ↑(flips 11))⁻¹ * tot fun M => (centred 11 (C 11 0) ᵥ* M ⬝ᵥ centred 12 (C 12 0)) ^ 2)))) / target 11 ≤ L
  rw [if_pos rfl, div_le_iff₀ t0] at hC
  --> hC : (tot fun M => ∑ j, sqs (Mᵀ j)) ≤ L * target 11
  refine form_le.trans (Real.le_sqrt_of_sq_le (le_trans ?_ hC))
  --> ⊢ (∑ o ∈ range 2, ∑ t ∈ range nn, gain o t * size o t (Res o t)) ^ 2 ≤ tot fun M => ∑ j, sqs (Mᵀ j)
  rw [← sum_product']
  --> ⊢ (∑ x ∈ range 2 ×ˢ range nn, gain x.1 x.2 * size x.1 x.2 (Res x.1 x.2)) ^ 2 ≤ tot fun M => ∑ j, sqs (Mᵀ j)
  refine (shared pos ((sum_product ..).trans_le h_fshares) _).trans (sum_le_sum fun p hp => ?_)
  --> p : ℕ × ℕ;  hp : p ∈ range 2 ×ˢ range nn
  --> ⊢ fshare p.1 p.2 * (gain p.1 p.2 * size p.1 p.2 (Res p.1 p.2)) ^ 2 ≤ fshare p.1 p.2 * gain p.1 p.2 ^ 2 * (fun M => ∑ j, sqs (Mᵀ j)) (Res p.1 p.2)
  have := pos p hp
  --> this : 0 < fshare p.1 p.2
  have := pa_lt p.1 (mem_range.1 (mem_product.1 hp).2)
  --> this : pa p.1 p.2 < 16 ∧ pb p.1 p.2 < 16
  grw [mul_pow, size, (emb_le this.1 this.2 _).1, mul_assoc]

end Poly

end
end

section -- P.SpecSuper



-- Written by tools/spec.py.
namespace Poly
set_option genInjectivity false in
set_option genSizeOf false in
class Super [Words] where
  «udim» («c» : ℕ) : ℕ
  «um» («c» : ℕ) («d» : ℕ) («i» : ℕ) («j» : ℕ) : ℝ
  «ugauge» («c» : ℕ) («q» : ℕ) : ℝ
  «upath» («c» : ℕ) : ℕ
  «width» («c» : ℕ) : ℕ
  «split» («c» : ℕ) : ℕ
  «unode» («c» : ℕ) («q» : … (the rest restates the numerics in Lean)
export Super («udim» «um» «ugauge» «upath» «width» «split» «unode» «uind» «upos» «middle» «rep» «csize» «cat» «cref» «cunit» «uweight» «uweight_eq» «uflat» «uflat_eq» «uexact» «uexact_eq» «ulist» «uitem» «uround» «uround_eq» «usource» «usource_eq» «cctl» «cctl_eq» «clast» «clast_eq» «h_uends» «h_upaths» «h_unonneg» «h_uleft» «h_uright» «h_ulists» «h_middles»)
end Poly

end

section -- P.SpecCone




-- Written by tools/spec.py.
namespace Poly
set_option genInjectivity false in
set_option genSizeOf false in
class Cone [Words] [Super] where
  «job» : ℕ
  «cword» («a» : ℕ) : ℕ
  «cweight» («h» : ℕ) («l» : ℕ) («m» : ℕ) («r» : ℕ) («e» : ℕ) : ℕ
  «cell» («h» : ℕ) («q» : ℕ) : ℕ
  «cell_eq» («h» : ℕ) («q» : ℕ) : «cell» «h» «q» = (let «w» : ℕ := … (the rest restates the numerics in Lean)
export Cone («job» «cword» «cweight» «cell» «cell_eq» «capply» «capply_eq» «excess» «excess_eq» «cmove» «cmove_eq» «cinner» «cinner_eq» «cpair» «cpair_eq» «cbase» «cbase_eq» «clink» «clink_eq» «chalf» «chalf_eq» «cpairs» «cpairs_eq» «cverdict» «cverdict_eq»)
end Poly

end

section -- P.Cone



/-! The supersolution, by cones that contain the vectors of all prefixes and suffixes. -/
open Finset Filter
noncomputable section
namespace Poly
variable [Words] [Auto] [Super] {c d o n p q h : ℕ} {x y : ℕ → ℝ}

def us (u i : ℕ) : ℝ := if u = 0 then 1 else ∑ j ∈ range (udim (u / 16 % 16)), um (u % 16) (u / 16 % 16) i j * us (u / 16) j

lemma us_zero (i : ℕ) : us 0 i = 1 := by rw [us, if_pos rfl]

lemma us_cons (hc : c < 16) {i : ℕ} (hi : i < udim c) (u : ℕ) : us (c + 16 * u) i = ∑ j ∈ range (udim (u % 16)), um c (u % 16) i j * us u j := by
  rw [us, cons_mod hc, cons_div hc, ite_eq_right_iff]
  --> ⊢ c + 16 * u = 0 → 1 = ∑ j ∈ range (udim (u % 16)), um c (u % 16) i j * us u j
  intro h; /-> h : c + 16 * u = 0 -/ simp_all [h_uends, us_zero]

lemma us_pos (u : ℕ) : (∀ i < udim (u % 16), 0 ≤ us u i) ∧ 0 < us u (upath (u % 16)) := by
  induction u using word_induction with
  --> ⊢ (∀ i < udim (0 % 16), 0 ≤ us 0 i) ∧ 0 < us 0 (upath (0 % 16))
  | h0 => simp [us_zero]
  | h u hu ih =>
    --> hu : u ≠ 0
    --> ih : (∀ i < udim (u / 16 % 16), 0 ≤ us (u / 16) i) ∧ 0 < us (u / 16) (upath (u / 16 % 16))
    have lt (u : ℕ) : u % 16 < 16 := by omega
    have h (u v : ℕ) := h_upaths _ (lt u) _ (lt v)
    --> h : ∀ (u v : ℕ), upath (u % 16) < udim (u % 16) ∧ 0 < um (u % 16) (v % 16) (upath (u % 16)) (upath (v % 16)) ∧ split (u % 16) ≤ width (u % 16)
    have this (i hi j hj) := mul_nonneg (h_unonneg _ (lt u) _ (lt _) i hi j hj) (ih.1 j hj)
    --> this : ∀ i < udim (u % 16), ∀ j < udim (u / 16 % 16), 0 ≤ um (u % 16) (u / 16 % 16) i j * us (u / 16) j
    simp only [us.eq_1 u, hu, if_false]
    --> ⊢ (∀ i < udim (u % 16), 0 ≤ ∑ j ∈ range (udim (u / 16 % 16)), um (u % 16) (u / 16 % 16) i j * us (u / 16) j) ∧ 0 < ∑ j ∈ range (udim (u / 16 % 16)), um (u % 16) (u / 16 % 16) (upath (u % 16)) j * us (u / 16) j
    exact ⟨fun i hi => rnonneg (this i hi), (mul_pos (h ..).2.1 ih.2).trans_le (rterm (h _ 0).1 (this _ (h _ 0).1))⟩

lemma us_padded : Padded (us · 0) := fun s d => by
  --> ⊢ (fun x => us x 0) (s.word d) = (fun x => us x 0) (s.word 0)
  induction d with
  --> ⊢ (fun x => us x 0) (s.word 0) = (fun x => us x 0) (s.word 0)
  | zero => rfl
  --> ih : (fun x => us x 0) (s.word d) = (fun x => us x 0) (s.word 0)
  --> ⊢ (fun x => us x 0) (s.word (d + 1)) = (fun x => us x 0) (s.word 0)
  | succ d ih => beta_reduce at *; rw [us]; /-> ih : us (s.word d) 0 = us (s.word 0) 0  ⊢ (if s.word (d + 1) = 0 then 1 else ∑ j ∈ range (udim (s.word (d + 1) / 16 % 16)), um (s.word (d + 1) % 16) (s.word (d + 1) / 16 % 16) 0 j * us (s.word (d + 1) / 16) j) = us (s.word 0) 0 -/ simp [State.word_ne, h_uends, ih]

def sgn (c q : ℕ) : ℝ := if q < split c then -1 else 1
def pair (c : ℕ) (x y : ℕ → ℝ) : ℝ := ∑ q ∈ range (width c), sgn c q * x q * y q
def act (o c d : ℕ) (x : ℕ → ℝ) (q : ℕ) : ℝ := ∑ p ∈ range (width c), x p * uexact o c d p q
def Pos (c : ℕ) (x : ℕ → ℝ) : Prop := ∀ q < width c, 0 ≤ x q

lemma pair_comm : pair c x y = pair c y x := rcongr fun _ _ => mul_right_comm ..
lemma pair_congr {z : ℕ → ℝ} (h : ∀ q < width c, y q = z q) : pair c x y = pair c x z := rcongr fun q hq => by rw [h q hq]

lemma uweight_nonneg (k : ℕ) (hc : c < 16) (hd : d < 16) : 0 ≤ uweight k c d := by
  obtain ⟨_, _, -⟩ := h_edges c hc d hd
  --> left✝¹ : 0 ≤ mu c d;  left✝ : 0 < iw c d
  have := growth_pos
  --> this : 0 < growth
  rw [uweight_eq]; /-> ⊢ 0 ≤ if k = 0 then mu c d / growth ^ isrun d else if k = 1 then 1 else 1 / (iw c d * iw c d * growth ^ isrun d) -/ positivity

lemma uexact_sign (o : ℕ) (hc : c < 16) (hd : d < 16) (hp : p < width c) (hq : q < width d) :
    0 ≤ uexact o c d p q ∧ (uexact o c d p q = 0 ∨ (p < split c ↔ q < split d)) := by
  wlog ho : o = 0
  --> this : ∀ [inst : Words] [Auto] [inst_2 : Super] {c d p q : ℕ} (o : ℕ), c < 16 → d < 16 → p < width c → q < width d → o = 0 → 0 ≤ uexact o c d p q ∧ (uexact o c d p q = 0 ∨ (p < split c ↔ q < split d))
  --> ho : ¬o = 0
  · simpa [uexact_eq, ho, iff_comm (a := q < _)] using this 0 hd hc hq hp rfl
  --> ho : o = 0
  obtain ⟨a1, -, -, a2, -, _, a3⟩ := h_uright c hc p hp
  --> a1 : unode c p < nn;  a2 : uind c p < udim (ca (unode c p));  left✝ : 0 < ugauge c p
  --> a3 : if p < split c then kind (unode c p) = 1 else kind (unode c p) ≠ 1
  obtain ⟨b1, -, -, b2, -, _, b3⟩ := h_uright d hd q hq
  --> b1 : unode d q < nn;  b2 : uind d q < udim (ca (unode d q));  left✝ : 0 < ugauge d q
  --> b3 : if q < split d then kind (unode d q) = 1 else kind (unode d q) ≠ 1
  have := h_unonneg _ (h_nodes _ a1).1 _ (h_nodes _ b1).1 _ a2 _ b2
  --> this : 0 ≤ um (ca (unode c p)) (ca (unode d q)) (uind c p) (uind d q)
  have := uweight_nonneg (kind (unode c p)) hc hd
  --> this : 0 ≤ uweight (kind (unode c p)) c d
  rw [uexact_eq, if_pos ho, uflat_eq]
  --> ⊢ (0 ≤ if arc (unode c p) (unode d q) = 0 then 0 else ugauge c p / ugauge d q * uweight (kind (unode c p)) c d * um (ca (unode c p)) (ca (unode d q)) (uind c p) (uind d q)) ∧ ((if arc (unode c p) (unode d q) = 0 then 0 else ugauge c p / ugauge d q * uweight (kind (unode c p)) c d * um (ca (unode c p)) (ca (unode d q)) (uind c p) (uind d q)) = 0 ∨ (p < split c ↔ q < split d))
  exact ⟨by positivity, (arc_cases a1 b1).imp (if_pos ·) (by split_ifs at a3 b3 <;> omega)⟩

lemma Pos.act (h : Pos c x) (hc : c < 16) (hd : d < 16) : Pos d (act o c d x) :=
  fun _ hq => rnonneg fun p hp => mul_nonneg (h p hp) (uexact_sign o hc hd hp hq).1

lemma pair_act (hc : c < 16) (hd : d < 16) : pair d (act o c d x) y = pair c x (act (1 - o) d c y) := by
  simp only [pair, act, mul_sum, sum_mul]
  --> ⊢ ∑ x_1 ∈ range (width d), ∑ i ∈ range (width c), sgn d x_1 * (x i * uexact o c d i x_1) * y x_1 = ∑ q ∈ range (width c), ∑ i ∈ range (width d), sgn c q * x q * (y i * uexact (1 - o) d c i q)
  refine sum_comm.trans (rcongr fun p hp => rcongr fun q hq => ?_)
  --> p : ℕ;  hp : p < width c;  q : ℕ;  hq : q < width d
  --> ⊢ sgn d q * (x p * uexact o c d p q) * y q = sgn c p * x p * (y q * uexact (1 - o) d c q p)
  rw [show uexact (1 - o) d c q p = uexact o c d p q by cases o <;> simp [uexact_eq]]
  --> ⊢ sgn d q * (x p * uexact o c d p q) * y q = sgn c p * x p * (y q * uexact o c d p q)
  obtain e | e := (uexact_sign o hc hd hp hq).2 <;> simp only [sgn, e] <;> ring

lemma sum_places (hc : c < 16) (f : ℕ → ℕ → ℝ) (h : ∀ t < nn, kind t = 3 ∨ c ≠ cb t → ∀ i, f t i = 0) :
    ∑ t ∈ range nn, ∑ i ∈ range (udim (ca t)), f t i = ∑ q ∈ range (width c), f (unode c q) (uind c q) := by
  have := h_uright c hc
  --> this : ∀ q < width c, unode c q < nn ∧ kind (unode c q) ≠ 3 ∧ cb (unode c q) = c ∧ uind c q < udim (ca (unode c q)) ∧ upos (unode c q) (uind c q) = q ∧ 0 < ugauge c q ∧ if q < split c then kind (unode c q) = 1 else kind (unode c q) ≠ 1
  rw [sum_sigma', eq_comm]
  --> ⊢ … = ∑ x ∈ (range nn).sigma fun t => range (udim (ca t)), f x.fst x.snd
  refine sum_of_injOn (fun q => ⟨unode c q, uind c q⟩) (fun p hp q hq e => ?_) (fun q => by simp +contextual [this])
    (fun ⟨t, i⟩ h1 h2 => ?_) fun _ _ => rfl
  --> p : ℕ;  hp : p ∈ ↑(range (width c));  q : ℕ;  hq : q ∈ ↑(range (width c))
  --> e : (fun q => ⟨unode c q, uind c q⟩) p = (fun q => ⟨unode c q, uind c q⟩) q  ⊢ p = q
  · rw [coe_range, Set.mem_Iio] at hp hq; /-> hp : p < width c;  hq : q < width c -/ simpa [this, hp, hq] using congr(upos ($e).1 ($e).2)
  --> x✝ : (_ : ℕ) × ℕ;  t i : ℕ;  h1 : ⟨t, i⟩ ∈ (range nn).sigma fun t => range (udim (ca t))
  --> h2 : ⟨t, i⟩ ∉ (fun q => ⟨unode c q, uind c q⟩) '' ↑(range (width c))  ⊢ f ⟨t, i⟩.fst ⟨t, i⟩.snd = 0
  simp only [mem_sigma, mem_range] at h1
  --> h1 : t < nn ∧ i < udim (ca t)
  exact h t h1.1 ((h_uleft t h1.1 i h1.2).imp_right fun e1 e2 => h2 ⟨upos t i, by simp [e1, e2]⟩) i

def Psi (n v q : ℕ) : ℝ :=
  ugauge (v % 16) q * ps n (unode (v % 16) q) v fun u => wt (uweight (kind (unode (v % 16) q))) v * us u (uind (v % 16) q)

lemma yes_us {t i : ℕ} (hi : i < udim (ca t)) (k u v w : ℕ) : 0 ≤ yes t u v * (wt (uweight k) w * us u i) := by
  obtain e | e := yes_cases t u v; /-> e : yes t u v = 0 -/ · simp [e]
  --> e : t < nn ∧ u % 16 = ca t ∧ v % 16 = cb t
  exact mul_nonneg (yes_nonneg ..) (mul_nonneg (wt_nonneg (fun _ hc _ => uweight_nonneg _ hc) _) ((us_pos u).1 _ (e.2.1 ▸ hi)))

lemma Psi_pos (n v : ℕ) : Pos (v % 16) (Psi n v) := fun q hq =>
  have ⟨_, _, _, h1, _, h2, _⟩ := h_uright _ (by omega) q hq
  mul_nonneg h2.le (rnonneg fun _ _ => yes_us h1 ..)

lemma Psi_zero (hq : q < width 0) : Psi 0 0 q = usource 1 q := by simp [Psi, ps, yes_zero, h_uright 0 (by simp) q hq, usource_eq, us_zero]

lemma Psi_succ (hc : c < 16) (v q : ℕ) (hq : q < width c) :
    Psi (n + 1) (c + 16 * v) q = (if c + v = 0 then usource 1 q else 0) + act 1 (v % 16) c (Psi n v) q := by
  obtain ⟨h1, h2, h3, h4, -⟩ := h_uright c hc q hq
  --> h1 : unode c q < nn;  h2 : kind (unode c q) ≠ 3;  h3 : cb (unode c q) = c
  --> h4 : uind c q < udim (ca (unode c q))
  have hd : v % 16 < 16 := by omega
  let g (t j u : ℕ) := uweight (kind (unode c q)) c (v % 16) * um (ca (unode c q)) (ca t) (uind c q) j * (wt (uweight (kind t)) v * us u j)
  have := ps_succ (n := n) h1 v (f := fun u => wt (uweight (kind (unode c q))) (c + 16 * v) * us u (uind c q))
    (fun t u => ∑ j ∈ range (udim (ca t)), g t j u) fun t u e1 e2 _ => by
      --> t u : ℕ;  e1 : kind t = kind (unode c q);  e2 : u % 16 = ca t;  x✝ : v % 16 = cb t
      --> ⊢ wt (uweight (kind (unode c q))) (c + 16 * v) * us (ca (unode c q) + 16 * u) (uind c q) = ∑ j ∈ range (udim (ca t)), g t j u
      rw [us_cons (h_nodes _ h1).1 h4, wt_cons (by simp [uweight_eq, h_weigh_end, h_loops, h_iw_ends]) hc, mul_sum, e2]
      --> ⊢ ∑ i ∈ range (udim (ca t)), uweight (kind (unode c q)) c (v % 16) * wt (uweight (kind (unode c q))) v * (um (ca (unode c q)) (ca t) (uind c q) i * us u i) = ∑ j ∈ range (udim (ca t)), g t j u
      simp only [g, e1]; congr! 1; /-> a✝ : x✝ ∈ range (udim (ca t))  ⊢ … * (um (ca (unode c q)) (ca t) (uind c q) x✝ * us u x✝) = uweight (kind (unode c q)) c (v % 16) * um (ca (unode c q)) (ca t) (uind c q) x✝ * (wt (uweight (kind (unode c q))) v * us u x✝) -/ ring
  --> this : (ps (n + 1) (unode c q) (cb (unode c q) + 16 * v) fun u => wt (uweight (kind (unode c q))) (c + 16 * v) * us u (uind c q)) = (if ca (unode c q) + cb (unode c q) + v = 0 then wt (uweight (kind (unode c q))) (c + 16 * v) * us 0 (uind c q) else 0) + ∑ t ∈ range nn, ↑(arc (unode c q) t) • ps n t v fun u => ∑ j ∈ range (udim (ca t)), g t j u
  rw [h3] at this
  --> this : (ps (n + 1) (unode c q) (c + 16 * v) …) = (if ca (unode c q) + c + v = 0 then … else 0) + …
  rw [Psi, cons_mod hc, this, mul_add]
  --> ⊢ ((ugauge c q * if ca (unode c q) + c + v = 0 then wt (uweight (kind (unode c q))) (c + 16 * v) * us 0 (uind c q) else 0) + ugauge c q * ∑ t ∈ range nn, ↑(arc (unode c q) t) • ps n t v fun u => ∑ j ∈ range (udim (ca t)), g t j u) = …
  congr 1
  --> ⊢ … = if c + v = 0 then usource 1 q else 0
  · cases c <;> cases v <;> simp [usource_eq, us_zero]
  --> ⊢ (ugauge c q * …) = act 1 (v % 16) c (Psi n v) q
  rw [rcongr (g := fun t => ∑ j ∈ range (udim (ca t)), arc (unode c q) t * ps n t v (g t j)) fun t _ => by simp [ps, mul_sum]; /-> t : ℕ;  x✝ : t < nn  ⊢ ∑ x ∈ range (16 ^ n), ∑ i ∈ range (udim (ca t)), ↑(arc (unode c q) t) * (yes t x v * g t i x) = ∑ x ∈ range (udim (ca t)), ∑ i ∈ range (16 ^ n), ↑(arc (unode c q) t) * (yes t i v * g t x i) -/ exact sum_comm,
    sum_places hd _ fun t ht e i => ?_, mul_sum]
  --> ⊢ ∑ i ∈ range (width (v % 16)), ugauge c q * (↑(arc (unode c q) (unode (v % 16) i)) * ps n (unode (v % 16) i) v (g (unode (v % 16) i) (uind (v % 16) i))) = act 1 (v % 16) c (Psi n v) q
  · refine rcongr fun p hp => ?_
    --> p : ℕ;  hp : p < width (v % 16)
    --> ⊢ ugauge c q * (↑(arc (unode c q) (unode (v % 16) p)) * ps n (unode (v % 16) p) v (g (unode (v % 16) p) (uind (v % 16) p))) = Psi n v p * uexact 1 (v % 16) c p q
    have := (h_uright _ hd p hp).2.2.2.2.2.1
    --> this : 0 < ugauge (v % 16) p
    simp only [uexact_eq, uflat_eq, Psi, ps, g, smul_eq_mul, mul_left_comm (yes ..), ← mul_sum]
    obtain e | ⟨e, -⟩ := arc_cases h1 (h_uright _ hd p hp).1 <;> simp [e]; /-> e : arc (unode c q) (unode (v % 16) p) = 1  ⊢ (long) -/ field_simp
  --> t : ℕ;  ht : t < nn;  e : kind t = 3 ∨ v % 16 ≠ cb t;  i : ℕ
  --> ⊢ ↑(arc (unode c q) t) * ps n t v (g t i) = 0
  obtain e' | e' := arc_cases h1 ht; /-> e' : arc (unode c q) t = 0 -/ · simp [e']
  --> e' : arc (unode c q) t = 1 ∧ kind t = kind (unode c q) ∧ edge (ca (unode c q)) (ca t) = 1 ∧ edge (cb (unode c q)) (cb t) = 1 ∧ ca (unode c q) + cb (unode c q) ≠ 0
  rw [ps_off (by omega), mul_zero]

def rise (o c : ℕ) : ℕ → ℕ → ℝ
  | 0 => 0
  | n + 1 => usource o + act o c c (rise o c n)

lemma Psi_rise (n q : ℕ) (hq : q < width 0) : Psi n 0 q = rise 1 0 (n + 1) q := by
  induction n generalizing q with
  --> ⊢ Psi 0 0 q = rise 1 0 (0 + 1) q
  | zero => simp [rise, act, Psi_zero hq]
  --> ih : ∀ q < width 0, Psi n 0 q = rise 1 0 (n + 1) q  ⊢ Psi (n + 1) 0 q = rise 1 0 (n + 1 + 1) q
  | succ n ih => exact (Psi_succ (by simp) 0 q hq).trans (congrArg (usource 1 q + ·) (rcongr fun p hp => by rw [ih p hp]))

lemma pair_rise (m : ℕ) (Y : ℕ → ℕ → ℝ) (h : ∀ d, ∀ q < width 15, Y (d + 1) q = act 1 15 15 (Y d) q) :
    ∑ d ∈ range m, pair 15 (usource 0) (Y d) = pair 15 (rise 0 15 m) (Y 0) := by
  induction m generalizing Y with
  --> ⊢ ∑ d ∈ range 0, pair 15 (usource 0) (Y d) = pair 15 (rise 0 15 0) (Y 0)
  | zero => simp [pair, rise]
  | succ m ih =>
    --> ih : ∀ (Y : ℕ → ℕ → ℝ), (∀ (d q : ℕ), q < width 15 → Y (d + 1) q = act 1 15 15 (Y d) q) → ∑ d ∈ range m, pair 15 (usource 0) (Y d) = pair 15 (rise 0 15 m) (Y 0)
    --> ⊢ ∑ d ∈ range (m + 1), pair 15 (usource 0) (Y d) = pair 15 (rise 0 15 (m + 1)) (Y 0)
    rw [sum_range_succ', ih _ fun d => h (d + 1), pair_congr (h 0), ← pair_act (o := 0) (by simp) (by simp), add_comm]
    --> ⊢ pair 15 (usource 0) (Y 0) + pair 15 (act 0 15 15 (rise 0 15 m)) (Y 0) = pair 15 (rise 0 15 (m + 1)) (Y 0)
    simp [pair, rise, mul_add, add_mul, sum_add_distrib]

def uterm (k : ℕ) (s : State) (p : ℕ × ℕ) : ℝ := wt (uweight k) (s.word 0) * us p.1 0 * yes (start k) p.1 (s.word p.2)

lemma pair_source (s : State) (d : ℕ) :
    pair 15 (usource 0) (Psi n (s.word d)) = ∑ u ∈ range (16 ^ n), (uterm 0 s (u, d) + uterm 2 s (u, d) - uterm 1 s (u, d)) := by
  have (k : ℕ) (hk : k < 3) : ∑ u ∈ range (16 ^ n), uterm k s (u, d) =
      ∑ q ∈ range (width 15), if kind (unode 15 q) = k then usource 0 q * Psi n (s.word d) q else 0 := by
    have h := h_starts k (by omega)
    --> h : start k < start (k + 1) ∧ start 4 = nn ∧ ca (start k) = 15 ∧ cb (start k) = 15 ∧ kind (start k) = k
    convert sum_places (c := 15) (by simp) (fun t i => if t = start k then ps n t (s.word d) (wt (uweight k) (s.word d) * us · i) else 0)
      (fun t _ e i => if_neg (by rintro rfl; omega)) using 1
    --> ⊢ … = ∑ t ∈ range nn, ∑ i ∈ range (udim (ca t)), if t = start k then ps n t (s.word d) fun x => wt (uweight k) (s.word d) * us x i else 0
    · simp [start_lt (k := k) (by omega), h, h_uends, ps, uterm, mul_comm (yes ..), s.wt_word (w := uweight k) (by simp [uweight_eq, h_weigh_end, h_loops, h_iw_ends]) d]
    --> ⊢ (∑ q ∈ range (width 15), …) = ∑ q ∈ range (width 15), if unode 15 q = start k then ps n (unode 15 q) (s.word d) fun x => wt (uweight k) (s.word d) * us x (uind 15 q) else 0
    refine rcongr fun q hq => ?_
    --> q : ℕ;  hq : q < width 15
    --> ⊢ (if kind (unode 15 q) = k then usource 0 q * Psi n (s.word d) q else 0) = …
    have := (h_uright 15 (by simp) q hq).2.2.2.2.2.1.ne'
    --> this : ugauge 15 q ≠ 0
    by_cases e : unode 15 q = start k <;> simp +contextual [usource_eq, Psi, e, h, this]
  rw [sum_sub_distrib, sum_add_distrib, this 0 (by simp), this 1 (by simp), this 2 (by simp), ← sum_add_distrib, ← sum_sub_distrib]
  --> ⊢ … = ∑ x ∈ range (width 15), (((if kind (unode 15 x) = 0 then usource 0 x * Psi n (s.word d) x else 0) + if kind (unode 15 x) = 2 then usource 0 x * Psi n (s.word d) x else 0) - if kind (unode 15 x) = 1 then usource 0 x * Psi n (s.word d) x else 0)
  refine rcongr fun q hq => ?_
  --> q : ℕ;  hq : q < width 15
  --> ⊢ sgn 15 q * usource 0 q * Psi n (s.word d) q = ((if kind (unode 15 q) = 0 then usource 0 q * Psi n (s.word d) q else 0) + if kind (unode 15 q) = 2 then usource 0 q * Psi n (s.word d) q else 0) - if kind (unode 15 q) = 1 then usource 0 q * Psi n (s.word d) q else 0
  obtain ⟨h1, h2, -, -, -, -, h3⟩ := h_uright 15 (by simp) q hq
  --> h1 : unode 15 q < nn;  h2 : kind (unode 15 q) ≠ 3
  --> h3 : if q < split 15 then kind (unode 15 q) = 1 else kind (unode 15 q) ≠ 1
  replace this := (h_nodes _ h1).2.2.1
  --> this : kind (unode 15 q) < 4
  unfold sgn; /-> ⊢ (if q < split 15 then -1 else 1) * usource 0 q * Psi n (s.word d) q = … -/ grind

section
variable [Cone] {l m e e' : ℕ}

def gen (a q : ℕ) : ℝ := cell a q
def Pol (h l c e : ℕ) (y : ℕ → ℝ) : Prop := Pos c y ∧ ∀ r < csize h l, (h + r = 0 → l = 2 → e = 1) → pair c (gen (cat h l r)) y ≤ 0

lemma gen_nonneg (a q : ℕ) : 0 ≤ gen a q := Nat.cast_nonneg _

lemma act_le (ho : o < 2) (hc : c < 16) (hd : d < 16) (he : (if o = 0 then edge c d else edge d c) = 1) (hq : q < width d) (a : ℕ) :
    sgn d q * (67108864 * act o c d (gen a) q) ≤ sgn d q * capply a (ulist o c d q) := by
  obtain ⟨h1, h2⟩ := (h_ulists o ho c hc d hd).neg_resolve_left he q hq
  --> h1 : ∀ k < ulist o c d q % 1024, uitem (ulist o c d q / 1024 + k) % 1024 < width c
  --> h2 : ∀ p < width c, if q < split d then uround (ulist o c d q) p ≤ uexact o c d p q else uexact o c d p q = 0 ∨ uexact o c d p q ≤ uround (ulist o c d q) p
  have := cell_eq a
  --> this : ∀ (q : ℕ), cell a q = let w := cword (a + q / 2); if q % 2 = 0 then w % 4294967296 else w / 4294967296
  dsimp only at this
  --> this : ∀ (q : ℕ), cell a q = if q % 2 = 0 then cword (a + q / 2) % 4294967296 else cword (a + q / 2) / 4294967296
  simp only [capply_eq, ← this]
  --> ⊢ … ≤ sgn d q * ↑(∑ x ∈ range (ulist o c d q % 1024), uitem (ulist o c d q / 1024 + x) / 1024 * cell a (uitem (ulist o c d q / 1024 + x) % 1024))
  rw [← sum_fiberwise_of_maps_to fun k hk => mem_range.2 (h1 k (mem_range.1 hk)), Nat.cast_sum, act, mul_sum, mul_sum, mul_sum]
  --> ⊢ ∑ i ∈ range (width c), sgn d q * (67108864 * (gen a i * uexact o c d i q)) ≤ ∑ i ∈ range (width c), sgn d q * ↑(∑ i ∈ range (ulist o c d q % 1024) with uitem (ulist o c d q / 1024 + i) % 1024 = i, uitem (ulist o c d q / 1024 + i) / 1024 * cell a (uitem (ulist o c d q / 1024 + i) % 1024))
  refine rle fun p hp => le_trans (b := sgn d q * (67108864 * (gen a p * uround (ulist o c d q) p))) ?_ (le_of_eq ?_)
  --> p : ℕ;  hp : p < width c
  --> ⊢ sgn d q * (67108864 * (gen a p * uexact o c d p q)) ≤ sgn d q * (67108864 * (gen a p * uround (ulist o c d q) p))
  · specialize h2 p hp
    --> h2 : if q < split d then uround (ulist o c d q) p ≤ uexact o c d p q else uexact o c d p q = 0 ∨ uexact o c d p q ≤ uround (ulist o c d q) p
    have := gen_nonneg a p
    --> this : 0 ≤ gen a p
    unfold sgn; split_ifs at h2 ⊢
    --> h✝ : q < split d;  h2 : uround (ulist o c d q) p ≤ uexact o c d p q
    --> ⊢ -1 * (67108864 * (gen a p * uexact o c d p q)) ≤ -1 * (67108864 * (gen a p * uround (ulist o c d q) p))
    · nlinarith
    --> h✝ : ¬q < split d;  h2 : uexact o c d p q = 0 ∨ uexact o c d p q ≤ uround (ulist o c d q) p
    --> ⊢ 1 * (67108864 * (gen a p * uexact o c d p q)) ≤ 1 * (67108864 * (gen a p * uround (ulist o c d q) p))
    gcongr; /-> ⊢ uexact o c d p q ≤ uround (ulist o c d q) p -/ exact h2.elim (fun e => by rw [e, uround_eq]; positivity) id
  --> p : ℕ;  hp : p < width c
  --> ⊢ sgn d q * (67108864 * (gen a p * uround (ulist o c d q) p)) = sgn d q * ↑(∑ i ∈ range (ulist o c d q % 1024) with … = p, …)
  · rw [sum_congr rfl fun k hk => by rw [(mem_filter.1 hk).2], ← sum_mul, uround_eq, sum_filter, gen, Nat.cast_mul]; /-> ⊢ sgn d q * (67108864 * (↑(cell a p) * (↑(∑ k ∈ range (ulist o c d q % 1024), if uitem (ulist o c d q / 1024 + k) % 1024 = p then uitem (ulist o c d q / 1024 + k) / 1024 else 0) / 67108864))) = sgn d q * (↑(∑ a ∈ range (ulist o c d q % 1024), if uitem (ulist o c d q / 1024 + a) % 1024 = p then uitem (ulist o c d q / 1024 + a) / 1024 else 0) * ↑(cell a p)) -/ ring

lemma cctl_lt (h i : ℕ) : cctl h i < 16 := cctl_eq h i ▸ pat_lt ..

lemma Pol.step {l' : ℕ} (H : Pol h l' d e y) (hh : chalf h = 0) (l m e' : ℕ)
    (hl : l' = l + m ∧ l < clast h ∧ m < 2 ∧ (m = 0 → l ≠ 0 ∧ l % 2 = 0) ∧ (h = 0 → m = 1 → (l = 1 → e = 1) ∧ (l = 2 → e' ≠ 1)))
    (ec : cctl h (l / 2) = c) (ed : cctl h (l' / 2) = d) (he : (if h % 2 = 0 then edge c d else edge d c) = 1) :
    Pol h l c e' (if l % 2 = m then act (1 - h % 2) d c y else y) := by
  obtain ⟨rfl, hl⟩ := hl
  --> hl : l < clast h ∧ m < 2 ∧ (m = 0 → l ≠ 0 ∧ l % 2 = 0) ∧ (h = 0 → m = 1 → (l = 1 → e = 1) ∧ (l = 2 → e' ≠ 1))
  --> H : Pol h (l + m) d e y;  ed : cctl h ((l + m) / 2) = d
  have hc : c < 16 := ec ▸ cctl_lt ..
  have hd : d < 16 := ed ▸ cctl_lt ..
  have same (h : l % 2 ≠ m) : c = d := by rw [← ec, ← ed]; congr 1; /-> ⊢ l / 2 = (l + m) / 2 -/ omega
  refine ⟨by split_ifs with h; exacts [H.1.act hd hc, same h ▸ H.1], fun r hr ok => ?_⟩
  --> r : ℕ;  hr : r < csize h l;  ok : h + r = 0 → l = 2 → e' = 1
  --> ⊢ pair c (gen (cat h l r)) (if l % 2 = m then act (1 - h % 2) d c y else y) ≤ 0
  have h1 := (of_verdict (chalf_eq h) hh).2
  --> h1 : (cbase (h % 2) (cctl h 0) (cat h 0 0) + ∑ l ∈ range (clast h), ∑ m ∈ range 2, ∑ r ∈ range (csize h l), if m = 0 ∧ (l = 0 ∨ l % 2 = 1) ∨ m = 1 ∧ h + r = 0 ∧ l = 2 then 0 else clink h l m r) = 0
  simp only [Nat.add_eq_zero_iff, sum_eq_zero_iff, mem_range] at h1
  --> h1 : … = 0 ∧ ∀ i < clast h, ∀ i_1 < 2, ∀ i_2 < csize h i, (if i_1 = 0 ∧ (i = 0 ∨ i % 2 = 1) ∨ i_1 = 1 ∧ (h = 0 ∧ i_2 = 0) ∧ i = 2 then 0 else clink h i i_1 i_2) = 0
  obtain ⟨h2, h3⟩ := of_verdict (clink_eq ..) (ite_eq_left_iff.1 (h1.2 l hl.1 m hl.2.1 r hr) (by omega))
  --> h2 : ∀ e < 2, cref h l m r e < csize h (l + m) ∧ h + m + cref h l m r e ≠ 0;  h3 : cmove h l m r = 0
  simp only [cmove_eq, ec, ed, sum_eq_zero_iff, mem_range] at h3
  --> h3 : ∀ i < width d, excess d i (if l % 2 = m then capply (cat h l r) (ulist (h % 2) c d i) else 67108864 * cell (cat h l r) i) (cweight h l m r 0 * cell (cat h (l + m) (cref h l m r 0)) i + cweight h l m r 1 * cell (cat h (l + m) (cref h l m r 1)) i) = 0
  have h4 (i : ℕ) (hi : i < 2) := mul_nonpos_of_nonneg_of_nonpos (Nat.cast_nonneg (cweight h l m r i)) (H.2 _ (h2 i hi).1 (by have := h2 i hi; /-> i : ℕ;  hi : i < 2;  this : cref h l m r i < csize h (l + m) ∧ h + m + cref h l m r i ≠ 0  ⊢ h + cref h l m r i = 0 → l + m = 2 → e = 1 -/ omega))
  --> h4 : ∀ i < 2, ↑(cweight h l m r i) * pair d (gen (cat h (l + m) (cref h l m r i))) y ≤ 0
  trans pair d (if l % 2 = m then act (h % 2) c d (gen (cat h l r)) else gen (cat h l r)) y
  --> ⊢ … ≤ pair d (if l % 2 = m then act (h % 2) c d (gen (cat h l r)) else gen (cat h l r)) y
  · split_ifs with h; exacts [(pair_act hc hd).ge, same h ▸ le_rfl]
  --> ⊢ pair d (if l % 2 = m then act (h % 2) c d (gen (cat h l r)) else gen (cat h l r)) y ≤ 0
  refine nonpos_of_mul_nonpos_right (a := 67108864) (le_trans ?_ (add_nonpos (h4 0 two_pos) (h4 1 one_lt_two))) (by simp)
  --> ⊢ 67108864 * … ≤ ↑(cweight h l m r 0) * pair d (gen (cat h (l + m) (cref h l m r 0))) y + ↑(cweight h l m r 1) * pair d (gen (cat h (l + m) (cref h l m r 1))) y
  simp only [pair, mul_sum, ← sum_add_distrib]
  --> ⊢ ∑ i ∈ range (width d), 67108864 * (sgn d i * … i * y i) ≤ ∑ x ∈ range (width d), (↑(cweight h l m r 0) * (sgn d x * gen (cat h (l + m) (cref h l m r 0)) x * y x) + ↑(cweight h l m r 1) * (sgn d x * gen (cat h (l + m) (cref h l m r 1)) x * y x))
  refine rle fun q hq => ?_
  --> q : ℕ;  hq : q < width d
  --> ⊢ 67108864 * (sgn d q * … q * y q) ≤ ↑(cweight h l m r 0) * (sgn d q * gen (cat h (l + m) (cref h l m r 0)) q * y q) + ↑(cweight h l m r 1) * (sgn d q * gen (cat h (l + m) (cref h l m r 1)) q * y q)
  have key {a b : ℕ} (h : excess d q a b = 0) : sgn d q * a * y q ≤ sgn d q * b * y q :=
    mul_le_mul_of_nonneg_right (by rw [excess_eq] at h; unfold sgn; split_ifs at h ⊢ <;> simp <;> omega) (H.1 q hq)
  have h5 := key (h3 q hq)
  --> h5 : sgn d q * ↑(if l % 2 = m then capply (cat h l r) (ulist (h % 2) c d q) else 67108864 * cell (cat h l r) q) * y q ≤ sgn d q * ↑(cweight h l m r 0 * cell (cat h (l + m) (cref h l m r 0)) q + cweight h l m r 1 * cell (cat h (l + m) (cref h l m r 1)) q) * y q
  have h6 := mul_le_mul_of_nonneg_right (act_le (by omega) hc hd he hq (cat h l r)) (H.1 q hq)
  --> h6 : sgn d q * (67108864 * act (h % 2) c d (gen (cat h l r)) q) * y q ≤ sgn d q * ↑(capply (cat h l r) (ulist (h % 2) c d q)) * y q
  split_ifs at h5 ⊢ <;> push_cast [← gen.eq_1] at h5 <;> linarith

lemma Pol.base (H : Pol h 0 c e y) (hh : chalf h = 0) (ho : h % 2 = o) (ec : cctl h 0 = c) (hc : o = 0 ∧ c = 15 ∨ o = 1 ∧ c = 0) (n : ℕ) :
    pair c (rise o c (n + 1)) y ≤ 0 := by
  obtain ⟨h1, h2⟩ := of_verdict (chalf_eq h) hh
  --> h1 : csize h 0 = 1
  --> h2 : (cbase (h % 2) (cctl h 0) (cat h 0 0) + ∑ l ∈ range (clast h), ∑ m ∈ range 2, ∑ r ∈ range (csize h l), if m = 0 ∧ (l = 0 ∨ l % 2 = 1) ∨ m = 1 ∧ h + r = 0 ∧ l = 2 then 0 else clink h l m r) = 0
  obtain ⟨u0, h3⟩ := (of_verdict (cbase_eq ..) (Nat.add_eq_zero_iff.1 h2).1).1
  --> u0 : 0 < cunit (h % 2)
  --> h3 : ∀ q < width (cctl h 0), if q < split (cctl h 0) then ↑(67108864 * cell (cat h 0 0) q) ≤ cunit (h % 2) * usource (h % 2) q else cunit (h % 2) * usource (h % 2) q + ↑(capply (cat h 0 0) (ulist (h % 2) (cctl h 0) (cctl h 0) q)) ≤ ↑(67108864 * cell (cat h 0 0) q)
  push_cast [ho, ec, ← gen.eq_1] at u0 h3
  --> u0 : 0 < cunit o
  --> h3 : ∀ q < width c, if q < split c then 67108864 * gen (cat h 0 0) q ≤ cunit o * usource o q else cunit o * usource o q + ↑(capply (cat h 0 0) (ulist o c c q)) ≤ 67108864 * gen (cat h 0 0) q
  have lt : c < 16 := by omega
  have pos (n : ℕ) : Pos c (rise o c n) := by
    induction n with intro q hq
    --> q : ℕ;  hq : q < width c  ⊢ 0 ≤ rise o c 0 q
    | zero => rfl
    | succ n ih =>
      --> ih : Pos c (rise o c n);  q : ℕ;  hq : q < width c  ⊢ 0 ≤ rise o c (n + 1) q
      have := (h_uright c lt q hq).2.2.2.2.2.1
      --> this : 0 < ugauge c q
      exact add_nonneg (by obtain ⟨rfl, rfl⟩ | ⟨rfl, rfl⟩ := hc <;> simp [usource_eq] <;> positivity) (ih.act lt lt q hq)
  have le (n q : ℕ) (hq : q < width c) (s : ¬q < split c) : cunit o * rise o c n q ≤ 67108864 * gen (cat h 0 0) q := by
    induction n generalizing q with
    --> ⊢ cunit o * rise o c 0 q ≤ 67108864 * gen (cat h 0 0) q
    | zero => simp [rise, gen]
    | succ n ih =>
      --> ih : ∀ q < width c, ¬q < split c → cunit o * rise o c n q ≤ 67108864 * gen (cat h 0 0) q
      --> ⊢ cunit o * rise o c (n + 1) q ≤ 67108864 * gen (cat h 0 0) q
      have h4 := act_le (o := o) (by omega) lt lt (by simp [h_loops c lt]) hq (cat h 0 0)
      --> h4 : sgn c q * (67108864 * act o c c (gen (cat h 0 0)) q) ≤ sgn c q * ↑(capply (cat h 0 0) (ulist o c c q))
      specialize h3 q hq
      --> h3 : if q < split c then 67108864 * gen (cat h 0 0) q ≤ cunit o * usource o q else cunit o * usource o q + ↑(capply (cat h 0 0) (ulist o c c q)) ≤ 67108864 * gen (cat h 0 0) q
      simp only [sgn, s, if_false, one_mul] at h3 h4
      --> h3 : cunit o * usource o q + ↑(capply (cat h 0 0) (ulist o c c q)) ≤ 67108864 * gen (cat h 0 0) q
      --> h4 : 67108864 * act o c c (gen (cat h 0 0)) q ≤ ↑(capply (cat h 0 0) (ulist o c c q))
      grw [← h3, ← h4, rise, Pi.add_apply, mul_add, add_le_add_iff_left, act, act, mul_sum, mul_sum]
      --> ⊢ ∑ i ∈ range (width c), cunit o * (rise o c n i * uexact o c c i q) ≤ ∑ i ∈ range (width c), 67108864 * (gen (cat h 0 0) i * uexact o c c i q)
      refine rle fun p hp => ?_
      --> p : ℕ;  hp : p < width c
      --> ⊢ cunit o * (rise o c n p * uexact o c c p q) ≤ 67108864 * (gen (cat h 0 0) p * uexact o c c p q)
      obtain ⟨_, e | e⟩ := uexact_sign o lt lt hp hq; /-> H : Pol h 0 c e✝ y;  left✝ : 0 ≤ uexact o c c p q;  e : uexact o c c p q = 0 -/ · simp [e]
      --> H : Pol h 0 c e✝ y;  left✝ : 0 ≤ uexact o c c p q;  e : p < split c ↔ q < split c
      grw [← mul_assoc, ih p hp (by omega), mul_assoc]
  refine nonpos_of_mul_nonpos_right (le_trans ?_ (mul_nonpos_of_nonneg_of_nonpos (a := 67108864) (by simp) (H.2 0 (by omega) (by omega)))) u0
  --> ⊢ cunit o * pair c (rise o c (n + 1)) y ≤ 67108864 * pair c (gen (cat h 0 0)) y
  simp only [pair, mul_sum, ← mul_assoc]
  --> ⊢ ∑ x ∈ range (width c), cunit o * sgn c x * rise o c (n + 1) x * y x ≤ ∑ x ∈ range (width c), 67108864 * sgn c x * gen (cat h 0 0) x * y x
  refine rle fun q hq => mul_le_mul_of_nonneg_right ?_ (H.1 q hq)
  --> q : ℕ;  hq : q < width c
  --> ⊢ cunit o * sgn c q * rise o c (n + 1) q ≤ 67108864 * sgn c q * gen (cat h 0 0) q
  specialize h3 q hq
  --> h3 : if q < split c then 67108864 * gen (cat h 0 0) q ≤ cunit o * usource o q else cunit o * usource o q + ↑(capply (cat h 0 0) (ulist o c c q)) ≤ 67108864 * gen (cat h 0 0) q
  unfold sgn; split_ifs at h3 ⊢ with s
  --> s : q < split c;  h3 : 67108864 * gen (cat h 0 0) q ≤ cunit o * usource o q
  --> ⊢ cunit o * -1 * rise o c (n + 1) q ≤ 67108864 * -1 * gen (cat h 0 0) q
  · rw [rise, Pi.add_apply]; /-> ⊢ cunit o * -1 * (usource o q + act o c c (rise o c n) q) ≤ 67108864 * -1 * gen (cat h 0 0) q -/ linarith [mul_nonneg u0.le ((pos n).act (o := o) lt lt q hq)]
  --> s : ¬q < split c
  --> h3 : cunit o * usource o q + ↑(capply (cat h 0 0) (ulist o c c q)) ≤ 67108864 * gen (cat h 0 0) q
  --> ⊢ cunit o * 1 * rise o c (n + 1) q ≤ 67108864 * 1 * gen (cat h 0 0) q
  · linarith [le (n + 1) q hq s]

lemma cinner_sum (h g n : ℕ) : cinner h g n = ∑ q ∈ range n, cell h q * cell g q := by
  have (n : ℕ) : (2 * n + 1) / 2 = n := by omega
  obtain ⟨n, rfl | rfl⟩ := n.even_or_odd' <;> simp [cinner_eq, sum_range_succ, sum_range_mul, cell_eq, this]

lemma cpair_le {g : ℕ} (hc : c < 16) (e : cpair h g c = 0) : pair c (gen h) (gen g) ≤ 0 := by
  rw [cpair_eq, cinner_sum, cinner_sum, ← min_eq_right (h_upaths c hc c hc).2.2, ← rcut, Nat.sub_eq_zero_iff_le, mul_sum] at e
  --> e : ∑ q ∈ range (width c), cell h q * cell g q ≤ ∑ i ∈ range (width c), 2 * if i < split c then cell h i * cell g i else 0
  rw [← Nat.cast_le (α := ℝ)] at e; push_cast at e
  --> e : ∑ x ∈ range (width c), ↑(cell h x) * ↑(cell g x) ≤ ∑ x ∈ range (width c), 2 * if x < split c then ↑(cell h x) * ↑(cell g x) else 0
  rw [← sub_nonpos, ← sum_sub_distrib] at e
  --> e : ∑ x ∈ range (width c), (↑(cell h x) * ↑(cell g x) - …) ≤ 0
  exact e.trans' (rle fun q _ => by by_cases e : q < split c <;> simp [sgn, gen, e]; /-> q : ℕ;  x✝ : q < width c;  e : q < split c  ⊢ 2 * (↑(cell h q) * ↑(cell g q)) ≤ ↑(cell h q) * ↑(cell g q) + ↑(cell h q) * ↑(cell g q) -/ linarith)

lemma cone_word (s : State) (hj : job = rep s.1.p) (hv : cverdict = 0) (hs : s.1.p = 0 → idx s.1.A 1 = 1) :
    ∀ᶠ n in atTop, ∀ m, pair 15 (rise 0 15 (m + 1)) (Psi n (s.word 0)) ≤ 0 := by
  have hp := s.1.hp
  --> hp : (↑s).p < npat
  generalize ep : s.1.p = p at *
  --> p : ℕ;  ep : (↑s).p = p;  hj : job = rep p;  hs : p = 0 → idx (↑s).A 1 = 1;  hp : p < npat
  obtain ⟨m0, m1, -, -, m2, m3, m4⟩ := h_middles p hp
  --> m0 : 0 < middle p;  m1 : middle p < 2 * nruns p;  m2 : nruns (rep p) = nruns p
  --> m3 : middle (rep p) = middle p;  m4 : ∀ i < middle p + 1, pat (rep p) i = pat p i
  simp only [cverdict_eq, hj, Nat.add_eq_zero_iff, sum_eq_zero_iff, mem_range, ite_eq_right_iff, cpairs_eq] at hv
  --> hv : chalf (2 * rep p) = 0 ∧ ∀ i < npat, rep i = rep p → chalf (2 * i + 1) = 0 ∧ ∀ i_1 < csize (2 * rep p) (clast (2 * rep p)), ∀ i_2 < csize (2 * i + 1) (clast (2 * i + 1)), cpair (cat (2 * rep p) (clast (2 * rep p)) i_1) (cat (2 * i + 1) (clast (2 * i + 1)) i_2) (pat i (middle i)) = 0
  obtain ⟨v0, v1, v2⟩ := hv.imp_right (· p hp rfl)
  --> v0 : chalf (2 * rep p) = 0;  v1 : chalf (2 * p + 1) = 0
  --> v2 : ∀ i < csize (2 * rep p) (clast (2 * rep p)), ∀ i_1 < csize (2 * p + 1) (clast (2 * p + 1)), cpair (cat (2 * rep p) (clast (2 * rep p)) i) (cat (2 * p + 1) (clast (2 * p + 1)) i_1) (pat p (middle p)) = 0
  have l0 : clast (2 * rep p) = 2 * middle p + 1 := by simp [clast_eq, m3]
  have half : (2 * p + 1) / 2 = p := by omega
  have l1 : clast (2 * p + 1) = 2 * (2 * nruns p - middle p) := by simp [clast_eq, half]
  have c0 {j : ℕ} (i : ℕ) (h : j = i ∧ i ≤ middle p) : cctl (2 * rep p) j = pat p i := by simp [cctl_eq, h, m4]
  have c1 {j : ℕ} (i : ℕ) (h : 2 * nruns p - j = i) : cctl (2 * p + 1) j = pat p i := by simp [cctl_eq, half, h]
  replace hs (h : rep p = 0) := hs ((h_pat_ends p hp).2.2.2.2.resolve_right (by simp [← m2, h, h_basic]))
  --> hs : rep p = 0 → idx (↑s).A 1 = 1
  clear hv hj m2 m3 m4 half
  let Inv (i e : ℕ) (x : ℕ → ℝ) := if i ≤ middle p then Pol (2 * rep p) (2 * i) (pat p i) e x
    else ∀ y, Pol (2 * p + 1) (2 * (2 * nruns p - i)) (pat p i) 0 y → pair (pat p i) y x ≤ 0
  have p0 := (pat_start hp).2 rfl
  --> p0 : pat p 0 = 15
  have p1 := (pat_zero hp).2 le_rfl
  --> p1 : pat p (2 * nruns p) = 0
  suffices ∀ r, -1 ≤ r → ∀ᶠ n in atTop, Inv (idx s.1.A r) (idx s.1.A (r + 1)) (Psi n (s.1.enc r)) from (this _ le_rfl).mono fun n h => by
    --> this : ∀ (r : ℤ), -1 ≤ r → ∀ᶠ (n : ℕ) in atTop, Inv (idx (↑s).A r) (idx (↑s).A (r + 1)) (Psi n ((↑s).enc r))
    --> n : ℕ;  h : Inv (idx (↑s).A (-1)) (idx (↑s).A (-1 + 1)) (Psi n ((↑s).enc (-1)))
    simp only [Inv, s.2.1, zero_le, if_true] at h
    --> h : Pol (2 * rep p) (2 * 0) (pat p 0) (idx (↑s).A (-1 + 1)) (Psi n ((↑s).enc (-1)))
    exact p0 ▸ h.base v0 (by simp) (c0 0 (by simp)) (by simp [p0])
  --> ⊢ ∀ (r : ℤ), -1 ≤ r → ∀ᶠ (n : ℕ) in atTop, Inv (idx (↑s).A r) (idx (↑s).A (r + 1)) (Psi n ((↑s).enc r))
  have top {r : ℤ} (h : idx s.1.A r = 2 * nruns p) (e n : ℕ) : Inv (idx s.1.A r) e (Psi n (s.1.enc r)) := by
    simp only [Inv, h, m1.not_ge, if_false, Nat.sub_self, p1, (s.1.enc_zero r).2 (by rw [Col.ctl, ep, h, p1]), pair_congr (Psi_rise n)]
    --> ⊢ ∀ (y : ℕ → ℝ), Pol (2 * p + 1) (2 * 0) 0 0 y → pair 0 y (rise 1 0 (n + 1)) ≤ 0
    exact fun y H => pair_comm.trans_le (H.base v1 (by simp) (p1 ▸ c1 _ (by omega)) (by simp) n)
  refine down_induction (s.1.top.mono fun r h _ => .of_forall (top (ep ▸ h) _)) fun r ih hr => ?_
  --> r : ℤ
  --> ih : -1 ≤ r + 1 → ∀ᶠ (n : ℕ) in atTop, Inv (idx (↑s).A (r + 1)) (idx (↑s).A (r + 1 + 1)) (Psi n ((↑s).enc (r + 1)))
  --> hr : -1 ≤ r
  obtain e | lt := (ep ▸ s.1.le r).eq_or_lt; /-> e : idx (↑s).A r = 2 * nruns p -/ · exact .of_forall (top e _)
  --> lt : idx (↑s).A r < 2 * nruns p
  rw [← map_add_atTop_eq_nat 1, eventually_map]
  --> ⊢ ∀ᶠ (a : ℕ) in atTop, Inv (idx (↑s).A r) (idx (↑s).A (r + 1)) (Psi (a + 1) ((↑s).enc r))
  refine (ih (by omega)).mono fun n H => ?_
  --> n : ℕ;  H : Inv (idx (↑s).A (r + 1)) (idx (↑s).A (r + 1 + 1)) (Psi n ((↑s).enc (r + 1)))
  --> ⊢ Inv (idx (↑s).A r) (idx (↑s).A (r + 1)) (Psi (n + 1) ((↑s).enc r))
  have hx := Psi_pos n (s.1.enc (r + 1))
  --> hx : Pos ((↑s).enc (r + 1) % 16) (Psi n ((↑s).enc (r + 1)))
  have hy := Psi_pos (n + 1) (s.1.enc r)
  --> hy : Pos ((↑s).enc r % 16) (Psi (n + 1) ((↑s).enc r))
  have eq := Psi_succ (n := n) (s.1.ctl_lt r) (s.1.enc (r + 1))
  --> eq : ∀ q < width ((↑s).ctl r), Psi (n + 1) ((↑s).ctl r + 16 * (↑s).enc (r + 1)) q = (if (↑s).ctl r + (↑s).enc (r + 1) = 0 then usource 1 q else 0) + act 1 ((↑s).enc (r + 1) % 16) ((↑s).ctl r) (Psi n ((↑s).enc (r + 1))) q
  rw [← Col.enc_eq] at eq
  --> eq : ∀ q < width ((↑s).ctl r), Psi (n + 1) ((↑s).enc r) q = …
  simp only [Col.enc_mod, Col.ctl, ep, Nat.add_eq_zero_iff, pat_zero hp, lt.not_ge, false_and, if_false, zero_add] at hx hy eq
  --> hx : Pos (pat p (idx (↑s).A (r + 1))) (Psi n ((↑s).enc (r + 1)))
  --> hy : Pos (pat p (idx (↑s).A r)) (Psi (n + 1) ((↑s).enc r))
  --> eq : ∀ q < width (pat p (idx (↑s).A r)), Psi (n + 1) ((↑s).enc r) q = act 1 (pat p (idx (↑s).A (r + 1))) (pat p (idx (↑s).A r)) (Psi n ((↑s).enc (r + 1))) q
  have st := idx_step s.1.A r
  --> st : idx (↑s).A (r + 1) = idx (↑s).A r ∨ idx (↑s).A (r + 1) = idx (↑s).A r + 1
  replace hs : idx s.1.A r = 0 → idx s.1.A (r + 1) = 1 ∧ (rep p = 0 → idx s.1.A (r + 1 + 1) = 1) := fun h => by
    --> h : idx (↑s).A r = 0  ⊢ idx (↑s).A (r + 1) = 1 ∧ (rep p = 0 → idx (↑s).A (r + 1 + 1) = 1)
    obtain rfl : r = -1 := by rw [s.idx_zero] at h; /-> h : r < 0 -/ omega
    --> ⊢ idx (↑s).A (-1 + 1) = 1 ∧ (rep p = 0 → idx (↑s).A (-1 + 1 + 1) = 1)
    exact ⟨s.2.2, hs⟩
  clear ih top p0 p1
  generalize idx s.1.A r = i, idx s.1.A (r + 1) = j, idx s.1.A (r + 1 + 1) = e, Psi n _ = x, Psi (n + 1) _ = z at *
  --> i j e : ℕ;  x z : ℕ → ℝ;  lt : i < 2 * nruns p;  H : Inv j e x;  hx : Pos (pat p j) x
  --> hy : Pos (pat p i) z;  eq : ∀ q < width (pat p i), z q = act 1 (pat p j) (pat p i) x q
  --> st : j = i ∨ j = i + 1;  hs : i = 0 → j = 1 ∧ (rep p = 0 → e = 1)  ⊢ Inv i j z
  have loop (i : ℕ) := (h_loops _ (pat_lt p i)).2
  --> loop : ∀ (i : ℕ), edge (pat p i) (pat p i) = 1
  have ed : edge (pat p i) (pat p j) = 1 := by obtain rfl | rfl := st; /-> lt : j < 2 * nruns p;  hy : Pos (pat p j) z;  eq : ∀ q < width (pat p j), z q = act 1 (pat p j) (pat p j) x q;  hs : j = 0 → j = 1 ∧ (rep p = 0 → e = 1)  ⊢ edge (pat p j) (pat p j) = 1 -/ exacts [loop _, (h_pat_step p hp i lt).2]
  have back (h : middle p < j) (y : ℕ → ℝ) (Y : Pol (2 * p + 1) (2 * (2 * nruns p - i)) (pat p i) 0 y) : pair (pat p i) y z ≤ 0 := by
    simp only [Inv, h.not_ge, if_false] at H
    --> H : ∀ (y : ℕ → ℝ), Pol (2 * p + 1) (2 * (2 * nruns p - j)) (pat p j) 0 y → pair (pat p j) y x ≤ 0
    rw [pair_congr eq, ← pair_act (o := 0) (pat_lt ..) (pat_lt ..)]
    --> ⊢ pair (pat p j) (act 0 (pat p i) (pat p j) y) x ≤ 0
    apply H
    --> ⊢ Pol (2 * p + 1) (2 * (2 * nruns p - j)) (pat p j) 0 (act 0 (pat p i) (pat p j) y)
    obtain rfl | st := st
    --> lt : j < 2 * nruns p;  hy : Pos (pat p j) z
    --> eq : ∀ q < width (pat p j), z q = act 1 (pat p j) (pat p j) x q
    --> hs : j = 0 → j = 1 ∧ (rep p = 0 → e = 1);  ed : edge (pat p j) (pat p j) = 1
    --> Y : Pol (2 * p + 1) (2 * (2 * nruns p - j)) (pat p j) 0 y
    --> ⊢ Pol (2 * p + 1) (2 * (2 * nruns p - j)) (pat p j) 0 (act 0 (pat p j) (pat p j) y)
    · simpa using Y.step v1 (2 * (2 * nruns p - j)) 0 0 (by omega) (c1 j (by omega)) (c1 j (by omega)) (by simpa)
    --> st : j = i + 1
    · simpa using (Y.step v1 (2 * (2 * nruns p - j) + 1) 1 0 (by omega) (c1 j (by omega)) (c1 i (by omega)) (by simpa)).step v1
        (2 * (2 * nruns p - j)) 1 0 (by omega) (c1 j (by omega)) (c1 j (by omega)) (by simp [loop])
  unfold Inv
  --> ⊢ if i ≤ middle p then Pol (2 * rep p) (2 * i) (pat p i) j z else ∀ (y : ℕ → ℝ), Pol (2 * p + 1) (2 * (2 * nruns p - i)) (pat p i) 0 y → pair (pat p i) y z ≤ 0
  split_ifs with hi; swap; /-> hi : ¬i ≤ middle p  ⊢ ∀ (y : ℕ → ℝ), Pol (2 * p + 1) (2 * (2 * nruns p - i)) (pat p i) 0 y → pair (pat p i) y z ≤ 0 -/ · exact back (by omega)
  --> hi : i ≤ middle p  ⊢ Pol (2 * rep p) (2 * i) (pat p i) j z
  have forth (l m : ℕ) (h : j ≤ middle p ∧ l = i + j ∧ m + i = j) : Pol (2 * rep p) l (pat p i) j z := by
    simp only [Inv, h.1, if_true] at H
    --> H : Pol (2 * rep p) (2 * j) (pat p j) e x
    simpa [Pol, hy, pair_congr eq, show l % 2 = m by omega] using (H.step v0 l m j (by omega) (c0 i (by omega)) (c0 j (by omega)) (by simpa)).2
  obtain st | st := st; /-> st : j = i -/ · exact forth _ 0 (by omega)
  --> st : j = i + 1
  suffices Pol (2 * rep p) (2 * i + 1) (pat p i) j z by simpa using this.step v0 (2 * i) 1 j (by omega) (c0 i (by omega)) (c0 i (by omega)) (by simp [loop])
  obtain h | h := hi.lt_or_eq; /-> h : i < middle p -/ · exact forth _ 1 (by omega)
  --> h : i = middle p
  exact ⟨hy, fun a ha _ => back (by omega) _ ⟨fun _ _ => gen_nonneg .., fun b hb _ =>
    pair_comm.trans_le (cpair_le (pat_lt ..) (by rw [l0, l1, ← h] at v2; exact v2 a ha b hb))⟩⟩
end

def Cones : Prop := ∀ j < npat, rep j = j → ∃ _ : Cone, job = j ∧ cverdict = 0

theorem Cones.super (H : Cones) (t : State) (ht : t.1.p = 0 → idx t.1.A 1 = 1) : ∃ a : ℕ → ℝ, a 0 + a 2 ≤ us (t.word 0) 0 ∧
    ∀ k, k = 0 ∨ k = 2 → HasSum (fun s : State => wt (uweight k) (t.word 0) * us (s.word 0) 0 * ker k s t) (a k) := by
  obtain ⟨-, -, r1, r2, -⟩ := h_middles _ t.1.hp
  --> r1 : rep (↑t).p < npat;  r2 : rep (rep (↑t).p) = rep (↑t).p
  obtain ⟨_, hj, hv⟩ := H _ r1 r2
  --> w✝ : Cone;  hj : job = rep (↑t).p;  hv : cverdict = 0
  have pos (k : ℕ) (p : ℕ × ℕ) (hk : k < 4 := by omega) : 0 ≤ uterm k t p := (yes_us (by simp [h_starts k hk, h_uends]) ..).trans_eq (mul_comm ..)
  have pos' (p : ℕ × ℕ) := add_nonneg (pos 0 p) (pos 2 p)
  --> pos' : ∀ (p : ℕ × ℕ), 0 ≤ uterm 0 t p + uterm 2 t p
  have one : HasSum (uterm 1 t) (us (t.word 0) 0) := by
    refine (((word_inj.comp (Prod.mk_right_injective t)).prodMap Function.injective_id).hasSum_iff fun ⟨u, d⟩ h => mul_eq_zero_of_right _ (by_contra fun e => ?off)).1 ?_
    --> ⊢ HasSum (uterm 1 t ∘ Prod.map ((fun p => p.1.word p.2) ∘ Prod.mk t) id) (us (t.word 0) 0)
    · simpa [Function.comp_def, uterm, funext₂ (uweight_eq 1), wt_one, ker_one] using ((hasSum_yes (k := 1) (by simp) t t).mul_left (us _ 0)).congr_fun
        fun p => congr($(us_padded t p.1) * _)
    --> x✝ : ℕ × ℕ;  u d : ℕ;  h : (u, d) ∉ Set.range (Prod.map ((fun p => p.1.word p.2) ∘ Prod.mk t) id)
    --> e : ¬yes (start 1) (u, d).1 (t.word (u, d).2) = 0  ⊢ False
    obtain ⟨⟨s, i⟩, rfl⟩ := (yes_words (by simp) e).1
    --> s : State;  i : ℕ
    --> h : ((s, i).1.word (s, i).2, d) ∉ Set.range (Prod.map ((fun p => p.1.word p.2) ∘ Prod.mk t) id)
    --> e : ¬yes (start 1) ((s, i).1.word (s, i).2, d).1 (t.word ((s, i).1.word (s, i).2, d).2) = 0
    have := le_hasSum (hasSum_yes (k := 1) (by simp) s t) (i, d) fun _ _ => yes_nonneg ..
    --> this : yes (start 1) (s.word (i, d).1) (t.word (i, d).2) ≤ ker 1 s t
    rw [ker_one, if_neg fun e => h ⟨(i, d), by simp [e]⟩] at this
    --> this : yes (start 1) (s.word (i, d).1) (t.word (i, d).2) ≤ 0
    exact e (this.antisymm (yes_nonneg ..))
  have le (F : Finset (ℕ × ℕ)) : ∑ p ∈ F, (uterm 0 t p + uterm 2 t p) ≤ us (t.word 0) 0 := by
    obtain ⟨n, hn, h⟩ := ((tendsto_boxes.eventually_ge_atTop F).and (cone_word t hj hv ht)).exists
    --> n : ℕ;  hn : F ⊆ range (16 ^ n) ×ˢ range (16 ^ n)
    --> h : ∀ (m : ℕ), pair 15 (rise 0 15 (m + 1)) (Psi n (t.word 0)) ≤ 0
    replace h := (pair_rise _ (fun d => Psi (n + d) (t.word d)) fun d q hq => by
      --> d q : ℕ;  hq : q < width 15
      --> ⊢ Psi (n + (d + 1)) (t.word (d + 1)) q = act 1 15 15 (Psi (n + d) (t.word d)) q
      rw [← (t.word (d + 1)).mod_add_div 16]; simp [← add_assoc, Psi_succ, hq]).trans_le (h (16 ^ n))
    --> h : ∑ d ∈ range (16 ^ n + 1), pair 15 (usource 0) (Psi (n + d) (t.word d)) ≤ 0
    simp only [pair_source, sum_sub_distrib, sub_nonpos] at h
    --> h : ∑ x ∈ range (16 ^ n + 1), ∑ x_1 ∈ range (16 ^ (n + x)), (uterm 0 t (x_1, x) + uterm 2 t (x_1, x)) ≤ ∑ x ∈ range (16 ^ n + 1), ∑ x_1 ∈ range (16 ^ (n + x)), uterm 1 t (x_1, x)
    grw [sum_le_sum_of_subset_of_nonneg hn fun _ _ _ => pos' _, ← sum_le_hasSum (range (16 ^ (n + 16 ^ n)) ×ˢ range (16 ^ n + 1)) (fun _ _ => pos 1 _) one,
      sum_product_right, sum_product_right, rmono (Nat.le_succ _) fun _ => rnonneg fun _ _ => pos' _]
    --> ⊢ ∑ i ∈ range (16 ^ n).succ, ∑ i_1 ∈ range (16 ^ n), (uterm 0 t (i_1, i) + uterm 2 t (i_1, i)) ≤ ∑ y ∈ range (16 ^ n + 1), ∑ x ∈ range (16 ^ (n + 16 ^ n)), uterm 1 t (x, y)
    exact le_trans (rle fun d _ => rmono (by gcongr <;> omega) fun _ => pos' _) (h.trans (rle fun d _ => rmono (by gcongr <;> omega) fun _ => pos 1 _))
  have S (k : ℕ) (hk : k = 0 ∨ k = 2) := ((summable_of_sum_le pos' le).of_nonneg_of_le (pos k ·) (by obtain rfl | rfl := hk <;> simp [pos])).hasSum
  --> S : ∀ (k : ℕ), k = 0 ∨ k = 2 → HasSum (uterm k t) (∑' (b : ℕ × ℕ), uterm k t b)
  exact ⟨fun k => tsum (uterm k t), hasSum_le_of_sum_le ((S 0 (by simp)).add (S 2 (by simp))) le,
    fun k hk => hasSum_left (by omega) (f := (_ * us · 0)) (fun s d => congrArg _ (us_padded s d)) t (S k hk)⟩

end Poly

end
end

section -- P.Main




/-! The bounds, from the facts of every part. -/
open Finset Matrix Filter
noncomputable section
namespace Poly
variable [Words] [Auto] [Contract] {k : ℕ}

def scale (s : State) : ℝ := growth ^ #s.1.A * wt iw (s.word 0)

lemma wt_iw (u : ℕ) : 0 < wt iw u := wt_closed (0 < ·) one_pos (fun _ _ => mul_pos) (fun c hc d hd => (h_edges c hc d hd).2.1) u
lemma scale_pos (s : State) : 0 < scale s := mul_pos (pow_pos growth_pos _) (wt_iw _)

lemma State.wts (s : State) : wt mu (s.word 0) = mu2 s.1.p / 2 ∧ ∀ x, wt (fun _ d => x ^ isrun d) (s.word 0) = x ^ #s.1.A :=
  ⟨s.1.wt_mu _ s.2.1, fun x => s.1.wt_pow _ x s.2.1⟩

lemma weigh_word (hk : k < 2) (s : State) (d : ℕ) : (if k = 0 then s.1.mass else 1) * scale s = (31 / 32) ^ d * wt (weigh k) (s.word d) := by
  induction d with
  | zero =>
    --> ⊢ (if k = 0 then (↑s).mass else 1) * scale s = (31 / 32) ^ 0 * wt (weigh k) (s.word 0)
    have : wt (fun _ d => if d = 15 then 32 / 31 else 1) (s.word 0) = 1 := by
      refine down_induction (p := fun r => -1 ≤ r → wt _ (s.1.enc r) = 1) (s.1.enc_top.mono (by simp +contextual)) (fun r ih hr => ?_) _ le_rfl
      --> r : ℤ;  ih : -1 ≤ r + 1 → wt (fun x d => if d = 15 then 32 / 31 else 1) ((↑s).enc (r + 1)) = 1
      --> hr : -1 ≤ r  ⊢ wt (fun x d => if d = 15 then 32 / 31 else 1) ((↑s).enc r) = 1
      rw [wt]; simp [ih (by omega), Col.ctl, pat_start s.1.hp, s.idx_zero]; /-> ⊢ ¬(↑s).enc r = 0 → r + 1 < 0 → 32 / 31 = 1 -/ omega
    --> this : wt (fun x d => if d = 15 then 32 / 31 else 1) (s.word 0) = 1
    have := growth_pos
    --> this : 0 < growth
    simp only [funext₂ (weigh_eq k), hk, if_true, wt_mul, *]
    --> ⊢ … = (31 / 32) ^ 0 * (wt (fun c d => if k = 0 then mu c d else if k = 3 then 1 else growth ^ isrun d) (s.word 0) * (wt iw (s.word 0) * 1))
    interval_cases k <;> simp [s.wts, scale, Col.mass]; /-> hk : 0 < 2  ⊢ ↑(mu2 (↑s).p) / 2 / growth ^ #(↑s).A * (growth ^ #(↑s).A * wt iw (s.word 0)) = ↑(mu2 (↑s).p) / 2 * wt iw (s.word 0) -/ field_simp
  --> ih : (if k = 0 then (↑s).mass else 1) * scale s = (31 / 32) ^ d * wt (weigh k) (s.word d)
  --> ⊢ (if k = 0 then (↑s).mass else 1) * scale s = (31 / 32) ^ (d + 1) * wt (weigh k) (s.word (d + 1))
  | succ d ih => rw [wt, ih]; simp [State.word_ne, weigh_eq, hk, h_loops, h_weigh_end, h_iw_ends]; /-> ⊢ (31 / 32) ^ d * wt (weigh k) (s.word d) = (31 / 32) ^ (d + 1) * (32 / 31 * wt (weigh k) (s.word d)) -/ ring

lemma weighted {f : ℕ → ℝ} (hf : Padded f) (h : ∀ u, |f u| ≤ wt wc u) (hk : k < 2) : ∃ a : State → ℝ,
    (∀ t, HasSum (fun s => f (s.word 0) * (ker k s t * if k = 0 then t.1.mass else 1)) (a t)) ∧ (Summable fun t => (a t * scale t) ^ 2) ∧
      ∀ t, HasSum (fun d => (31 / 32) ^ d * ∑' u, yes (start k) u (t.word d) * (f u * wt (weigh k) (t.word d))) (a t * scale t) := by
  have k4 : k < 4 := by omega
  have S : Summable fun p : State × ℕ × ℕ => (if k = 0 then p.1.1.mass else 1) * scale p.1 * f p.2.1 * yes (start k) p.2.1 (p.1.word p.2.2) := by
    refine ((summable_yes (start_lt k4) fun p => (abs_of_nonneg (mul_nonneg (wt_wc _).le (wt_weigh ..))).le).comp_injective
      (i := fun p : State × ℕ × ℕ => (p.2.1, p.1.word p.2.2)) fun ⟨s, u, d⟩ ⟨t, v, e⟩ => by have := @word_inj _ (s, d) (t, e); grind).of_norm_bounded fun ⟨s, u, d⟩ => ?_
    --> x✝ : State × ℕ × ℕ;  s : State;  u d : ℕ
    --> ⊢ ‖(if k = 0 then (↑(s, u, d).1).mass else 1) * scale (s, u, d).1 * f (s, u, d).2.1 * yes (start k) (s, u, d).2.1 ((s, u, d).1.word (s, u, d).2.2)‖ ≤ ((fun p => yes (start k) p.1 p.2 * (wt wc p.1 * wt (weigh (kind (start k))) p.2)) ∘ fun p => (p.2.1, p.1.word p.2.2)) (s, u, d)
    have := wt_weigh k (s.word d); have := yes_nonneg (start k) u (s.word d); have := wt_wc u
    --> this✝¹ : 0 ≤ wt (weigh k) (s.word d);  this✝ : 0 ≤ yes (start k) u (s.word d);  this : 0 < wt wc u
    simp only [weigh_word hk s d, Real.norm_eq_abs, abs_mul, abs_pow, abs_of_nonneg, Function.comp, h_starts k k4, *]
    --> ⊢ |31 / 32| ^ d * wt (weigh k) (s.word d) * |f u| * yes (start k) u (s.word d) ≤ yes (start k) u (s.word d) * (wt wc u * wt (weigh k) (s.word d))
    grw [h, pow_le_one₀ (abs_nonneg _) (by norm_num)]; /-> ⊢ 1 * wt (weigh k) (s.word d) * wt wc u * yes (start k) u (s.word d) ≤ … -/ linarith
  have e (t : State) (x : ℝ) := div_mul_cancel₀ x (scale_pos t).ne'
  --> e : ∀ (t : State) (x : ℝ), x / scale t * scale t = x
  obtain ⟨a, ha, hs⟩ : ∃ a : State → ℝ, Summable a ∧ ∀ t, HasSum (fun p : ℕ × ℕ => (if k = 0 then t.1.mass else 1) * scale t * f p.1 * yes (start k) p.1 (t.word p.2)) (a t) :=
    ⟨_, S.prod, fun t => (S.prod_factor t).hasSum⟩
  use fun t => a t / scale t
  --> ⊢ (∀ (t : State), HasSum … ((fun t => a t / scale t) t)) ∧ (Summable fun t => ((fun t => a t / scale t) t * scale t) ^ 2) ∧ ∀ (t : State), HasSum … ((fun t => a t / scale t) t * scale t)
  simp only [e, sq]
  --> ⊢ (∀ (t : State), HasSum … (a t / scale t)) ∧ (Summable fun t => a t * a t) ∧ ∀ (t : State), HasSum … (a t)
  refine ⟨fun t => ((hasSum_left k4 (f := (_ * f ·)) (fun s d => congrArg _ (hf s d)) t (hs t)).div_const _).congr_fun fun s => ?_,
    (summable_mul_of_summable_norm ha.norm ha.norm).comp_injective (i := fun t => (t, t)) fun _ _ => congrArg Prod.fst,
    fun t => ((Equiv.prodComm ..).hasSum_iff.2 (hs t)).prod_fiberwise fun d => ((hs t).summable.prod_symm.prod_factor d).hasSum_iff.2 ?_⟩
  --> t s : State  ⊢ … = (if k = 0 then (↑t).mass else 1) * scale t * f (s.word 0) * ker k s t / scale t
  · have := scale_pos t; /-> this : 0 < scale t -/ field_simp
  --> t : State;  d : ℕ
  --> ⊢ ∑' (b : ℕ), (if k = 0 then (↑t).mass else 1) * scale t * f (d, b).swap.1 * yes (start k) (d, b).swap.1 (t.word (d, b).swap.2) = …
  · rw [← tsum_mul_left, weigh_word hk t d]; /-> ⊢ ∑' (b : ℕ), (31 / 32) ^ d * wt (weigh k) (t.word d) * f (d, b).swap.1 * … = ∑' (x : ℕ), (31 / 32) ^ d * (yes (start k) x (t.word d) * (f x * wt (weigh k) (t.word d))) -/ exact tsum_congr fun u => by dsimp; /-> u : ℕ  ⊢ … * f u * yes (start k) u (t.word d) = (31 / 32) ^ d * (yes (start k) u (t.word d) * (f u * wt (weigh k) (t.word d))) -/ ring

lemma weighted_both {f : ℕ → ℝ} (hf : Padded f) (h : ∀ u, |f u| ≤ wt wc u) : ∃ a : State → ℝ, (∀ t, HasSum (fun s => f (s.word 0) * TT s t) (a t)) ∧
    (Summable fun t => (a t * scale t) ^ 2) ∧ (Summable fun t => (f (t.word 0) * scale t) ^ 2) ∧
    let g (k v : ℕ) := ∑' u, yes (start k) u v * (f u * wt (weigh k) v)
    ∀ t, HasSum (fun d => (31 / 32) ^ d * (g 0 (t.word d) - g 1 (t.word d))) ((a t - f (t.word 0)) * scale t) := by
  obtain ⟨a, a1, a2, a3⟩ := weighted hf h two_pos
  --> a : State → ℝ
  --> a1 : ∀ (t : State), HasSum (fun s => f (s.word 0) * (ker 0 s t * if 0 = 0 then (↑t).mass else 1)) (a t)
  --> a2 : Summable fun t => (a t * scale t) ^ 2
  --> a3 : ∀ (t : State), HasSum (fun d => (31 / 32) ^ d * ∑' (u : ℕ), yes (start 0) u (t.word d) * (f u * wt (weigh 0) (t.word d))) (a t * scale t)
  obtain ⟨b, b1, b2, b3⟩ := weighted hf h one_lt_two
  --> b : State → ℝ
  --> b1 : ∀ (t : State), HasSum (fun s => f (s.word 0) * (ker 1 s t * if 1 = 0 then (↑t).mass else 1)) (b t)
  --> b2 : Summable fun t => (b t * scale t) ^ 2
  --> b3 : ∀ (t : State), HasSum (fun d => (31 / 32) ^ d * ∑' (u : ℕ), yes (start 1) u (t.word d) * (f u * wt (weigh 1) (t.word d))) (b t * scale t)
  obtain rfl : b = fun t => f (t.word 0) := funext fun t => by simp [← (b1 t).tsum_eq, ker_one]
  exact ⟨a, a1, a2, b2, fun t => by simpa only [mul_sub, sub_mul] using (a3 t).sub (b3 t)⟩

lemma suf_padded : Padded (suf · 0) := fun s d => by
  --> ⊢ (fun x => suf x 0) (s.word d) = (fun x => suf x 0) (s.word 0)
  induction d with
  --> ⊢ (fun x => suf x 0) (s.word 0) = (fun x => suf x 0) (s.word 0)
  | zero => rfl
  --> ih : (fun x => suf x 0) (s.word d) = (fun x => suf x 0) (s.word 0)
  --> ⊢ (fun x => suf x 0) (s.word (d + 1)) = (fun x => suf x 0) (s.word 0)
  | succ d ih => beta_reduce at *; rw [suf]; /-> ih : suf (s.word d) 0 = suf (s.word 0) 0  ⊢ (if s.word (d + 1) = 0 then e0 else Rm (s.word (d + 1) % 16) (s.word (d + 1) / 16 % 16) *ᵥ suf (s.word (d + 1) / 16)) 0 = suf (s.word 0) 0 -/ simp [State.word_ne, Rm_ends, single_mulVec, ih]

lemma exists_envelope : ∃ f : ℕ → ℝ, (∀ (s : State) d, f (s.word d) = wt wc (s.word 0)) ∧ ∀ u, |f u| ≤ wt wc u := by
  have lt : 15 < 16 := by simp
  have h := (rterm lt fun _ _ => div_nonneg (nrm_nonneg ..) (sq_nonneg _)).trans (Contract.le 15 lt e0)
  --> h : nrm 15 (e0 ᵥ* Rm 15 15) / wc 15 15 ^ 2 ≤ nrm 15 e0
  have w0 := wc_pos lt lt
  --> w0 : 0 < wc 15 15
  have g0 : 0 < gg 15 0 := lt_of_lt_of_le (by norm_num) (sig_facts lt 0).2.2.2.1
  simp [nrm, e0, Rm_ends, Matrix.single_apply, Pi.single_apply] at h
  --> h : gg 15 0 ^ 2 / wc 15 15 ^ 2 ≤ gg 15 0 ^ 2
  field_simp at h
  --> h : 1 ≤ wc 15 15 ^ 2
  have e := word_inj.extend_apply (fun p => wt wc (p.1.word 0)) 0
  --> e : ∀ (a : State × ℕ), Function.extend (fun p => p.1.word p.2) (fun p => wt wc (p.1.word 0)) 0 (a.1.word a.2) = wt wc (a.1.word 0)
  refine ⟨_, fun s d => e (s, d), fun u => ?_⟩
  --> u : ℕ  ⊢ |Function.extend (fun p => p.1.word p.2) (fun p => wt wc (p.1.word 0)) 0 u| ≤ wt wc u
  obtain ⟨⟨s, d⟩, rfl⟩ | hu := em (∃ p : State × ℕ, p.1.word p.2 = u)
  swap; /-> hu : ¬∃ p, p.1.word p.2 = u -/ · simp [Function.extend_apply' _ _ _ hu, (wt_wc u).le]
  --> s : State;  d : ℕ
  --> ⊢ |Function.extend (fun p => p.1.word p.2) (fun p => wt wc (p.1.word 0)) 0 ((s, d).1.word (s, d).2)| ≤ wt wc ((s, d).1.word (s, d).2)
  rw [e, abs_of_pos (wt_wc _)]
  --> ⊢ wt wc ((s, d).1.word 0) ≤ wt wc ((s, d).1.word (s, d).2)
  induction d with
  --> ⊢ wt wc ((s, 0).1.word 0) ≤ wt wc ((s, 0).1.word (s, 0).2)
  | zero => rfl
  --> ih : wt wc ((s, d).1.word 0) ≤ wt wc ((s, d).1.word (s, d).2)
  --> ⊢ wt wc ((s, d + 1).1.word 0) ≤ wt wc ((s, d + 1).1.word (s, d + 1).2)
  | succ d ih => grw [ih, wt.eq_1 _ (s.word (d + 1))]; simp [State.word_ne, wt_wc]; /-> ⊢ 1 ≤ wc 15 15 -/ nlinarith

variable [Form]

lemma hasSum_form (hk : k = 2 ∨ k = 3) : HasSum (fun p : State × State =>
    suf (p.1.word 0) 0 * (ker k p.1 p.2 * (if k = 2 then growth else 1) ^ #p.2.1.A) * suf (p.2.word 0) 0) (Ym (start k) 0 0) := by
  have k4 : k < 4 := by omega
  refine (hasSum_both k4 suf_padded (g := fun v => wt (fun _ d => (if k = 2 then growth else 1) ^ isrun d) v * suf v 0)
    (fun s d => congr($(s.wt_word (by simp [h_weigh_end]) d) * $(suf_padded s d)))
    ((Pi.hasSum.1 (Pi.hasSum.1 (hasSum_Ym (start_lt k4)) 0) 0).congr_fun fun p => ?_)).congr_fun (by simp only [State.wts, mul_assoc, implies_true])
  --> p : ℕ × ℕ
  --> ⊢ suf p.1 0 * yes (start k) p.1 p.2 * (wt (fun x d => (if k = 2 then growth else 1) ^ isrun d) p.2 * suf p.2 0) = (yes (start k) p.1 p.2 • both (kind (start k)) p.1 p.2) 0 0
  have := wt_wc p.2
  --> this : 0 < wt wc p.2
  simp only [both, h_starts k k4, funext₂ (fw.eq_1 k), wt_mul, wt_inv, weigh_eq]
  --> ⊢ … = (yes (start k) p.1 p.2 • (wt (fun c d => if k = 0 then mu c d else if k = 3 then 1 else growth ^ isrun d) p.2 * wt (fun c d => if k < 2 then iw c d * if d = 15 then 32 / 31 else 1 else wc c d) p.2 * (wt wc p.2)⁻¹) • vecMulVec (suf p.1) (suf p.2)) 0 0
  obtain rfl | rfl := hk <;> simp [vecMulVec] <;> field_simp

variable [Odds] [Plan] [Super]

lemma ev_start (s : State) (d : ℕ) : ev 15 (s.word d / 16) src = Phi (start 0) (s.word d) 0 - Phi (start 1) (s.word d) 0 := by
  have := s.word_mod d ▸ (s.word d).mod_add_div 16
  --> this : 15 + 16 * (s.word d / 16) = s.word d
  simp [ev, src, e0, delta_eq, sub_mul, mem_nodes, low_iff, start_lt, h_starts, this]

theorem bounds {W : Coins → ℕ → ℕ → ℕ} {S T : Coins → ℝ} (hC : Cones) (hW : Causal W) (hS : Sketches W S) (hT : Tests T) {D : Set Chance.Draw}
    (h1 : Tested 2 S D) (h2 : Tested 11 T D) (hp : 1 / 10 ^ 9 < Chance.law.real D) :
    (estimate + radius < 0 → value ≤ growth) ∧ (radius < estimate → growth ≤ value) := by
  obtain ⟨L, M, hL, hM, hr⟩ := likely h1 h2 hp
  --> L M : ℝ;  hL : Likely 2 S L;  hM : Likely 11 T M;  hr : L * target 2 + √(M * target 11) ≤ radius
  obtain ⟨f, f1, f2⟩ := exists_envelope
  --> f : ℕ → ℝ;  f1 : ∀ (s : State) (d : ℕ), f (s.word d) = wt wc (s.word 0)
  --> f2 : ∀ (u : ℕ), |f u| ≤ wt wc u
  obtain ⟨ET, e1, e2, e3, -⟩ := weighted_both (fun s d => by rw [f1, f1]) f2
  --> ET : State → ℝ;  e1 : ∀ (t : State), HasSum (fun s => f (s.word 0) * TT s t) (ET t)
  --> e2 : Summable fun t => (ET t * scale t) ^ 2;  e3 : Summable fun t => (f (t.word 0) * scale t) ^ 2
  obtain ⟨PT, p1, -, -, p2⟩ := weighted_both suf_padded (suf_le · 0)
  --> PT : State → ℝ;  p1 : ∀ (t : State), HasSum (fun s => suf (s.word 0) 0 * TT s t) (PT t)
  --> p2 : have g := fun k v => ∑' (u : ℕ), yes (start k) u v * (suf u 0 * wt (weigh k) v); ∀ (t : State), HasSum (fun d => (31 / 32) ^ d * (g 0 (t.word d) - g 1 (t.word d))) ((PT t - suf (t.word 0) 0) * scale t)
  have g0 := growth_pos
  --> g0 : 0 < growth
  have N0 (s t : State) : 0 ≤ NN s t := mul_nonneg (ker_nonneg ..) (by positivity)
  have U0 (s : State) : 0 < us (s.word 0) 0 := by
    have := (h_upaths 15 (by simp) 0 (by simp)).1
    --> this : upath 15 < udim 15
    simp [h_uends] at this; /-> this : upath 15 = 0 -/ simpa [this] using (us_pos (s.word 0)).2
  have hV (t : State) : Summable fun s : State => us (s.word 0) 0 * NN s t :=
    summable_of_hasFiniteSupport <| Set.Finite.subset (s := {s : State | s.1.A = t.1.A}) (.of_injOn (f := (·.1.p)) (fun s _ => s.1.hp)
      (fun s hs u hu e => Subtype.ext (Col.ext e (hs.trans hu.symm))) (Set.finite_Iio npat)) (Function.support_subset_iff'.2 fun s (h : s.1.A ≠ _) => by simp [NN, ker_two, h])
  obtain ⟨φ, h, up, lo⟩ := Renewal.first_return TT NN (ker 3) origin _ _ (fun s => (scale s ^ 2)⁻¹) _ _ PT ET _ _ (L * target 2)
    (fun s t => mul_nonneg (ker_nonneg ..) (by unfold Col.mass; positivity)) N0
    (fun s t => by simp only [NN, ker_two, (h_pat_pair _ s.1.hp _ t.1.hp).2.1]; clear * -; grind) ker_symm
    (fun s hs => by rw [NN, ker_two, if_neg fun e => hs ((single_iff s 0).2 ⟨0, by rw [Col.sh_zero, ← e]; rfl⟩), zero_mul])
    (by rw [NN, ker_two]; simpa [origin, h_basic]) hasSum_TN (fun s => (U0 s).le)
    (fun t => by
      --> t : State  ⊢ 0 < ∑' (b : State), us (b.word 0) 0 * NN b t
      obtain ⟨q, hq, e⟩ : ∃ q < npat, joined t.1.p q ≠ 0 := by simpa using h_pat_partner _ t.1.hp
      obtain ⟨-, j1, j2⟩ := h_pat_pair _ t.1.hp q hq
      --> j1 : joined (↑t).p q = joined q (↑t).p;  j2 : joined (↑t).p q = 0 ∨ nruns (↑t).p = nruns q
      refine (hV t).tsum_pos (fun s => mul_nonneg (U0 s).le (N0 ..)) ⟨⟨q, t.1.A, hq, t.1.hA.trans (j2.resolve_left e)⟩, t.2⟩ (mul_pos (U0 _) ?_)
      --> ⊢ 0 < NN ⟨{ p := q, A := (↑t).A, hp := hq, hA := ⋯ }, ⋯⟩ t
      erw [NN, ker_two, if_pos rfl, ← j1]; /-> ⊢ 0 < ↑(joined (↑t).p q) * growth ^ #(↑t).A -/ positivity)
    (fun s => by have := scale_pos s; positivity) (fun t => (hV t).hasSum)
    (fun t ht => by
      --> t : State;  ht : t ≠ origin
      --> ⊢ ∃ a, HasSum (fun u => us (u.word 0) 0 * TT u t) a ∧ a + (scale t ^ 2)⁻¹ * ∑' (b : State), us (b.word 0) 0 * NN b t ≤ us (t.word 0) 0
      obtain ⟨a, ha, h⟩ := hC.super t fun hp => by_contra fun e => ht <| (single_iff t 0).2 ⟨0, by
        --> hp : (↑t).p = 0;  e : ¬idx (↑t).A 1 = 1  ⊢ ((↑t).sh 0).A = {0}
        ext y
        --> y : ℤ  ⊢ y ∈ ((↑t).sh 0).A ↔ y ∈ {0}
        have := t.2; have := t.idx_zero y; have := t.idx_zero 1; have := @idx_mono t.1.A 1 y; have := t.1.le y
        --> this✝³ : idx (↑t).A (-1) = 0 ∧ idx (↑t).A 0 = 1;  this✝² : idx (↑t).A y = 0 ↔ y < 0
        --> this✝¹ : idx (↑t).A 1 = 0 ↔ 1 < 0;  this✝ : 1 ≤ y → idx (↑t).A 1 ≤ idx (↑t).A y
        --> this : idx (↑t).A y ≤ 2 * nruns (↑t).p
        rw [hp, h_basic.2.1] at this
        --> this : idx (↑t).A y ≤ 2 * 1
        rw [Col.sh_zero, mem_idx, mem_singleton]; /-> ⊢ idx (↑t).A y % 2 = 1 ↔ y = 0 -/ obtain rfl | _ := eq_or_ne y 0 <;> omega⟩
      --> a : ℕ → ℝ;  ha : a 0 + a 2 ≤ us (t.word 0) 0
      --> h : ∀ (k : ℕ), k = 0 ∨ k = 2 → HasSum (fun s => wt (uweight k) (t.word 0) * us (s.word 0) 0 * ker k s t) (a k)
      refine ⟨_, (h 0 (by simp)).congr_fun fun s => ?_, ha.trans_eq' (congrArg _ ((h 2 (by simp)).unique (((hV t).hasSum.mul_left _).congr_fun fun s => ?_)))⟩
      --> s : State  ⊢ us (s.word 0) 0 * TT s t = wt (uweight 0) (t.word 0) * us (s.word 0) 0 * ker 0 s t
      all_goals have := wt_iw (t.word 0); simp [funext₂ (uweight_eq _), div_eq_mul_inv, wt_mul, wt_inv, t.wts, TT, NN, scale, Col.mass]; field_simp)
    (fun s => f1 s 0 ▸ suf_le _ 0) (f1 .. ▸ wt_wc _) p1 e1 (by simpa [mul_pow] using e3) (by simpa [mul_pow] using e2)
    (by simpa [mul_pow] using hW.small hS hL fun s => (p2 s).congr_fun (by simp [ev_start, Phi, h_starts]))
    (by simpa using hasSum_form (.inr rfl) : HasSum _ (Ym (start 3) 0 0)) (hasSum_form (.inl rfl))
  --> φ : ℝ
  --> h : |NN origin origin * suf (origin.word 0) 0 ^ 2 * (φ - 1) - (Ym (start 3) 0 0 - Ym (start 2) 0 0)| ≤ L * target 2
  --> up : ∀ (m : ℕ), Renewal.ret (fun s u => ENNReal.ofReal (TT s u)) origin m origin ≤ ENNReal.ofReal (max 1 φ ^ m)
  --> lo : ∑' (m : ℕ), Renewal.ret (fun s u => ENNReal.ofReal (TT s u)) origin m origin ≠ ⊤ → φ < 1
  have c := abs_le.1 (hT.close hM)
  --> c : -√(M * target 11) ≤ Ym (start 3) 0 0 - Ym (start 2) 0 0 - estimate ∧ Ym (start 3) 0 0 - Ym (start 2) 0 0 - estimate ≤ √(M * target 11)
  have := mul_nonneg (N0 origin origin) (sq_nonneg (suf (origin.word 0) 0))
  --> this : 0 ≤ NN origin origin * suf (origin.word 0) 0 ^ 2
  rw [abs_le] at h
  --> h : -(L * target 2) ≤ … ∧ NN origin origin * suf (origin.word 0) 0 ^ 2 * (φ - 1) - (Ym (start 3) 0 0 - Ym (start 2) 0 0) ≤ L * target 2
  refine ⟨fun e => upper_of_returns ?_, fun e => le_of_not_gt fun hv => ?_⟩
  --> e : estimate + radius < 0  ⊢ ∀ (m : ℕ), returns m ≤ ENNReal.ofReal (1 ^ m)
  · rwa [max_eq_left (le_of_not_gt fun _ => by nlinarith)] at up
  --> e : radius < estimate;  hv : value < growth  ⊢ False
  · nlinarith [lo (lower_of_returns (le_max_left ..) up hv)]

end Poly

end
end

section -- P.Link



/-! The translation of numerics.py is an instance of each class. Only the kernel compares the two. -/
noncomputable section
namespace Poly
section
open Lean Meta Elab Term

/-- An inner definition: its variable, its value with every `let` expanded, the same with constants, and a proof that they are equal. -/
structure Lifted where
  (var full short proof : Expr)

/-- Makes a constant of each `let`. Those named `coin` become parameters. -/
def liftLets (f : Name) (d : Expr) (done coins : Array Lifted) : Expr → MetaM Unit
  | .mdata _ e => liftLets f d done coins e
  | .letE n t v b _ => withLocalDeclD n t fun x => do
    let v := v.instantiateRev (#[d] ++ done.map (·.var))
    if n.toString.startsWith "coin" then
      let c : Lifted := ⟨x, v, x, ← mkEqRefl v⟩
      return ← liftLets f d (done.push c) (coins.push c) b
    let deps := done.filter (v.containsFVar ·.var.fvarId!)
    let vars := deps.map (·.var)
    let body := v.replaceFVars vars (deps.map (·.short))
    let params := (coins.map (·.var)).filter (body.containsFVar ·.fvarId!)
    let value ← mkLambdaFVars params body
    addDecl <| .defnDecl {
      name := f ++ n, levelParams := [], type := ← mkForallFVars params t, value, hints := .regular (getMaxHeight (← getEnv) value + 1), safety := .safe }
    enableRealizationsForConst (f ++ n)
    let close (e : Expr) := e.replaceFVars (coins.map (·.var)) (coins.map (·.full))
    let (full, short) := (v.replaceFVars vars (deps.map (·.full)), mkAppN (.const (f ++ n) []) params)
    let mut type ← mkForallFVars vars t
    let mut l ← mkLambdaFVars vars v
    let mut (r, proof) := (l, mkApp2 (.const ``Eq.refl [1]) type l)
    for c in deps do
      proof := mkApp8 (.const ``congr [1, 1]) type.bindingDomain! type.bindingBody! l r c.full (close c.short) proof c.proof
      (type, l, r) := (type.bindingBody!, l.app c.full, r.app (close c.short))
    liftLets f d (done.push ⟨x, full, short, proof⟩) coins b
  | _ => do
    let some c := done.back? | failure
    let type := mkApp3 (.const ``Eq [1]) (← inferType c.var) (.app (.const (`Numerics ++ f) []) d) (c.short.replaceFVars (coins.map (·.var)) (coins.map (·.full)))
    addDecl <| .thmDecl {
      name := f ++ `lifted, levelParams := [], type := ← mkForallFVars #[d] type, value := .lam `d (← inferType d) (c.proof.abstract #[d]) .default }

run_meta for f in [`cone, `ortho, `thread, `residues] do
  let .lam n t b _ := (← getConstInfo (`Numerics ++ f)).value! | failure
  withLocalDeclD n t (liftLets f · #[] #[] b)

def nthFact (n : ℕ) : MetaM Expr := do
  let h := mkApp2 (.const ``Fact.out []) (.const ``Facts []) (← synthInstance (.app (.const ``Fact []) (.const ``Facts [])))
  mkExpectedTypeHint (.proj ``And 0 (n.repeat (.proj ``And 1) h)) (n.repeat Expr.appArg! (← getConstInfo ``Facts).value!).appFn!.appArg!

partial def resolve (space n : Name) : MetaM Expr := do
  if n.toString.startsWith "coin" then return ← getFVarFromUserName n
  let c ← getConstInfo (space ++ n) <|> getConstInfo (`Numerics ++ space ++ n)
  let args := c.type.getForallBinderNames.filter fun n => n.toString.startsWith "coin" || n.toString.startsWith "given" || n.toString.front.isUpper
  mkAppN (.const c.name []) <$> args.toArray.mapM (resolve space)

def fill (space : Name) (k : ℕ) (args : Array Expr) : Expr → MetaM (Array Expr)
  | .forallE n t b i => do
    let t := t.instantiateRev args
    if n.toString.startsWith "h_" then return ← fill space (k + 1) (args.push (← nthFact k)) b
    let e ← if i.isInstImplicit then synthInstance t
      else if n == `walk_eq then pure (mkConst ``Numerics.walk.eq_def)
      else if n.toString.endsWith "_eq" then forallTelescope t fun xs e => do mkLambdaFVars xs (← mkEqRefl e.appFn!.appArg!)
      else resolve space n
    fill space k (args.push e) b
  | _ => pure args

elab "fact% " k:num : term => nthFact k.getNat
elab "build% " c:ident space:ident k:num : term => do
  let mk := `Poly ++ c.getId ++ `mk
  return mkAppN (.const mk []) (← fill space.getId k.getNat #[] (← getConstInfo mk).type)
end

open Finset
variable [Fact Facts]

instance : Words := build% Words Numerics 0
instance : Odds := build% Odds Numerics 18
instance : Super := build% Super Numerics 26
instance : Auto := build% Auto Numerics 33
instance : Plan := build% Plan Numerics 44
instance : Form := build% Form Numerics 54

lemma toss_eq (d : Chance.Draw) : Numerics.toss d = tosses d := by
  ext g b j
  --> g b j : ℕ  ⊢ Numerics.toss d g b j = tosses d g b j
  by_cases h : g < 13 <;> simp [Numerics.toss, tosses, stages, h, stage, shown, Prob.ext, Prob.heads, Prob.coins, NC_def]
  --> h : g < 13
  rw [sum_range]; /-> ⊢ ∑ i, Numerics.ones (Chance.randint … (↑i) 65536) = … -/ rfl

instance : Contract := ⟨fun coin h => by
  --> ⊢ Contracts coin
  have := (fact% 42) _ (Nat.add_lt_add_left h _)
  --> this : if Numerics.npat + coin < Numerics.npat then Numerics.rep (Numerics.npat + coin) ≠ Numerics.npat + coin ∨ Numerics.cone (Numerics.npat + coin) = 0 else Numerics.npat + coin - Numerics.npat = 0 ∨ Numerics.ortho (Numerics.npat + coin - Numerics.npat) = 0
  rw [if_neg (by simp), Nat.add_sub_cancel_left, ortho.lifted] at this
  --> this : coin = 0 ∨ ortho.overdict coin = 0
  exact this.elim (· ▸ contracts_zero) (@contracts_here _ _ (build% Ortho ortho 0) h)⟩

lemma cones : Cones := fun coin h e => by
  --> ⊢ ∃ x, job = coin ∧ cverdict = 0
  have := (fact% 42) coin (Nat.lt_add_right _ h)
  --> this : if coin < Numerics.npat then Numerics.rep coin ≠ coin ∨ Numerics.cone coin = 0 else coin - Numerics.npat = 0 ∨ Numerics.ortho (coin - Numerics.npat) = 0
  rw [if_pos (by exact h), cone.lifted] at this
  --> this : Numerics.rep coin ≠ coin ∨ cone.cverdict coin = 0
  exact ⟨build% Cone cone 0, rfl, this.neg_resolve_left e⟩

def rows (C : Coins) : ℕ → ℕ → ℕ := thread.tword (C 2) (C 3) (C 4) (C 5) (C 6) (C 7) (C 8)

lemma causal : Causal rows := fun C C' g hg h => by
  --> ⊢ rows C g = rows C' g
  ext a
  --> a : ℕ  ⊢ rows C g a = rows C' g a
  interval_cases g <;> simp [rows, thread.tword, h]

lemma sketches : Sketches rows fun C => thread.tverdict (C 9) (C 2) (C 3) (C 4) (C 5) (C 6) (C 7) (C 8) C := fun coin =>
  let coin2 := coin 2; let coin3 := coin 3; let coin4 := coin 4; let coin5 := coin 5
  let coin6 := coin 6; let coin7 := coin 7; let coin8 := coin 8; let coin9 := coin 9
  let p : Probe := build% Probe thread 0
  ⟨p, build% Sketch thread 0, rfl, rfl, rfl, rfl, rfl, rfl⟩

lemma tests : Tests fun C => residues.fverdict (C 11) (C 12) := fun C =>
  let coin11 := C 11; let coin12 := C 12
  let p : Probe := build% Probe residues 0
  ⟨p, build% Resid residues 0, rfl, rfl, rfl, rfl, rfl⟩

theorem linked : (Numerics.estimate + Numerics.radius < 0 → value ≤ Numerics.growth) ∧ (Numerics.radius < Numerics.estimate → Numerics.growth ≤ value) := by
  refine bounds cones causal sketches tests (D := {d | Passes d}) (fun d h => le_of_eq_of_le ?_ h.1) (fun d h => le_of_eq_of_le ?_ h.2.1) (fact% 59) <;>
    simp only [rcut, min_eq_right (Nat.le_add_right ..), thread.lifted, residues.lifted, toss_eq] <;> rfl

end Poly

end
end
theorem main : Facts → Lower (3.9621762659394201572281450378856170606) := fun h =>
  have := Fact.mk h; have e := fact% 58; e.2.trans (Poly.linked.2 e.1)
```

## Numerical facts for the upper bound

The proof assumes some finite numerical facts, as the proposition `Facts`, with their definitions in the namespace `Numerics`. They were checked in ball arithmetic by a generated program, which isn't shown.

Some assertions are random. `Passes d` says that those hold for a draw `d` of independent uniform numbers, whose law is `Chance.law`. Of them, `Facts` says only that they hold with probability above 10⁻⁹.

## Proof for the upper bound

What is the same as in the lower bound's proof, or nearly so, is left out.

```lean
-- Left out here: 551 repetitive declarations (Psd, sum_range_mul, rcongr, …, linked).
theorem main : Facts → Upper (3.9621762659394201572281450378856197841) := fun h =>
  have := Fact.mk h; have e := fact% 58; (Poly.linked.1 e.1).trans e.2
```
